# C₂²⁺: point density: bounds proved in Lean

## Problem

I want rigorous lower and upper bounds on the electron density at a point in the ground state of C₂²⁺ with its nuclei 2.548 bohr apart. That is the density of the electrons of both spins at the point (0, 0, 0), in bohr⁻³. The Hamiltonian is the nonrelativistic Coulomb one, with fixed point nuclei, whose positions the Lean file below gives in bohr. If the lowest level is degenerate, I want the least value over its real wave functions.

## Result

The exact value is between 0 and 1.854.

## The claim in Lean 4

```lean
import Mathlib

open MeasureTheory

abbrev Space := EuclideanSpace ℝ (Fin 3)

/-- `N` quantum particles: their masses, their potential energy, and a condition on their wave function. -/
structure Particles (N : ℕ) where
  mass : Fin N → ℝ
  potential : (Fin N → Space) → ℝ
  Allowed : ((Fin N → Space) → ℝ) → Prop

def Particles.IsState {N : ℕ} (S : Particles N) (ψ : (Fin N → Space) → ℝ) : Prop :=
  ContDiff ℝ (⊤ : ℕ∞) ψ ∧ HasCompactSupport ψ ∧ S.Allowed ψ ∧ ∫ x, ψ x ^ 2 = 1

noncomputable def kinetic {N : ℕ} (mass : Fin N → ℝ) (ψ : (Fin N → Space) → ℝ)
    (x : Fin N → Space) : ℝ :=
  ∑ i, ∑ k, fderiv ℝ ψ x (Pi.single i (EuclideanSpace.single k 1)) ^ 2 / (2 * mass i)

noncomputable def Particles.energy {N : ℕ} (S : Particles N) (ψ : (Fin N → Space) → ℝ) : ℝ :=
  ∫ x, (kinetic S.mass ψ x + S.potential x * ψ x ^ 2)

noncomputable def Particles.groundEnergy {N : ℕ} (S : Particles N) : ℝ :=
  sInf (S.energy '' {ψ | S.IsState ψ})

/-- The Pauli principle for electrons, of which the first `up` have spin up and the rest spin down. -/
def Pauli {N : ℕ} (up : ℕ) (ψ : (Fin N → Space) → ℝ) : Prop :=
  ∀ i j : Fin N, i ≠ j → (i.val < up ↔ j.val < up) → ∀ x, ψ (x ∘ Equiv.swap i j) = -ψ x

/-- The Coulomb energy of electrons at `x`, among nuclei given as (charge, position). -/
noncomputable def coulomb {N : ℕ} (nuclei : List (ℝ × Space)) (x : Fin N → Space) : ℝ :=
  ∑ i, ((∑ j ∈ Finset.Iio i, 1 / ‖x i - x j‖) - (nuclei.map fun n => n.1 / ‖x i - n.2‖).sum)

/-- The Coulomb repulsion of the nuclei, with each pair counted once. -/
noncomputable def nuclearRepulsion : List (ℝ × Space) → ℝ
  | [] => 0
  | n :: rest => (rest.map fun m => n.1 * m.1 / ‖n.2 - m.2‖).sum + nuclearRepulsion rest

/-- `N` electrons, `up` of them with spin up, among fixed nuclei. -/
noncomputable def molecule (N up : ℕ) (nuclei : List (ℝ × Space)) : Particles N where
  mass _ := 1
  potential x := coulomb nuclei x + nuclearRepulsion nuclei
  Allowed := Pauli up

/-- The same particles, with a further condition on their wave function. -/
def Particles.restrict {N : ℕ} (S : Particles N) (P : ((Fin N → Space) → ℝ) → Prop) : Particles N :=
  { S with Allowed := fun ψ => S.Allowed ψ ∧ P ψ }

/-- The same particles, with `V` added to their potential energy. -/
def Particles.perturb {N : ℕ} (S : Particles N) (V : (Fin N → Space) → ℝ) : Particles N :=
  { S with potential := fun x => S.potential x + V x }

/-- The energy levels, by the min-max principle. They are counted from 0, with multiplicity. -/
noncomputable def Particles.level {N : ℕ} (S : Particles N) (k : ℕ) : ℝ :=
  sInf {E | ∃ ψ : Fin (k + 1) → (Fin N → Space) → ℝ, ∀ c : Fin (k + 1) → ℝ, ∑ a, c a ^ 2 = 1 →
    S.IsState (∑ a, c a • ψ a) ∧ S.energy (∑ a, c a • ψ a) ≤ E}

noncomputable def mean {N : ℕ} (f ψ : (Fin N → Space) → ℝ) : ℝ :=
  ∫ x, f x * ψ x ^ 2

/-- The value of `A` in the ground state, or its least value if there are several: the lower limit of
`A ψ` as the energy of `ψ` tends to the lowest. -/
noncomputable def Particles.groundValue {N : ℕ} (S : Particles N) (A : ((Fin N → Space) → ℝ) → ℝ) : ℝ :=
  sSup {a | ∃ ε > 0, ∀ ψ, S.IsState ψ → S.energy ψ ≤ S.groundEnergy + ε → a ≤ A ψ}

/-- The ground state's mean of a singular function, given as the limit of `f a` as `a` falls to 0. -/
noncomputable def Particles.singularMean {N : ℕ} (S : Particles N)
    (f : ℝ → (Fin N → Space) → ℝ) : ℝ :=
  Filter.liminf (fun a => S.groundValue (mean (f a))) (nhdsWithin 0 (Set.Ioi 0))

/-- As `a` falls to 0, `spike a ‖y‖` tends to Dirac's delta function in three dimensions. -/
noncomputable def spike (a r : ℝ) : ℝ :=
  3 * a ^ 2 / (4 * Real.pi * Real.sqrt (r ^ 2 + a ^ 2) ^ 5)

noncomputable def nuclei : List (ℝ × Space) :=
  [(6, !₂[0, 0, -1.274]), (6, !₂[0, 0, 1.274])]

noncomputable def quantity : ℝ :=
  (molecule 10 5 nuclei).singularMean fun a x => ∑ i, spike a ‖x i - !₂[0, 0, 0]‖

def Claim (bound : ℝ) : Prop :=
  bound ≤ quantity
```

## Numerical facts

These assertions were checked in ball arithmetic. The proof assumes them, as the proposition `Facts` about exact real numbers, with their definitions in the namespace `Numerics`. A body of `...` stands for an array in the certificate.

```python
def nat(i0: Nat) -> Nat: ...
def fsg(i0: Nat) -> Real: ...
def nsc(i0: Nat, i1: Nat) -> Nat: ...
def par(i0: Nat) -> Real: ...
def fin0(i0: Nat) -> Real: ...
def cen(i0: Nat, i1: Nat) -> Real: ...
def gr(i0: Nat, i1: Nat) -> Real: ...
def cel(i0: Nat, i1: Nat) -> Nat: ...
def cmap(i0: Nat, i1: Nat) -> Real: ...
def fd(i0: Nat, i1: Nat, i2: Nat) -> Real: ...
def ck(i0: Nat, i1: Nat) -> Real: ...
def fe(i0: Nat, i1: Nat, i2: Nat) -> Real: ...
def FF(i0: Nat, i1: Nat, i2: Nat) -> Real: ...
def off(i0: Nat) -> Nat: ...
def rk(i0: Nat) -> Nat: ...
def nk(i0: Nat) -> Nat: ...
def tk(i0: Nat, i1: Nat) -> Real: ...
def levt(i0: Nat) -> Real: ...
def cls(i0: Nat) -> Nat: ...
def gph(i0: Nat, i1: Nat) -> Real: ...
def gpar(i0: Nat, i1: Nat) -> Real: ...
def pau(i0: Nat, i1: Nat) -> Real: ...
def XC(i0: Nat, i1: Nat, i2: Nat, i3: Nat) -> Real: ...
def SD(i0: Nat, i1: Nat, i2: Nat) -> Real: ...
def prim(i0: Nat, i1: Nat) -> Real: ...
def orb(i0: Nat, i1: Nat) -> Real: ...

bits = 64
nc = nat(0)
nx = nat(1)
ny = nat(2)
na = nat(3)
ns = nat(4)
nl = nat(5)
lam = par(0)
gz = par(1)
mu = par(2)
umax = par(3)
def sqy(c: Real) -> Real:
    return sqrt(max(c,0.000000000001))
def sqe(y: Real, c: Real, r: Real) -> Real:
    return ((r+abs(c-y*y))/(y+sqrt(max(c-r,0))))**2/(4*y)
def ive(y: Real, c: Real, r: Real, w: Real) -> Real:
    return (r+abs(c-y))**2/(y*y*max(c-r,w))
def qk4(c: Real) -> Real:
    return max(c/4,0.00000000000000000001)
def qq(k: Nat, r: Real, z: Real) -> Real:
    return 1/sqrt(r**2+(z-cen(k,0))**2+cen(k,1)**2)
def xraw(z: Real) -> Real:
    return sum((cen(k,2)*(z-cen(k,0))+cen(k,3))*qq(k,0,z) for k in range(nc))
xdet = qq(0,0,1.274)*qq(1,0,-1.274)-qq(1,0,1.274)*qq(0,0,-1.274)
xk0 = (xraw(-1.274)*qq(1,0,1.274)-xraw(1.274)*qq(1,0,-1.274))/xdet
xk1 = (xraw(1.274)*qq(0,0,-1.274)-xraw(-1.274)*qq(0,0,1.274))/xdet
@table(nc)
def bet(k: Nat) -> Real:
    return cen(k,3)+(xk0 if k==0 else 0)+(xk1 if k==1 else 0)
@table(nc)
def m2(k: Nat) -> Real:
    return cen(k,2)*cen(k,1)**2+cen(k,5)
@table(nc)
def l5(k: Nat) -> Real:
    return 6*m2(k)-3*cen(k,1)**2*(2*cen(k,2)+cen(k,4))
@table(nc)
def l7(k: Nat) -> Real:
    return -15*cen(k,1)**2*m2(k)
@table(nc)
def l8(k: Nat) -> Real:
    return -15*cen(k,1)**2*(cen(k,6)-bet(k))
def Lx(q: Real) -> Real:
    return sum(2*abs(cen(k,2))*q+abs(bet(k))*q**2 for k in range(nc))
LG = Lx(10)
assert 1<nc and 0<xdet and all(0.1<=cen(k,1) and abs(cen(k,0))<=10 for k in range(nc))
assert LG<=10000 and Lx(0.00000001)<=0.01 and 0.1<=lam and lam+2*gz<=10 and 0<=umax and mu+9*umax+0.004+sum(5*fin0(r)**2 for r in range(rk(0)))<=0 and sum(abs(cen(k,2))+abs(bet(k))*10 for k in range(nc))<=10000 and sum(abs(cen(k,4))*0.00000001+abs(cen(k,5))*0.00000001**3+abs(cen(k,6))*0.00000001**2 for k in range(nc))<=gz and sum(abs(l5(k))*0.00000001**5+abs(l7(k))*0.00000001**7+abs(l8(k))*0.00000001**6 for k in range(nc))<=0.001
def hh(e: Nat, i: Nat) -> Real:
    return gr(e,i+1)-gr(e,i)
def om(e: Nat, x: Real) -> Real:
    return x**2-1 if e==0 else 1-x**2
def ol(e: Nat, i: Nat) -> Real:
    return om(e,gr(e,i))
def orr(e: Nat, i: Nat) -> Real:
    return (gr(e,i+1)-1)*(gr(e,i)+1) if e==0 else om(e,gr(e,i+1))
def msk(e: Nat, i: Nat) -> Real:
    return real(1) if 0<min(ol(e,i),orr(e,i)) else 0
def kmi(e: Nat, i: Nat) -> Real:
    return sqrt(min(ol(e,i),orr(e,i)))/2 if 0<min(ol(e,i),orr(e,i)) else 1
def pcc(e: Nat, i: Nat) -> Real:
    return max(6*min(ol(e,i),orr(e,i)),2*max(ol(e,i),orr(e,i)))/hh(e,i)**2
assert gr(0,0)==1 and 100000000<=gr(0,nx) and gr(1,0)==-1 and gr(1,ny)==1 and all(0<hh(0,i) for i in range(nx)) and all(0<hh(1,i) for i in range(ny)) and all(0<nsc(i,j) for i in range(nx) for j in range(ny)) and all(cel(i,j)<na for i in range(nx) for j in range(ny))
def Fc(m: Nat, a: Nat, r: Nat, c: Nat) -> Real:
    return FF(a,off(m)+r,c)
@table(na,off(4))
def Fr(a: Nat, r: Nat) -> Real:
    return abs(FF(a,r,1))+abs(FF(a,r,2))
@table(na,3)
def ue(a: Nat, c: Nat) -> Real:
    return 9*fd(a,5,c)-sum((Fc(m,a,r,0)**2+Fr(a,off(m)+r)**2)/2 if c==0 else Fc(m,a,r,0)*Fc(m,a,r,c) for m in range(4) for r in range(rk(m)))-sum(10*fin0(r)*Fc(0,a,r,c) for r in range(rk(0)))-(sum(5*fin0(r)**2 for r in range(rk(0))) if c==0 else 0)
def kd(m: Nat, a: Nat, b: Nat, c: Nat, e: Nat) -> Real:
    return sum(FF(a,off(m)+r,c)*FF(b,off(m)+r,e) for r in range(rk(m)))
def ke(m: Nat, a: Nat, b: Nat) -> Real:
    return sum(Fr(a,off(m)+r)*Fr(b,off(m)+r) for r in range(rk(m)))
def subc(i: Nat, j: Nat, u: Nat, v: Nat) -> Nat:
    v0 = ((((real(2)*real(u))+real(1))/real(nsc(i,j)))-real(1))
    v1 = (real(1)/real(nsc(i,j)))
    v2 = ((((real(2)*real(v))+real(1))/real(nsc(i,j)))-real(1))
    v3 = (real(1)/real(nsc(i,j)))
    v4 = (v0+real(1))
    v5 = ((hh(0,i)/real(2))*v4)
    v6 = ((hh(0,i)/real(2))*v1)
    v7 = ((hh(0,i)/real(2))*real(0))
    v8 = (abs((hh(0,i)/real(2)))*real(0))
    v9 = (v5+gr(0,i))
    v10 = (v2+real(1))
    v11 = ((hh(1,j)/real(2))*v10)
    v12 = ((hh(1,j)/real(2))*real(0))
    v13 = ((hh(1,j)/real(2))*v3)
    v14 = (abs((hh(1,j)/real(2)))*real(0))
    v15 = (v11+gr(1,j))
    v16 = ((v8+abs(v6))+abs(v7))
    v17 = (v9*v9)
    v18 = ((v9*v6)+(v9*v6))
    v19 = ((v9*v7)+(v9*v7))
    v20 = (((abs(v9)*v8)+(abs(v9)*v8))+(v16*v16))
    v21 = (v17+(-real(1)))
    v22 = ((v14+abs(v12))+abs(v13))
    v23 = (v15*v15)
    v24 = ((v15*v12)+(v15*v12))
 … (the rest is unrolled code or a table)
assert all(subc(i,j,u,v)==1 for i in range(nx) for j in range(ny) for u in range(nsc(i,j)) for v in range(nsc(i,j)))
def tay(l: Real, e: Real, t: Real, w: Real) -> Real:
    return l-e/sqrt(min(w,t))**3
def cru(x: Real, g: Real, hi: Real, kh: Real) -> Real:
    return x if g<0 else max(x,g/sqrt(hi)-kh)
def fin(l: Real, e: Real, t: Real, lo: Real, hi: Real, gl: Real, kh: Real, de: Real, g: Real, n: Real) -> Real:
    return cru(tay(l,e,t,lo),g-n/lo,hi,kh) if de<lo else max(cru(tay(l,e,t,lo),g-n/lo,hi,kh) if 0<lo else 0,0 if gl<0 else gl/sqrt(hi)-kh if hi<de else min(gl/sqrt(de)-kh,cru(tay(l,e,t,de),g-n/de,hi,kh)))
def tz(c: Real, r: Real) -> Real:
    return max(max(c,r),0.000000000000000001)
def ang(tm: Real, tr: Real, kap: Real, de: Real, tl: Real, xA0: Real, xA1: Real, xA2: Real, xA3: Real, xA4: Real, xA5: Real, xB0: Real, xB1: Real, xB2: Real, xB3: Real, xB4: Real, xB5: Real, xC0: Real, xC1: Real, xC2: Real, xC3: Real, xC4: Real, xC5: Real, xD0: Real, xD1: Real, xD2: Real, xD3: Real, xD4: Real, xD5: Real, xG0: Real, xG1: Real, xG2: Real, xG3: Real, xG4: Real, xG5: Real, xK00: Real, xK01: Real, xK02: Real, xK03: Real, xK04: Real, xK05: Real, xK10: Real, xK11: Real, xK12: Real, xK13: Real, xK14: Real, xK15: Real, xK20: Real, xK21: Real, xK22: Real, xK23: Real, xK24: Real, xK25: Real, xK30: Real, xK31: Real, xK32: Real, xK33: Real, xK34: Real, xK35: Real) -> Real:
    v0 = (((((xB5+abs(xB1))+abs(xB2))+abs(xB3))+abs(xB4))+abs(real(0)))
    v1 = (xA0+(xB0*tm))
    v2 = (xA1+(xB1*tm))
    v3 = (xA2+(xB2*tm))
    v4 = (xA3+(xB3*tm))
    v5 = (xA4+(xB4*tm))
    v6 = ((real(0)+(re… (the rest is unrolled code or a table)
@table(nl,nat(6))
def tmid(l: Nat, k: Nat) -> Real:
    return 1-(cos(pi*tk(l,k))+cos(pi*tk(l,k+1)))/2
@table(nl,nat(6))
def trad(l: Nat, k: Nat) -> Real:
    return (cos(pi*tk(l,k))-cos(pi*tk(l,k+1)))/2
assert 0<nl and all(tk(l,0)==0 and tk(l,nk(l))==1 and all(tk(l,k)<tk(l,k+1) for k in range(nk(l))) for l in range(nl))
def lev0(x: Real) -> Nat:
    return sum(1 if x<levt(l) else 0 for l in range(7))
def lev(a: Nat, b: Nat) -> Nat:
    return ((8 if cls(a)==cls(b) and cls(a)<3 else 0)+lev0(((fd(a,0,0)-fd(b,0,0))**2+(fd(a,1,0)-fd(b,1,0))**2)/(fd(a,0,0)*fd(b,0,0))))%nl
def hm(m: Nat, c: Real, s: Real) -> Real:
    return (real(0) if 0<s else 1) if m==0 else s/(1+c*s) if m==1 else s/(1+c*s)**2 if m==2 else (s/(1+c*s))**2
def dl(a: Nat, b: Nat) -> Real:
    return real(1) if a==b else 0
def box(a: Nat, b: Nat, k00: Real, k01: Real, k02: Real, k03: Real, k04: Real, k05: Real, k06: Real, k07: Real, k08: Real, k10: Real, k11: Real, k12: Real, k13: Real, k14: Real, k15: Real, k16: Real, k17: Real, k18: Real, k20: Real, k21: Real, k22: Real, k23: Real, k24: Real, k25: Real, k26: Real, k27: Real, k28: Real, k30: Real, k31: Real, k32: Real, k33: Real, k34: Real, k35: Real, k36: Real, k37: Real, k38: Real, c0: Real, c1: Real, c2: Real, c3: Real, c4: Real, r0: Real, r1: Real, r2: Real, r3: Real, r4: Real) -> Real:
    v0 = ((fd(a,0,0)+(fd(a,0,1)*c0))+(fd(a,0,2)*c1))
    v1 = (fd(a,0,1)*r0)
    v2 = (fd(a,0,2)*r1)
    v3 = fd(a,0,3)
    v4 = ((fd(a,1,0)+(fd(a,1,1)*c0))+(fd(a,1,2)*c1))
    v5 = (fd(a,1,1)*r0)
    v6 = (fd(a,1,2)*r1)
    v7 = fd(a,1,3)
    v8 = ((fd(a,2,0)+(fd(a,2,1)*c0))+(fd(a,2,2)*c1))
    v9 = (fd(a,2,1)*r0)
    v10 = (fd(a,2,2)*r1)
    v11 = fd(a,2,3)
    v12 =… (the rest is unrolled code or a table)
def pick(w0: Real, w1: Real, w2: Real, w3: Real, w4: Real) -> Nat:
    return 4 if max(max(w0,w1),max(w2,w3))<w4 else 3 if max(max(w0,w1),w2)<w3 else 2 if max(w0,w1)<w2 else 1 if w0<w1 else 0
def bis(n: Nat, a: Nat, b: Nat, k00: Real, k01: Real, k02: Real, k03: Real, k04: Real, k05: Real, k06: Real, k07: Real, k08: Real, k10: Real, k11: Real, k12: Real, k13: Real, k14: Real, k15: Real, k16: Real, k17: Real, k18: Real, k20: Real, k21: Real, k22: Real, k23: Real, k24: Real, k25: Real, k26: Real, k27: Real, k28: Real, k30: Real, k31: Real, k32: Real, k33: Real, k34: Real, k35: Real, k36: Real, k37: Real, k38: Real, c0: Real, c1: Real, c2: Real, c3: Real, c4: Real, r0: Real, r1: Real, r2: Real, r3: Real, r4: Real) -> Real:
    s = box(a,b,k00,k01,k02,k03,k04,k05,k06,k07,k08,k10,k11,k12,k13,k14,k15,k16,k17,k18,k20,k21,k22,k23,k24,k25,k26,k27,k28,k30,k31,k32,k33,k34,k35,k36,k37,k38,c0,c1,c2,c3,c4,r0,r1,r2,r3,r4)
    k = 0 if 0<s else pick(r0*ck(a,3),r1*ck(a,4),r2*ck(b,5),r3*ck(b,6),r4*fd(a,0,0)*fd(b,0,0)/sqrt((fd(a,0,0)-fd(b,0,0))**2+(fd(a,1,0)-fd(b,1,0))**2+2*c4*fd(a,0,0)*fd(b,0,0)))
    return s if n==0 else s if 0<s else min(bis(n-1,a,b,k00,k01,k02,k03,k04,k05,k06,k07,k08,k10,k11,k12,k13,k14,k15,k16,k17,k18,k20,k21,k22,k23,k24,k25,k26,k27,k28,k30,k31,k32,k33,k34,k35,k36,k37,k38,c0-dl(k,0)*r0/2,c1-dl(k,1)*r1/2,c2-dl(k,2)*r2/2,c3-dl(k,3)*r3/2,c4-dl(k,4)*r4/2,r0-dl(k,0)*r0/2,r1-dl(k,1)*r1/2,r2-dl(k,2)*r2/2,r3-dl(k,3)*r3/2,r4-dl(k,4)*r4/2),bis(n-1,a,b,k00,k01,k02,k03,k04,k05,k06,k07,k08,k10,k11,k12,k13,k14,k15,k16,k17,k18,k20,k21,k22,k23,k24,k25,k26,k27,k28,k30,k31,k32,k33,k34,k35,k36,k37,k38,c0+dl(k,0)*r0/2,c1+dl(k,1)*r1/2,c2+dl(k,2)*r2/2,c3+dl(k,3)*r3/2,c4+dl(k,4)*r4/2,r0-dl(k,0)*r0/2,r1-dl(k,1)*r1/2,r2-dl(k,2)*r2/2,r3-dl(k,3)*r3/2,r4-dl(k,4)*r4/2))
def slk(a: Nat, b: Nat, l: Nat, k: Nat) -> Real:
    k00 = kd(0,a,b,0,0)
    k01 = kd(0,a,b,0,1)
    k02 = kd(0,a,b,0,2)
    k03 = kd(0,a,b,1,0)
    k04 = kd(0,a,b,1,1)
    k05 = kd(0,a,b,1,2)
    … (29 more lines like those above)
    k38 = kd(3,a,b,2,2)
    return bis(nat(9),a,b,k00,k01,k02,k03,k04,k05,k06,k07,k08,k10,k11,k12,k13,k14,k15,k16,k17,k18,k20,k21,k22,k23,k24,k25,k26,k27,k28,k30,k31,k32,k33,k34,k35,k36,k37,k38,0,0,0,0,tmid(l,k),1,1,1,1,abs(trad(l,k)))
@table(nat(7),nat(7),nat(6))
def ST(a: Nat, b: Nat, k: Nat) -> Real:
    return slk(a,b,lev(a,b),k) if b<=a and cls(a)==cls(b) and cls(a)<3 and a%2==1 and k<nk(lev(a,b)) else 0
def psu(a: Nat, b: Nat, l: Nat, m: Nat, c: Real) -> Real:
    k00 = kd(0,a,b,0,0)
    k01 = kd(0,a,b,0,1)
    k02 = kd(0,a,b,0,2)
    k03 = kd(0,a,b,1,0)
    k04 = kd(0,a,b,1,1)
    k05 = kd(0,a,b,1,2)
    … (29 more lines like those above)
    k38 = kd(3,a,b,2,2)
    return sum((tk(l,k+1)-tk(l,k))*hm(m,c,ST(a,b,k) if (b<=a and cls(a)==cls(b) and cls(a)<3 and a%2==1 and k<nk(lev(a,b))) and lev(a,b)==l else bis(nat(9),a,b,k00,k01,k02,k03,k04,k05,k06,k07,k08,k10,k11,k12,k13,k14,k15,k16,k17,k18,k20,k21,k22,k23,k24,k25,k26,k27,k28,k30,k31,k32,k33,k34,k35,k36,k37,k38,0,0,0,0,tmid(l,k),1,1,1,1,abs(trad(l,k)))) for k in range(nk(l)))
def mir(a: Nat) -> Nat:
    return a+1 if a%2==0 else a-1
def slack(a: Nat, b: Nat, l: Nat, k: Nat) -> Real:
    return slk(mir(a),mir(b),l,k) if a%2==0 else slk(a,b,l,k)
def psum(a: Nat, b: Nat, l: Nat, m: Nat, c: Real) -> Real:
    return psu(mir(a),mir(b),l,m,c) if a%2==0 else psu(a,b,l,m,c)
def sg2_(c: Nat) -> Real:
    return -1 if c==2 else real(1)
def sgf(f: Nat, c: Nat) -> Real:
    return real(1) if c==3 else -sg2_(c) if f==1 or f==3 else sg2_(c)
@table(na,5)
def frad(a: Nat, f: Nat) -> Real:
    return fd(a,f,3)+abs(fd(a,f,2))+abs(fd(a,f,1))
assert all(0<ck(a,2) and 0.01<=ck(a,1) and abs(fd(a,4,2))+abs(fd(a,4,1))<=fd(a,4,0)+lam/2 and fd(a,5,0)+abs(fd(a,5,2))+abs(fd(a,5,1))<=umax for a in range(na))
assert all(ck(b,0)<=ck(a,1) or ck(a,2)+frad(a,0)+frad(b,0)<abs(fd(a,0,0)-fd(b,0,0)) or ck(a,2)+frad(a,1)+frad(b,1)<abs(fd(a,1,0)-fd(b,1,0)) for a in range(na) for b in range(na))
assert all(0<=fe(i,j,0) and 0<=fe(i,j,1) and 0<=fe(i,j,2) and 0<=fe(i,j,3) and 0<=fe(i,j,21) and all(0<fe(i,j,19+m) and fe(i,j,19+m)+fe(i,j,21)+abs(fe(i,j,14+3*m))+abs(fe(i,j,15+3*m))-fe(i,j,13+3*m)<=min(fe(i,j,0)*pcc(0,i),fe(i,j,1)*pcc(1,j)) for m in range(2)) for i in range(nx) for j in range(ny))
def WW(i: Nat, j: Nat) -> Real:
    return 2*pi*1.274*hh(0,i)*hh(1,j)
def msq(e: Nat, i: Nat) -> Real:
    return gr(e,i)**2+gr(e,i)*hh(e,i)+hh(e,i)**2/3
def Jb(i: Nat, j: Nat) -> Real:
    return 1.274**2*(msq(0,i)-msq(1,j))
def dsq(e: Nat, i: Nat) -> Real:
    return hh(e,i)*(abs(gr(e,i)+hh(e,i)/2)+hh(e,i)/4)
def DJ(i: Nat, j: Nat) -> Real:
    return 1.274**2*(dsq(0,i)+dsq(1,j))
@table(na)
def vol(a: Nat) -> Real:
    return sum(WW(i,j)*Jb(i,j) if cel(i,j)==a else 0 for i in range(nx) for j in range(ny))
@table(3,nat(7),nat(7))
def PT(m: Nat, a: Nat, b: Nat) -> Real:
    return psum(a,b,lev(a,b),m+1,gpar(cls(a),0)) if b<=a and cls(a)==cls(b) else 0
def pm(m: Nat, p: Nat, a: Nat, b: Nat) -> Real:
    return PT(m,max(a,b),min(a,b)) if cls(a)==p and cls(b)==p else 0
def gsum(p: Nat, a: Nat, c0: Real, c1: Real, c2: Real, c3: Real) -> Real:
    return sum(vol(b)*(gph(p,b)**2*(c0+c1*pm(0,p,a,b)+c2*pm(1,p,a,b)+c3*pm(2,p,a,b))) for b in range(na))
@table(3)
def gS(p: Nat) -> Real:
    return sum(vol(a)*(gph(p,a)**2*gsum(p,a,0,0,1,0)) for a in range(na))
@table(3)
def gW(p: Nat) -> Real:
    return sum(vol(a)*(gph(p,a)**2*gsum(p,a,gpar(p,2)**2,2*gpar(p,1)*gpar(p,2),0,gpar(p,1)**2)) for a in range(na))
assert all(0<=gpar(p,0) and 0<=gpar(p,3) and sum(vol(a)*gph(p,a)**2 for a in range(na))<=1 and 0<gS(p) and 0<1/gS(p)-gpar(p,1)**2 and (gpar(p,1)*gpar(p,2))**2<=(1/gS(p)-gpar(p,1)**2)*(gpar(p,3)-gpar(p,2)**2) for p in range(3))
@table(10,na)
def lr(r: Nat, a: Nat) -> Real:
    return gph(r,a)*gsum(r,a,gpar(r,2),gpar(r,1),0,0) if r<3 else gph(r-3,a) if r<6 else pau(r-6,a)
def lco(r: Nat) -> Real:
    return -gpar(r-3,3)/2 if 3<=r and r<6 else 1
def tri3(c0: Real, c1: Real, c2: Real, a0: Real, a1: Real, a2: Real, b0: Real, b1: Real, b2: Real) -> Real:
    return c0*a0*b0+(c0*(a1*b1+a2*b2)+c1*(a0*b1+a1*b0)+c2*(a0*b2+a2*b0))/3
def cpoly(i: Nat, j: Nat, x0: Real, x1: Real, x2: Real, x3: Real, y0: Real, y1: Real, y2: Real, y3: Real) -> Real:
    return tri3(fe(i,j,4),fe(i,j,5),fe(i,j,6),x0,x1,0,y0,y1,0)+2*tri3(fe(i,j,7),fe(i,j,8),fe(i,j,9),x0,x1,0,y2,0,y3)+tri3(fe(i,j,10),fe(i,j,11),fe(i,j,12),x2,0,x3,y2,0,y3)
@table(nx,ny,4,6)
def XA(i: Nat, j: Nat, r: Nat, a: Nat) -> Real:
    return XC(i,j,r,0)*(dl(a,5)-dl(a,0))+XC(i,j,r,1)*(dl(a,5)+dl(a,0)-2*dl(a,1))+XC(i,j,r,2)*(dl(a,3)-dl(a,2))+XC(i,j,r,3)*(dl(a,3)+dl(a,2)-2*dl(a,1))
def ueff(m: Nat, i: Nat, j: Nat) -> Real:
    return fe(i,j,13+3*m)-(fe(i,j,14+3*m)**2+fe(i,j,15+3*m)**2)/(3*fe(i,j,19+m))
def edg(e: Nat, i: Nat, l: Real, x0: Real, x1: Real, a0: Real, a1: Real, af: Real, b0: Real, b1: Real, bf: Real) -> Real:
    return 2*l*(ol(e,i)*(a0-af)*(b0-bf)+orr(e,i)*(a1-af)*(b1-bf))/hh(e,i)**2+2*msk(e,i)*(x0*(b1-b0)+x1*(b1+b0-2*bf))
@table(2,nx,ny,6,6)
def CM(m: Nat, i: Nat, j: Nat, a: Nat, b: Nat) -> Real:
    return WW(i,j)*(edg(0,i,fe(i,j,2),XA(i,j,0,a),XA(i,j,1,a),dl(a,0),dl(a,5),dl(a,1),dl(b,0),dl(b,5),dl(b,1))+edg(1,j,fe(i,j,3),XA(i,j,2,a),XA(i,j,3,a),dl(a,2),dl(a,3),dl(a,1),dl(b,2),dl(b,3),dl(b,1))-cpoly(i,j,XA(i,j,0,a),XA(i,j,1,a),XA(i,j,2,a),XA(i,j,3,a),XA(i,j,0,b),XA(i,j,1,b),XA(i,j,2,b),XA(i,j,3,b))+ueff(m,i,j)*dl(a,1)*dl(b,1)+fe(i,j,21)/DJ(i,j)**2*dl(a,4)*dl(b,4))
def nr(m: Nat) -> Nat:
    return 10 if m==0 else 0
def SM(m: Nat, j: Nat, a: Nat, b: Nat) -> Real:
    return ((par(4) if j==0 else -lco(a-nx)) if a==b and nx<=a and a<nx+nr(m) else 0) if j==0 or j==ny else SD(m,j,max(a,b)*(max(a,b)+1)//2+min(a,b))
@table(ny,10,5*(nx+11))
def LP(j: Nat, r: Nat, a: Nat) -> Real:
    return dl(a,5*(nx+r)+3)-dl(a,5*(nx+r)+2)-(WW(a//5,j)*lr(r,cel(a//5,j))*(Jb(a//5,j)*dl(a%5,1)+dl(a%5,4)) if a<5*nx else 0)
def CT(m: Nat, j: Nat, i: Nat, a: Nat, b: Nat) -> Real:
    return CM(m,i,j,a-5*i,b-5*i) if i<nx and 5*i<=a and a<5*i+6 and 5*i<=b and b<5*i+6 else 0
def EM(m: Nat, j: Nat, a: Nat, b: Nat) -> Real:
    return CT(m,j,a//5,a,b)+(CT(m,j,a//5-1,a,b) if 5<=a else 0)+(SM(m,j,a//5,b//5) if a%5==2 and b%5==2 else 0)-(SM(m,j+1,a//5,b//5) if a%5==3 and b%5==3 else 0)+par(4)*sum(LP(j,r,a)*LP(j,r,b) for r in range(nr(m)))
assert all(all(EM(m,j,a,a)!=0 or all(EM(m,j,a,b)==0 and EM(m,j,b,a)==0 for b in range(5*(nx+11))) for a in range(5*(nx+11))) and psd(5*(nx+11),lambda a,b: 1 if a==b and EM(m,j,a,a)==0 else EM(m,j,a,b)) for m in range(2) for j in range(ny))
npr = nat(8)
def pa(p: Nat) -> Real:
    return exp(prim(p,3))
@table(npr,npr)
def ps(p: Nat, q: Nat) -> Real:
    return pa(p)+pa(q)
def pd2(p: Nat, q: Nat) -> Real:
    return sum((prim(p,k)-prim(q,k))**2 for k in range(3))
@table(npr,npr,3)
def pc(p: Nat, q: Nat, k: Nat) -> Real:
    return (pa(p)*prim(p,k)+pa(q)*prim(q,k))/ps(p,q)
@table(npr,npr)
def ov(p: Nat, q: Nat) -> Real:
    return exp(-(pa(p)*pa(q)/ps(p,q))*pd2(p,q))*sqrt(pi/ps(p,q))**3
def cou(a: Real, d: Real) -> Real:
    return 2*sqrt(a/pi)*boys(0,a*d)
@table(npr,npr)
def hcore(p: Nat, q: Nat) -> Real:
    return ov(p,q)*(pa(p)*pa(q)/ps(p,q)*(3-2*(pa(p)*pa(q)/ps(p,q))*pd2(p,q))-6*cou(ps(p,q),pc(p,q,0)**2+pc(p,q,1)**2+(pc(p,q,2)-1.274)**2)-6*cou(ps(p,q),pc(p,q,0)**2+pc(p,q,1)**2+(pc(p,q,2)+1.274)**2))
def eri(p: Nat, q: Nat, r: Nat, s: Nat) -> Real:
    return ov(p,q)*ov(r,s)*cou(ps(p,q)*ps(r,s)/(ps(p,q)+ps(r,s)),sum((pc(p,q,k)-pc(r,s,k))**2 for k in range(3)))
@table(10,npr)
def un(i: Nat, p: Nat) -> Real:
    return orb(i,p)-sum((sum(orb(i,q)*un(j,r)*ov(q,r) for q in range(npr) for r in range(npr))/sum(un(j,q)*un(j,r)*ov(q,r) for q in range(npr) for r in range(npr)) if i//5==j//5 else 0)*un(j,p) for j in range(i))
@table(10)
def unn(i: Nat) -> Real:
    return sum(un(i,q)*un(i,r)*ov(q,r) for q in range(npr) for r in range(npr))
assert all(0<unn(i) for i in range(10))
@table(10,npr)
def oc(i: Nat, p: Nat) -> Real:
    return un(i,p)/sqrt(unn(i))
@table(2,npr,npr)
def dm(e: Nat, p: Nat, q: Nat) -> Real:
    return sum(oc(5*e+i,p)*oc(5*e+i,q) for i in range(5))
EU = show(sum(oc(i,p)*oc(i,q)*hcore(p,q) for i in range(10) for p in range(npr) for q in range(npr))+sum(((dm(0,p,q)+dm(1,p,q))*(dm(0,r,s)+dm(1,r,s))-dm(0,p,s)*dm(0,r,q)-dm(1,p,s)*dm(1,r,q))*eri(p,q,r,s) for p in range(npr) for q in range(npr) for r in range(npr) for s in range(npr))/2)
assert show((lam*EU-10*mu+sum(gW(p) for p in range(3))+2*sum(vol(a)*pau(r,a)**2 for r in range(4) for a in range(na)))/(2*pi))<1.854
assert (na%2==0 and all(ck(mir(a),1)==ck(a,1) and ck(mir(a),2)==ck(a,2) and all(fd(mir(a),f,c)==sgf(f,c)*fd(a,f,c) for f in range(6) for c in range(4)) and all(fsg(off(m)+r)**2==1 and all(Fc(m,mir(a),r,c)==fsg(off(m)+r)*sg2_(c)*Fc(m,a,r,c) for c in range(3)) for m in range(4) for r in range(rk(m))) and all(lev(mir(a),mir(b))==lev(a,b) for b in range(a+1)) for a in range(na))) and all(a%2==0 or psu(a,b,lev(a,b),0,0)==0 for a in range(na) for b in range(a+1))
```

The certificate's arrays, by value or by size: cen: 26 × 7; gr: 2 × 209; cel: 129 × 208; cmap: 2700 × 4; cls: 2700; tk: 16 × 25; nk = [1, 2, 3, 3, 4, 5, 6, 8, 2, 4, 7, 9, 12, 14, 17, 20]; levt = [100.0, 10.0, 3.0, 1.0, 0.3, 0.1, 0.02]; prim: 67 × 4; orb: 10 × 67; nat = [26, 129, 208, 2700, 8, 16, 20, 1942, 67, 14]; par = [0.7910435528439927, 0.017260712157755348, -4.562847302179835, 0.07333564920520783, 5000000.0]; fd: 2700 × 6 × 4; ck: 2700 × 7; fe: 129 × 208 × 24; rk = [13, 10, 6, 0]; off = [0, 13, 23, 29, 29]; FF: 2700 × 29 × 3; fin0: 13; nsc: 129 × 208; XC: 129 × 208 × 4 × 4; fsg: 29; gph: 3 × 2700; gpar: 4 × 4; pau: 4 × 2700; SD: 2 × 208 × 9870.

The calls to `show` printed:

```text
[-88.44927926784154744582755 +/- 6.64e-7]
[1.846815039125081936433048 +/- 8.35e-8]
```

## Proof

Comments that start with `-->` or `/->` are Lean's own output: what is new in the first goal and its hypotheses before the next tactic, apart from very long entries. In them, … is a subterm that hasn't changed since that goal or hypothesis was last shown.

```lean
section F_A
open MeasureTheory Filter Topology Function
noncomputable section
notation "Conf" => (Fin 10 → Space)
@[fun_prop] def BM {α : Type*} [MeasurableSpace α] (f : α → ℝ) : Prop := Measurable f ∧ ∃ C, ∀ x, |f x| ≤ C
section
variable {α β : Type*} [MeasurableSpace α] [MeasurableSpace β] {f g : α → ℝ}
@[fun_prop] lemma BM.const (c : ℝ) : BM (fun _ : α => c) := ⟨measurable_const, |c|, fun _ => le_rfl⟩
@[fun_prop] lemma BM.add (hf : BM f) (hg : BM g) : BM (fun x => f x + g x) := …  -- left out, as it's much like another proof
@[fun_prop] lemma BM.mul (hf : BM f) (hg : BM g) : BM (fun x => f x * g x) := …  -- left out, as it's much like another proof
@[fun_prop] lemma BM.sub (hf : BM f) (hg : BM g) : BM (fun x => f x - g x) := by
  simpa [sub_eq_add_neg] using hf.add ((BM.const (-1)).mul hg)
@[fun_prop] lemma BM.sq (hf : BM f) : BM (fun x => f x ^ 2) := by simpa [pow_two] using hf.mul hf
@[fun_prop] lemma BM.sum {ι : Type*} (s : Finset ι) {f : ι → α → ℝ} (h : ∀ i, BM (f i)) : BM (fun x => ∑ i ∈ s, f i x) := …  -- left out, as it's much like another proof
lemma BM.comp (hf : BM f) {g : β → α} (hg : Measurable g) : BM (fun x => f (g x)) :=
  ⟨hf.1.comp hg, hf.2.imp fun _ h _ => h _⟩
lemma BM.int (hf : BM f) {μ : Measure α} [IsFiniteMeasure μ] : Integrable f μ := by
  obtain ⟨a,C,h⟩ := hf
  exact .of_bound a.aestronglyMeasurable C (.of_forall h)
lemma BM.imul (hf : BM f) {μ : Measure α} (hg : Integrable g μ) : Integrable (fun x => f x * g x) μ := by
  obtain ⟨a,C,h⟩ := hf
  exact hg.bdd_mul a.aestronglyMeasurable (.of_forall h)
/-- `f` is integrable with integral `a`. -/
def HI (μ : Measure α) (f : α → ℝ) (a : ℝ) : Prop := Integrable f μ ∧ ∫ x, f x ∂μ = a
variable {μ : Measure α} {a b : ℝ}
lemma MeasureTheory.Integrable.hi (h : Integrable f μ) : HI μ f (∫ x, f x ∂μ) := ⟨h,rfl⟩
lemma HI.add (h : HI μ f a) (k : HI μ g b) : HI μ (fun x => f x + g x) (a+b) := ⟨h.1.add k.1, by rw [integral_add h.1 k.1,h.2,k.2]⟩
lemma HI.sub (h : HI μ f a) (k : HI μ g b) : HI μ (fun x => f x - g x) (a-b) := ⟨h.1.sub k.1, by rw [integral_sub h.1 k.1,h.2,k.2]⟩
lemma HI.mul (h : HI μ f a) (c : ℝ) : HI μ (fun x => c * f x) (c*a) := ⟨h.1.const_mul c, by rw [integral_const_mul,h.2]⟩
lemma HI.sum {ι : Type*} (s : Finset ι) {f : ι → α → ℝ} {a : ι → ℝ} (h : ∀ i ∈ s, HI μ (f i) (a i)) : HI μ (fun x => ∑ i ∈ s, f i x) (∑ i ∈ s, a i) := …  -- left out, as it's much like another proof
lemma HI.usum {ι : Type*} [Fintype ι] {f : ι → α → ℝ} {a : ι → ℝ} (h : ∀ i, HI μ (f i) (a i)) : HI μ (fun x => ∑ i, f i x) (∑ i, a i) := HI.sum _ fun i _ => h i
lemma HI.cg (h : HI μ f a) (e : ∀ x, f x = g x) (k : a = b) : HI μ g b := by rwa [← funext e, ← k]
lemma HI.le (h : HI μ f a) (k : HI μ g b) (e : ∀ x, f x ≤ g x) : a ≤ b := by rw [← h.2,← k.2]; exact integral_mono h.1 k.1 e
lemma HI.eq (h : HI μ f a) (k : HI μ g b) (e : ∀ x, f x = g x) : a = b := by rw [← h.2,← k.2, funext e]
lemma HI.pos (h : HI μ f a) (e : ∀ x, 0 ≤ f x) : 0 ≤ a := h.2 ▸ integral_nonneg e
lemma HI.mp (h : HI μ f a) {ν : Measure β} {T : β → α} (m : MeasurePreserving T ν μ) : HI ν (fun x => f (T x)) a := by
  refine ⟨m.integrable_comp_of_integrable h.1, ?_⟩
  --> ⊢ ∫ (x : β), (fun x => f (T x)) x ∂ν = a
  rw [← h.2, ← integral_map m.aemeasurable, m.map_eq]; rw [m.map_eq]; /-> ⊢ AEStronglyMeasurable f μ -/ exact h.1.1
end
abbrev Sm {E F : Type*} [NormedAddCommGroup E] [NormedSpace ℝ E] [NormedAddCommGroup F] [NormedSpace ℝ F] (f : E → F) := ContDiff ℝ (⊤ : ℕ∞) f
section
variable {E : Type*} [NormedAddCommGroup E] [NormedSpace ℝ E] {f g : E → ℝ}
def DD (v : E) (f : E → ℝ) (x : E) : ℝ := fderiv ℝ f x v
lemma smD (h : Sm f) (v : E) : Sm (DD v f) := (h.fderiv_right (by simp)).clm_apply contDiff_const
lemma smd {F : Type*} [NormedAddCommGroup F] [NormedSpace ℝ F] {f : E → F} (h : Sm f) (x : E) : DifferentiableAt ℝ f x := h.differentiable (by simp) x
lemma dline (h : Sm f) (v x : E) : HasDerivAt (fun t : ℝ => f (x + t • v)) (DD v f x) 0 := (smd h x).hasFDerivAt.hasLineDerivAt v
lemma dofl (h : Sm f) {v x : E} {a : ℝ} (k : HasDerivAt (fun t : ℝ => f (x + t • v)) a 0) : DD v f x = a := (dline h v x).unique k
lemma DD_mul (h : Sm f) (k : Sm g) (v : E) : DD v (fun x => f x * g x) = fun x => DD v f x * g x + f x * DD v g x := by
  ext x; apply dofl (h.mul k); /-> x : E  ⊢ HasDerivAt (fun t => f (x + t • v) * g (x + t • v)) (DD v f x * g x + f x * DD v g x) 0 -/ simpa using (dline h v x).fun_mul (dline k v x)
lemma DD_add (h : Sm f) (k : Sm g) (v : E) : DD v (fun x => f x + g x) = fun x => DD v f x + DD v g x := by
  ext x; /-> x : E  ⊢ DD v (fun x => f x + g x) x = DD v f x + DD v g x -/ exact dofl (h.add k) ((dline h v x).add (dline k v x))
lemma DD_const (c : ℝ) (v : E) : DD v (fun _ => c) = fun _ => 0 := by ext; simp [DD]
lemma DD_sum {ι : Type*} (s : Finset ι) {f : ι → E → ℝ} (h : ∀ i, Sm (f i)) (v : E) : DD v (fun x => ∑ i ∈ s, f i x) = fun x => ∑ i ∈ s, DD v (f i) x := by
  ext x; /-> x : E  ⊢ DD v (fun x => ∑ i ∈ s, f i x) x = ∑ i ∈ s, DD v (f i) x -/ exact dofl (ContDiff.sum fun i _ => h i) (HasDerivAt.fun_sum fun i _ => dline (h i) v x)
structure TF (f : E → ℝ) : Prop where
  s : Sm f
  k : HasCompactSupport f
lemma TF.c (h : TF f) : Continuous f := h.s.continuous
lemma TF.d (h : TF f) (v : E) : Continuous (DD v f) := (smD h.s v).continuous
lemma TF.mul (h : TF f) (k : Sm g) : TF (fun x => g x * f x) := ⟨k.mul h.s, h.k.mul_left⟩
lemma DD_out {x : E} (h : x ∉ tsupport f) (v : E) : DD v f x = 0 := by simp [DD, fderiv_of_notMem_tsupport ℝ h]
variable [MeasureSpace E] [BorelSpace E] [FiniteDimensional ℝ E] [(volume : Measure E).IsAddHaarMeasure]
lemma TF.int (h : TF f) (F : E → ℝ) (c : Continuous F) (z : ∀ x, f x = 0 → (∀ v, DD v f x = 0) → F x = 0) : Integrable F :=
  c.integrable_of_hasCompactSupport (HasCompactSupport.intro h.k fun x hx => z x (image_eq_zero_of_notMem_tsupport hx) (DD_out hx))
macro "tfint " h:term : tactic => `(tactic| (have hc_ := TF.c $h; have hd_ := TF.d $h; exact TF.int $h _ (by fun_prop) (by intro x a b; simp [a,b])))
lemma TF.i2 (h : TF f) : Integrable (fun x => f x ^ 2) := by tfint h
lemma TF.ibp (h : TF f) (k : Sm g) (v : E) : HI volume (fun x => DD v g x * f x ^ 2 + 2 * g x * f x * DD v f x) 0 := by
  have H := (h.mul h.s).mul k
  --> H : TF fun x => g x * (f x * f x)
  have i : Integrable (DD v (fun x => g x * (f x * f x))) := H.int _ (H.d v) fun _ _ b => b v
  have := integral_mul_fderiv_eq_neg_fderiv_mul_of_integrable (μ := volume) (f := fun _ => (1:ℝ)) (g := fun x => g x * (f x * f x)) (v := v) (by simp) (i.const_mul 1) ((H.int _ H.c fun _ a _ => a).const_mul 1) (by simp) (fun x _ => smd H.s x)
  --> this : ∫ (x : E), 1 * (fderiv ℝ (fun x => g x * (f x * f x)) x) v = -∫ (x : E), (fderiv ℝ (fun x => 1) x) v * (g x * (f x * f x))
  refine i.hi.cg (fun x => ?_) (by simpa [DD] using this)
  --> x : E  ⊢ DD v (fun x => g x * (f x * f x)) x = DD v g x * f x ^ 2 + 2 * g x * f x * DD v f x
  rw [DD_mul k (h.s.mul h.s), DD_mul h.s h.s]; /-> ⊢ (fun x => DD v g x * (f x * f x) + g x * (fun x => DD v f x * f x + f x * DD v f x) x) x = … -/ ring
end
def e3 (k : Fin 3) : Space := EuclideanSpace.single k 1
def ee (i : Fin 10) (k : Fin 3) : Conf := Pi.single i (e3 k)
lemma e3a (k l : Fin 3) : e3 k l = if l = k then 1 else 0 := by simp [e3]
lemma nsq (x : Space) : ‖x‖^2 = x 0^2 + x 1^2 + x 2^2 := by simp [EuclideanSpace.norm_sq_eq, Fin.sum_univ_three]
lemma inn3 (x y : Space) : inner ℝ x y = x 0*y 0+x 1*y 1+x 2*y 2 := by simp [PiLp.inner_apply, Fin.sum_univ_three, mul_comm]
lemma dec3 (x : Space) : x = ∑ k, x k • e3 k := by ext l; simp [e3a]
lemma co_le (x : Space) (k) : |x k| ≤ ‖x‖ := PiLp.norm_apply_le x k
lemma n_le (x : Space) : ‖x‖ ≤ ∑ k, |x k| := by
  conv_lhs => rw [dec3 x]
  exact (norm_sum_le _ _).trans (by simp [norm_smul, e3])
lemma DD3 (f : Space → ℝ) (v x : Space) : fderiv ℝ f x v = ∑ k, v k * DD (e3 k) f x := by
  conv_lhs => rw [dec3 v]
  --> ⊢ (fderiv ℝ f x) (∑ k, v.ofLp k • e3 k) = ∑ k, v.ofLp k * DD (e3 k) f x
  simp [DD]
instance : (volume : Measure Conf).IsAddHaarMeasure := Measure.pi.isAddHaarMeasure _
lemma smi {f : Space → ℝ} (h : Sm f) (i : Fin 10) : Sm (fun x : Conf => f (x i)) := h.comp (contDiff_apply _ _ i)
lemma DDi {f : Space → ℝ} (h : Sm f) (i j k) (x : Conf) : DD (ee i k) (fun x => f (x j)) x = if j = i then DD (e3 k) f (x j) else 0 := by
  apply dofl (smi h j)
  --> ⊢ HasDerivAt (fun t => f ((x + t • ee i k) j)) (if j = i then DD (e3 k) f (x j) else 0) 0
  by_cases e : j = i
  --> e : j = i
  · simpa [e, ee] using dline h (e3 k) (x i)
  --> e : ¬j = i
  · simpa [e, ee] using hasDerivAt_const (0:ℝ) (f (x j))
def kin (ψ : Conf → ℝ) (i : Fin 10) (x : Conf) : ℝ := ∑ k, DD (ee i k) ψ x ^ 2
lemma kin0 (ψ i x) : 0 ≤ kin ψ i x := by unfold kin; /-> ⊢ 0 ≤ ∑ k, DD (ee i k) ψ x ^ 2 -/ positivity
lemma TF.ik {ψ} (h : TF ψ) (i) : Integrable (kin ψ i) := by unfold kin; /-> ⊢ Integrable (fun x => ∑ k, DD (ee i k) ψ x ^ 2) volume -/ tfint h
lemma hardy {ψ : Conf → ℝ} (h : TF ψ) (i) {l : Conf → Space} (s : Sm l) (hl : ∀ x (t:ℝ) k, l (x + t • ee i k) = l x + t • e3 k) :
    Integrable (fun x => ψ x^2/‖l x‖^2) ∧ ∫ x, ψ x^2/‖l x‖^2 ≤ 4 * ∫ x, kin ψ i x := by
  have lc := s.continuous; have pc := h.c
  --> lc : Continuous l;  pc : Continuous ψ
  have key (a : ℝ) (ha : 0 < a) : ∫⁻ x, ENNReal.ofReal (ψ x^2*(‖l x‖^2/(‖l x‖^2+a)^2)) ≤ ENNReal.ofReal (4 * ∫ x, kin ψ i x) := by
    have I : Integrable (fun x => ψ x^2*(‖l x‖^2/(‖l x‖^2+a)^2)) := h.int _ (by fun_prop (disch := intro x; positivity)) (by intro x a _; /-> ha : 0 < a✝¹;  x : Fin 10 → Space;  a : ψ x = 0;  a✝ : ∀ (v : Fin 10 → Space), DD v ψ x = 0  ⊢ ψ x ^ 2 * (‖l x‖ ^ 2 / (‖l x‖ ^ 2 + a✝¹) ^ 2) = 0 -/ simp [a])
    rw [← ofReal_integral_eq_lintegral_ofReal I (.of_forall fun x => by positivity)]
    --> ⊢ ENNReal.ofReal (∫ (x : Fin 10 → Space), ψ x ^ 2 * (‖l x‖ ^ 2 / (‖l x‖ ^ 2 + a) ^ 2)) ≤ …
    apply ENNReal.ofReal_le_ofReal
    --> ⊢ ∫ (x : Fin 10 → Space), ψ x ^ 2 * (‖l x‖ ^ 2 / (‖l x‖ ^ 2 + a) ^ 2) ≤ 4 * ∫ (x : Fin 10 → Space), kin ψ i x
    have S (k) : Sm (fun x => l x k/(‖l x‖^2+a)) := (contDiff_euclidean.1 s k).div ((s.norm_sq ℝ).add contDiff_const) fun x => by positivity
    have d (k x) : DD (ee i k) (fun x => l x k/(‖l x‖^2+a)) x = (‖l x‖^2+a-2*l x k^2)/(‖l x‖^2+a)^2 := by
      apply dofl (S k); simp only [hl]
      --> ⊢ HasDerivAt (fun t => (l x + t • e3 k).ofLp k / (‖l x + t • e3 k‖ ^ 2 + a)) (… / (‖l x‖ ^ 2 + a) ^ 2) 0
      have := ((hasDerivAt_id' (0:ℝ)).const_add (l x k)).fun_div (((((hasDerivAt_id' (0:ℝ)).smul_const (e3 k)).const_add (l x)).norm_sq).add_const a) (by positivity)
      --> this : HasDerivAt (fun y => ((l x).ofLp k + y) / (‖l x + y • e3 k‖ ^ 2 + a)) ((1 * (‖l x + 0 • e3 k‖ ^ 2 + a) - ((l x).ofLp k + 0) * (2 * inner ℝ (l x + 0 • e3 k) (1 • e3 k))) / (‖l x + 0 • e3 k‖ ^ 2 + a) ^ 2) 0
      refine (this.congr_deriv ?_).congr_of_eventuallyEq (.of_forall fun t => by simp [e3a])
      --> ⊢ (1 * (‖l x + 0 • e3 k‖ ^ 2 + a) - ((l x).ofLp k + 0) * (2 * inner ℝ (l x + 0 • e3 k) (1 • e3 k))) / (‖l x + 0 • e3 k‖ ^ 2 + a) ^ 2 = … / (‖l x‖ ^ 2 + a) ^ 2
      simp [e3, EuclideanSpace.inner_single_right]; /-> ⊢ (‖l x‖ ^ 2 + a - (l x).ofLp k * (2 * (l x).ofLp k)) / (‖l x‖ ^ 2 + a) ^ 2 = … -/ ring
    have := I.hi.le (((h.ik i).hi.mul 4).add ((HI.usum fun k => h.ibp (S k) (ee i k)).mul 2)) fun x => by
      --> x : Fin 10 → Space
      --> ⊢ … ≤ 4 * kin ψ i x + 2 * ∑ i_1, (DD (ee i i_1) (fun x => (l x).ofLp i_1 / (‖l x‖ ^ 2 + a)) x * ψ x ^ 2 + 2 * ((l x).ofLp i_1 / (‖l x‖ ^ 2 + a)) * ψ x * DD (ee i i_1) ψ x)
      simp only [d]; simp only [kin, Fin.sum_univ_three, div_eq_mul_inv, ← inv_pow]
      generalize (‖l x‖^2+a)⁻¹ = q
      --> q : ℝ  ⊢ (long)
      rw [nsq]
      have H (k) := sq_nonneg (2*DD (ee i k) ψ x + l x k*q*ψ x)
      --> H : ∀ (k : Fin 3), 0 ≤ (2 * DD (ee i k) ψ x + (l x).ofLp k * q * ψ x) ^ 2  ⊢ (long)
      have : 0 ≤ a*q^2*ψ x^2 := by positivity
      linarith [H 0,H 1,H 2]
    --> this : ∫ (x : Fin 10 → Space), ψ x ^ 2 * (‖l x‖ ^ 2 / (‖l x‖ ^ 2 + a) ^ 2) ≤ (4 * ∫ (x : Fin 10 → Space), kin ψ i x) + 2 * ∑ i, 0
    simpa using this
  have B : ∫⁻ x, ENNReal.ofReal (ψ x^2/‖l x‖^2) ≤ ENNReal.ofReal (4 * ∫ x, kin ψ i x) := by
    refine le_trans (le_of_eq ?_) ((lintegral_liminf_le (μ := volume) (u := 𝓝[>] (0:ℝ)) (f := fun a x => ENNReal.ofReal (ψ x^2*(‖l x‖^2/(‖l x‖^2+a)^2))) (by intro a; fun_prop)).trans (liminf_le_of_frequently_le' (Eventually.frequently (eventually_nhdsWithin_of_forall key))))
    --> ⊢ … = ∫⁻ (a : Fin 10 → Space), liminf (fun i => ENNReal.ofReal (ψ a ^ 2 * (‖l a‖ ^ 2 / (‖l a‖ ^ 2 + i) ^ 2))) (𝓝[>] 0)
    refine lintegral_congr fun x => (Tendsto.liminf_eq (ENNReal.tendsto_ofReal ?_)).symm
    --> x : Fin 10 → Space
    --> ⊢ Tendsto (fun i => ψ x ^ 2 * (‖l x‖ ^ 2 / (‖l x‖ ^ 2 + i) ^ 2)) (𝓝[>] 0) (𝓝 (ψ x ^ 2 / ‖l x‖ ^ 2))
    by_cases z : ‖l x‖ = 0
    --> z : ‖l x‖ = 0
    · simp [z]
    --> z : ¬‖l x‖ = 0
    have : ContinuousAt (fun a : ℝ => ψ x^2*(‖l x‖^2/(‖l x‖^2+a)^2)) 0 := by fun_prop (disch := simpa using z)
    convert this.tendsto.mono_left nhdsWithin_le_nhds using 2
    --> ⊢ ψ x ^ 2 / ‖l x‖ ^ 2 = ψ x ^ 2 * (‖l x‖ ^ 2 / (‖l x‖ ^ 2 + 0) ^ 2)
    rw [add_zero]; /-> ⊢ ψ x ^ 2 / ‖l x‖ ^ 2 = ψ x ^ 2 * (‖l x‖ ^ 2 / (‖l x‖ ^ 2) ^ 2) -/ field_simp
  have p : 0 ≤ᵐ[volume] fun x => ψ x^2/‖l x‖^2 := .of_forall fun x => by positivity
  have I : Integrable (fun x => ψ x^2/‖l x‖^2) := ⟨Measurable.aestronglyMeasurable (by fun_prop), (hasFiniteIntegral_iff_ofReal p).2 (B.trans_lt ENNReal.ofReal_lt_top)⟩
  rw [← ofReal_integral_eq_lintegral_ofReal I p] at B
  --> B : ENNReal.ofReal (∫ (x : Fin 10 → Space), ψ x ^ 2 / ‖l x‖ ^ 2) ≤ …
  exact ⟨I, (ENNReal.ofReal_le_ofReal_iff (mul_nonneg (by norm_num) (integral_nonneg (kin0 _ _)))).1 B⟩
def RA : Space := !₂[0,0,1.274]
def RB : Space := !₂[0,0,-1.274]
abbrev Ix := Fin 10 × (Fin 10 ⊕ Bool)
def oth (a : Ix) (x : Conf) : Space := match a.2 with
  | .inl j => if j < a.1 then x j else RA
  | .inr b => if b then RA else RB
def chg (a : Ix) : ℝ := match a.2 with
  | .inl j => if j < a.1 then 1 else 0
  | .inr _ => -6
def ell (a : Ix) (x : Conf) : Space := x a.1 - oth a x
lemma oth_cases (a : Ix) : (∃ j, j ≠ a.1 ∧ oth a = fun x => x j) ∨ ∃ R, (R = RA ∨ R = RB) ∧ oth a = fun _ => R := by
  unfold oth
  --> ⊢ (∃ j, j ≠ a.1 ∧ (fun x => match a.2 with | Sum.inl j => if j < a.1 then x j else RA | Sum.inr b => if b = true then RA else RB) = fun x => x j) ∨ ∃ R, (R = RA ∨ R = RB) ∧ (fun x => match a.2 with | Sum.inl j => if j < a.1 then x j else RA | Sum.inr b => if b = true then RA else RB) = fun x => R
  rcases a with ⟨i,j|b⟩
  --> i j : Fin 10
  --> ⊢ (∃ j_1, j_1 ≠ (i, Sum.inl j).1 ∧ (fun x => match (i, Sum.inl j).2 with | Sum.inl j_2 => if j_2 < (i, Sum.inl j).1 then x j_2 else RA | Sum.inr b => if b = true then RA else RB) = fun x => x j_1) ∨ ∃ R, (R = RA ∨ R = RB) ∧ (fun x => match (i, Sum.inl j).2 with | Sum.inl j_1 => if j_1 < (i, Sum.inl j).1 then x j_1 else RA | Sum.inr b => if b = true then RA else RB) = fun x => R
  · by_cases h : j < i
    --> h : j < i
    · exact .inl ⟨j,h.ne,by simp [h]⟩
    --> h : ¬j < i
    · right; /-> ⊢ ∃ R, (R = RA ∨ R = RB) ∧ (fun x => match (i, Sum.inl j).2 with | Sum.inl j_1 => if j_1 < (i, Sum.inl j).1 then x j_1 else RA | Sum.inr b => if b = true then RA else RB) = fun x => R -/ simp [h]
  --> i : Fin 10;  b : Bool
  --> ⊢ (∃ j, j ≠ (i, Sum.inr b).1 ∧ (fun x => match (i, Sum.inr b).2 with | Sum.inl j => if j < (i, Sum.inr b).1 then x j else RA | Sum.inr b => if b = true then RA else RB) = fun x => x j) ∨ ∃ R, (R = RA ∨ R = RB) ∧ (fun x => match (i, Sum.inr b).2 with | Sum.inl j => if j < (i, Sum.inr b).1 then x j else RA | Sum.inr b => if b = true then RA else RB) = fun x => R
  · right; /-> ⊢ ∃ R, (R = RA ∨ R = RB) ∧ (fun x => match (i, Sum.inr b).2 with | Sum.inl j => if j < (i, Sum.inr b).1 then x j else RA | Sum.inr b => if b = true then RA else RB) = fun x => R -/ cases b <;> simp
lemma ell_sm (a) : Sm (ell a) := by
  unfold ell Sm; /-> ⊢ ContDiff ℝ ↑⊤ fun x => x a.1 - oth a x -/ rcases oth_cases a with ⟨j,_,h⟩|⟨R,_,h⟩ <;> rw [h] <;> fun_prop
@[fun_prop] lemma ell_c (a) : Continuous (ell a) := (ell_sm a).continuous
lemma TF.hd {ψ : Conf → ℝ} (h : TF ψ) (a : Ix) : Integrable (fun x => ψ x^2/‖ell a x‖^2) ∧ ∫ x, ψ x^2/‖ell a x‖^2 ≤ 4 * ∫ x, kin ψ a.1 x := by
  refine hardy h _ (ell_sm a) fun x t k => ?_
  --> x : Fin 10 → Space;  t : ℝ;  k : Fin 3  ⊢ ell a (x + t • ee a.1 k) = ell a x + t • e3 k
  rcases oth_cases a with ⟨j,e,h⟩|⟨R,e,h⟩ <;> simp [ell,h,ee,e] <;> abel
lemma inv_est (u r : ℝ) {c : ℝ} (h : 0 < c) : u^2/r ≤ c*u^2 + c⁻¹*(u^2/r^2) := by
  have : 0 ≤ c⁻¹*u^2*((r⁻¹-c/2)^2+3/4*c^2) := by positivity
  simp only [div_eq_mul_inv _ r, div_eq_mul_inv _ (r^2), ← inv_pow]; generalize r⁻¹ = q at *
  --> q : ℝ;  this : 0 ≤ c⁻¹ * u ^ 2 * ((q - c / 2) ^ 2 + 3 / 4 * c ^ 2)
  --> ⊢ u ^ 2 * q ≤ c * u ^ 2 + c⁻¹ * (u ^ 2 * q ^ 2)
  refine sub_nonneg.1 (this.trans_eq ?_); field_simp; /-> ⊢ u ^ 2 * ((q * 2 - c) ^ 2 * 4 + c ^ 2 * 2 ^ 2 * 3) = u ^ 2 * 2 ^ 2 * 4 * (c ^ 2 + q ^ 2 - c * q) -/ ring
lemma TF.ic {ψ : Conf → ℝ} (h : TF ψ) (a : Ix) : Integrable (fun x => ψ x^2/‖ell a x‖) := by
  have := h.c
  --> this : Continuous ψ
  refine (h.i2.add (h.hd a).1).mono' (Measurable.aestronglyMeasurable (by fun_prop)) (.of_forall fun x => ?_)
  --> x : Fin 10 → Space
  --> ⊢ ‖ψ x ^ 2 / ‖ell a x‖‖ ≤ ((fun x => ψ x ^ 2) + fun x => ψ x ^ 2 / ‖ell a x‖ ^ 2) x
  simpa using inv_est (ψ x) ‖ell a x‖ one_pos
lemma coul_eq (x : Conf) : coulomb nuclei x = ∑ a, chg a / ‖ell a x‖ := by
  rw [Fintype.sum_prod_type]; refine Finset.sum_congr rfl fun i _ => ?_
  --> i : Fin 10;  x✝ : i ∈ Finset.univ
  --> ⊢ ∑ j < i, 1 / ‖x i - x j‖ - (List.map (fun n => n.1 / ‖x i - n.2‖) nuclei).sum = ∑ y, chg (i, y) / ‖ell (i, y) x‖
  have : ∑ j, chg (i,.inl j)/‖ell (i,.inl j) x‖ = ∑ j ∈ Finset.Iio i, 1/‖x i-x j‖ := by
    rw [← Finset.filter_gt_eq_Iio, Finset.sum_filter]; refine Finset.sum_congr rfl fun j _ => ?_
    --> j : Fin 10;  x✝ : j ∈ Finset.univ
    --> ⊢ chg (i, Sum.inl j) / ‖ell (i, Sum.inl j) x‖ = if j < i then 1 / ‖x i - x j‖ else 0
    by_cases h : j < i <;> simp [chg,ell,oth,h]
  rw [Fintype.sum_sum_type, this]; simp [nuclei,chg,ell,oth,RA,RB]; /-> ⊢ ∑ x_1 < i, ‖x i - x x_1‖⁻¹ - (6 / ‖x i - !₂[0, 0, -1.274]‖ + 6 / ‖x i - !₂[0, 0, 1.274]‖) = ∑ x_1 < i, ‖x i - x x_1‖⁻¹ + (-6 / ‖x i - !₂[0, 0, 1.274]‖ + -6 / ‖x i - !₂[0, 0, -1.274]‖) -/ ring
abbrev Mol := molecule 10 5 nuclei
def E0 : ℝ := Mol.groundEnergy - nuclearRepulsion nuclei
def en (E : ℝ) (ψ : Conf → ℝ) (x : Conf) : ℝ := 1/2 * ∑ i, kin ψ i x + ∑ a, chg a * (ψ x^2/‖ell a x‖) + (-E) * ψ x^2
lemma en_eq (E ψ x) : en E ψ x = 1/2 * ∑ i, kin ψ i x + (coulomb nuclei x - E) * ψ x^2 := by
  have : ∑ a, chg a * (ψ x^2/‖ell a x‖) = coulomb nuclei x * ψ x^2 := by
    rw [coul_eq, Finset.sum_mul]; /-> ⊢ ∑ a, chg a * (ψ x ^ 2 / ‖ell a x‖) = ∑ i, chg i / ‖ell i x‖ * ψ x ^ 2 -/ exact Finset.sum_congr rfl fun _ _ => by ring
  rw [en,this]; /-> ⊢ 1 / 2 * ∑ i, kin ψ i x + coulomb nuclei x * ψ x ^ 2 + -E * ψ x ^ 2 = … -/ ring
lemma TF.he {ψ} (h : TF ψ) (E) : HI volume (en E ψ) (1/2*(∑ i, ∫ x, kin ψ i x) + (∑ a, chg a * ∫ x, ψ x^2/‖ell a x‖) + (-E)*∫ x, ψ x^2) :=
  (((HI.usum fun i => (h.ik i).hi).mul _).add (HI.usum fun a => (h.ic a).hi.mul _)).add (h.i2.hi.mul _)
lemma stf {ψ} (h : Mol.IsState ψ) : TF ψ := ⟨h.1,h.2.1⟩
lemma st1 {ψ} (h : Mol.IsState ψ) : HI volume (fun x => ψ x^2) 1 := ⟨(stf h).i2,h.2.2.2⟩
lemma ste {ψ} (h : Mol.IsState ψ) (E) : HI volume (en E ψ) (Mol.energy ψ - nuclearRepulsion nuclei - E) := by
  refine ⟨((stf h).he E).1, ?_⟩
  --> ⊢ ∫ (x : Fin 10 → Space), en E ψ x = Mol.energy ψ - nuclearRepulsion nuclei - E
  have := ((((stf h).he E).1.hi.add ((st1 h).mul (nuclearRepulsion nuclei + E))).cg (g := fun x => kinetic Mol.mass ψ x + Mol.potential x * ψ x^2) (fun x => by
    --> x : Fin 10 → Space
    --> ⊢ en E ψ x + (nuclearRepulsion nuclei + E) * ψ x ^ 2 = kinetic Mol.mass ψ x + Mol.potential x * ψ x ^ 2
    simp only [en_eq, kinetic, molecule, kin, DD, ee, e3, ← Finset.sum_div]; ring) rfl).2
  --> this : ∫ (x : Fin 10 → Space), (fun x => kinetic Mol.mass ψ x + Mol.potential x * ψ x ^ 2) x = (∫ (x : Fin 10 → Space), en E ψ x) + (nuclearRepulsion nuclei + E) * 1
  rw [Particles.energy, this]; /-> ⊢ ∫ (x : Fin 10 → Space), en E ψ x = (∫ (x : Fin 10 → Space), en E ψ x) + (nuclearRepulsion nuclei + E) * 1 - nuclearRepulsion nuclei - E -/ ring
lemma coer {ψ} (h : Mol.IsState ψ) : ∑ i, ∫ x, kin ψ i x ≤ 4*(Mol.energy ψ - nuclearRepulsion nuclei + 1e8) := by
  have t := stf h
  --> t : TF ψ
  have e := (t.he 0).eq (ste h 0) fun _ => rfl
  --> e : ((1 / 2 * ∑ i, ∫ (x : Fin 10 → Space), kin ψ i x) + ∑ a, chg a * ∫ (x : Fin 10 → Space), ψ x ^ 2 / ‖ell a x‖) + -0 * ∫ (x : Fin 10 → Space), ψ x ^ 2 = Mol.energy ψ - nuclearRepulsion nuclei - 0
  have : ∑ a : Ix, (-6)*(1e5+4e-5*∑ i, ∫ x, kin ψ i x) ≤ ∑ a, chg a * ∫ x, ψ x^2/‖ell a x‖ := by
    refine Finset.sum_le_sum fun a _ => ?_
    --> a : Ix;  x✝ : a ∈ Finset.univ
    --> ⊢ -6 * (1e5 + 4e-5 * ∑ i, ∫ (x : Fin 10 → Space), kin ψ i x) ≤ chg a * ∫ (x : Fin 10 → Space), ψ x ^ 2 / ‖ell a x‖
    have h1 := (t.ic a).hi.le (((st1 h).mul 1e5).add ((t.hd a).1.hi.mul (1e5)⁻¹)) fun x => inv_est _ _ (by norm_num)
    --> h1 : ∫ (x : Fin 10 → Space), ψ x ^ 2 / ‖ell a x‖ ≤ 1e5 * 1 + 1e5⁻¹ * ∫ (x : Fin 10 → Space), ψ x ^ 2 / ‖ell a x‖ ^ 2
    have h2 := (t.ic a).hi.pos fun x => by positivity
    --> h2 : 0 ≤ ∫ (x : Fin 10 → Space), ψ x ^ 2 / ‖ell a x‖
    have h3 : -6 ≤ chg a := by unfold chg; split; split_ifs; /-> x✝ : Fin 10 ⊕ Bool;  j✝ : Fin 10;  heq✝ : a.2 = Sum.inl j✝;  h✝ : j✝ < a.1  ⊢ -6 ≤ 1 -/ all_goals norm_num
    have h4 := Finset.single_le_sum (f := fun i => ∫ x, kin ψ i x) (fun i _ => integral_nonneg (kin0 _ _)) (Finset.mem_univ a.1)
    --> h4 : ∫ (x : Fin 10 → Space), kin ψ a.1 x ≤ ∑ x, ∫ (x_1 : Fin 10 → Space), kin ψ x x_1
    have := mul_le_mul_of_nonneg_right h3 h2
    --> this : -6 * ∫ (x : Fin 10 → Space), ψ x ^ 2 / ‖ell a x‖ ≤ chg a * ∫ (x : Fin 10 → Space), ψ x ^ 2 / ‖ell a x‖
    norm_num at h1
    --> h1 : … ≤ 100000 + 1 / 100000 * …
    linarith [(t.hd a).2]
  rw [Finset.sum_const, show (Finset.univ : Finset Ix).card = 120 by simp, nsmul_eq_mul] at this
  --> this : ↑120 * (-6 * …) ≤ …
  push_cast at this; /-> this : 120 * (-6 * (1e5 + 4e-5 * ∑ i, ∫ (x : Fin 10 → Space), kin ψ i x)) ≤ ∑ a, chg a * ∫ (x : Fin 10 → Space), ψ x ^ 2 / ‖ell a x‖ -/ linarith [show 0 ≤ ∑ i, ∫ x, kin ψ i x from Finset.sum_nonneg fun i _ => integral_nonneg (kin0 _ _)]
lemma ge_le {ψ} (h : Mol.IsState ψ) : Mol.groundEnergy ≤ Mol.energy ψ := by
  refine csInf_le ⟨nuclearRepulsion nuclei - 1e8, ?_⟩ ⟨ψ,h,rfl⟩
  --> ⊢ nuclearRepulsion nuclei - 1e8 ∈ lowerBounds (Mol.energy '' {ψ | Mol.IsState ψ})
  rintro _ ⟨φ,k,rfl⟩
  --> φ : (Fin 10 → Space) → ℝ;  k : φ ∈ {ψ | Mol.IsState ψ}
  --> ⊢ nuclearRepulsion nuclei - 1e8 ≤ Mol.energy φ
  have : 0 ≤ ∑ i, ∫ x, kin φ i x := Finset.sum_nonneg fun i _ => integral_nonneg (kin0 _ _)
  linarith [coer k]
lemma normz {ψ : Conf → ℝ} (h : TF ψ) (p : Pauli 5 ψ) (n : ψ ≠ 0) : ∃ c : ℝ, 0 < c ∧ Mol.IsState fun x => c * ψ x := …  -- left out, as it's much like another proof
lemma varp {ψ : Conf → ℝ} (h : TF ψ) (p : Pauli 5 ψ) : 0 ≤ ∫ x, en E0 ψ x := by
  by_cases n : ψ = 0
  --> n : ψ = 0
  · simp [n,en,kin,DD]
  --> n : ¬ψ = 0
  obtain ⟨c,c0,s⟩ := normz h p n
  --> c : ℝ;  c0 : 0 < c;  s : Mol.IsState fun x => c * ψ x
  have := (ste s E0).eq ((h.he E0).1.hi.mul (c^2)) fun x => by
    --> x : Fin 10 → Space  ⊢ en E0 (fun x => c * ψ x) x = c ^ 2 * en E0 ψ x
    simp only [en_eq,kin,DD_mul contDiff_const h.s,DD_const,zero_mul,zero_add,mul_pow,← Finset.mul_sum]; /-> ⊢ 1 / 2 * (c ^ 2 * ∑ i, ∑ i_1, DD (ee i i_1) ψ x ^ 2) + (coulomb nuclei x - E0) * (c ^ 2 * ψ x ^ 2) = c ^ 2 * (1 / 2 * ∑ i, ∑ k, DD (ee i k) ψ x ^ 2 + (coulomb nuclei x - E0) * ψ x ^ 2) -/ ring
  --> this : (Mol.energy fun x => c * ψ x) - nuclearRepulsion nuclei - E0 = c ^ 2 * ∫ (x : Fin 10 → Space), en E0 ψ x
  refine nonneg_of_mul_nonneg_right ?_ (pow_pos c0 2)
  --> ⊢ 0 ≤ c ^ 2 * ∫ (x : Fin 10 → Space), en E0 ψ x
  rw [← this, E0]; /-> ⊢ 0 ≤ (Mol.energy fun x => c * ψ x) - nuclearRepulsion nuclei - (Mol.groundEnergy - nuclearRepulsion nuclei) -/ linarith [ge_le s]
def NM : Filter (Conf → ℝ) := comap Mol.energy (𝓝 Mol.groundEnergy) ⊓ 𝓟 {ψ | Mol.IsState ψ}
lemma NMs : ∀ᶠ ψ in NM, Mol.IsState ψ := mem_inf_of_right (mem_principal_self _)
lemma NMe {ε : ℝ} (h : 0 < ε) : ∀ᶠ ψ in NM, ∫ x, en E0 ψ x ≤ ε := by
  have : ∀ᶠ ψ in NM, Mol.energy ψ < Mol.groundEnergy + ε := (tendsto_inf_left tendsto_comap).eventually (gt_mem_nhds (by linarith))
  filter_upwards [NMs,this] with ψ s t
  --> ψ : (Fin 10 → Space) → ℝ;  s : Mol.IsState ψ;  t : Mol.energy ψ < Mol.groundEnergy + ε
  rw [(ste s _).2,E0]; /-> ⊢ Mol.energy ψ - nuclearRepulsion nuclei - (Mol.groundEnergy - nuclearRepulsion nuclei) ≤ ε -/ linarith
def nd (ψ : Conf → ℝ) (x : Conf) : ℝ := ∑ i, kin ψ i x + ∑ a, ψ x^2/‖ell a x‖^2 + ψ x^2
lemma TF.hn {ψ} (h : TF ψ) : HI volume (nd ψ) ((∑ i, ∫ x, kin ψ i x) + (∑ a, ∫ x, ψ x^2/‖ell a x‖^2) + ∫ x, ψ x^2) :=
  ((HI.usum fun i => (h.ik i).hi).add (HI.usum fun a => (h.hd a).1.hi)).add h.i2.hi
lemma NMn : ∃ C > 0, ∀ᶠ ψ in NM, ∫ x, nd ψ x ≤ C := by
  refine ⟨200*(|E0|+2e8), by positivity, ?_⟩
  --> ⊢ ∀ᶠ (ψ : (Fin 10 → Space) → ℝ) in NM, ∫ (x : Fin 10 → Space), nd ψ x ≤ 200 * (|E0| + 2e8)
  filter_upwards [NMs,NMe one_pos] with ψ s t
  --> ψ : (Fin 10 → Space) → ℝ;  s : Mol.IsState ψ;  t : ∫ (x : Fin 10 → Space), en E0 ψ x ≤ 1
  rw [(ste s _).2] at t
  --> t : Mol.energy ψ - nuclearRepulsion nuclei - E0 ≤ 1
  have := Finset.sum_le_sum (s := .univ) fun a _ => ((stf s).hd a).2
  --> this : ∑ i, ∫ (x : Fin 10 → Space), ψ x ^ 2 / ‖ell i x‖ ^ 2 ≤ ∑ i, 4 * ∫ (x : Fin 10 → Space), kin ψ i.1 x
  conv_rhs at this => simp [Fintype.sum_prod_type, ← Finset.mul_sum]
  --> this : ∑ i, ∫ (x : Fin 10 → Space), ψ x ^ 2 / ‖ell i x‖ ^ 2 ≤ 4 * (12 * ∑ i, ∫ (x : Fin 10 → Space), kin ψ i x)
  rw [(stf s).hn.2, s.2.2.2]; /-> ⊢ ((∑ i, ∫ (x : Fin 10 → Space), kin ψ i x) + ∑ a, ∫ (x : Fin 10 → Space), ψ x ^ 2 / ‖ell a x‖ ^ 2) + 1 ≤ 200 * (|E0| + 2e8) -/ linarith [coer s, le_abs_self E0, abs_nonneg E0]
lemma stat (L : (Conf → ℝ) → ℝ) (h : ∀ γ > 0, ∀ᶠ t in 𝓝 (0:ℝ), ∀ ψ, Mol.IsState ψ → 0 ≤ (∫ x, en E0 ψ x) + t * L ψ + γ * |t| * ∫ x, nd ψ x) {η : ℝ} (p : 0 < η) : ∀ᶠ ψ in NM, L ψ ≤ η := by
  obtain ⟨C,C0,hC⟩ := NMn
  --> C : ℝ;  C0 : C > 0;  hC : ∀ᶠ (ψ : (Fin 10 → Space) → ℝ) in NM, ∫ (x : Fin 10 → Space), nd ψ x ≤ C
  obtain ⟨t,t0,ht⟩ := (h (η/2/C) (by positivity)).exists_lt
  --> t : ℝ;  t0 : t < 0
  --> ht : ∀ (ψ : (Fin 10 → Space) → ℝ), Mol.IsState ψ → 0 ≤ (∫ (x : Fin 10 → Space), en E0 ψ x) + t * L ψ + η / 2 / C * |t| * ∫ (x : Fin 10 → Space), nd ψ x
  filter_upwards [NMs,hC,NMe (ε := -t*η/2) (by nlinarith)] with ψ s a b
  --> ψ : (Fin 10 → Space) → ℝ;  s : Mol.IsState ψ;  a : ∫ (x : Fin 10 → Space), nd ψ x ≤ C
  --> b : ∫ (x : Fin 10 → Space), en E0 ψ x ≤ -t * η / 2
  have k := ht ψ s
  --> k : 0 ≤ (∫ (x : Fin 10 → Space), en E0 ψ x) + t * L ψ + η / 2 / C * |t| * ∫ (x : Fin 10 → Space), nd ψ x
  have : η/2/C * ∫ x, nd ψ x ≤ η/2 := (mul_le_mul_of_nonneg_left a (by positivity)).trans_eq (by field_simp)
  rw [abs_of_neg t0] at k
  --> k : 0 ≤ (∫ (x : Fin 10 → Space), en E0 ψ x) + t * L ψ + η / 2 / C * -t * ∫ (x : Fin 10 → Space), nd ψ x
  by_contra! n
  --> n : η < L ψ  ⊢ False
  nlinarith [mul_le_mul_of_nonpos_left this t0.le, mul_lt_mul_of_neg_left n t0]
def BS : ℕ → (Space → ℝ) → Prop
  | 0, f => Sm f ∧ BM f
  | n+1, f => (Sm f ∧ BM f) ∧ ∀ k, BS n (DD (e3 k) f)
lemma BS.z {n f} (h : BS n f) : Sm f ∧ BM f := by cases n; /-> h : BS 0 f -/ exacts [h,h.1]
def Ni (f : Space → ℝ) : Prop := ∀ n, BS n f
lemma Ni.s {f} (h : Ni f) : Sm f := (h 0).1
lemma Ni.b {f} (h : Ni f) : BM f := (h 0).2
lemma Ni.d {f} (h : Ni f) (k) : Ni (DD (e3 k) f) := fun n => (h (n+1)).2 k
lemma Ni.i {f} (h : Ni f) (i) : BM fun x : Conf => f (x i) := h.b.comp (measurable_pi_apply i)
lemma Ni.const (c : ℝ) : Ni fun _ => c := by
  intro n; induction n generalizing c with
  --> ⊢ BS 0 fun x => c
  | zero => exact ⟨contDiff_const,.const c⟩
  --> n : ℕ;  ih : ∀ (c : ℝ), BS n fun x => c  ⊢ BS (n + 1) fun x => c
  | succ n ih => exact ⟨⟨contDiff_const,.const c⟩, fun k => by rw [DD_const]; /-> k : Fin 3  ⊢ BS n fun x => 0 -/ exact ih 0⟩
lemma BS.add {n f g} (h : BS n f) (k : BS n g) : BS n fun x => f x + g x := by
  induction n generalizing f g with
  --> h : BS 0 f;  k : BS 0 g  ⊢ BS 0 fun x => f x + g x
  | zero => exact ⟨h.1.add k.1,h.2.add k.2⟩
  --> ih : ∀ {f g : Space → ℝ}, BS n f → BS n g → BS n fun x => f x + g x;  h : BS (n + 1) f
  --> k : BS (n + 1) g  ⊢ BS (n + 1) fun x => f x + g x
  | succ n ih => exact ⟨⟨h.1.1.add k.1.1,h.1.2.add k.1.2⟩, fun j => by rw [DD_add h.1.1 k.1.1]; /-> j : Fin 3  ⊢ BS n fun x => DD (e3 j) f x + DD (e3 j) g x -/ exact ih (h.2 j) (k.2 j)⟩
lemma BS.dn {n f} (h : BS (n+1) f) : BS n f := by
  induction n generalizing f with
  --> h : BS (0 + 1) f  ⊢ BS 0 f
  | zero => exact h.1
  --> ih : ∀ {f : Space → ℝ}, BS (n + 1) f → BS n f;  h : BS (n + 1 + 1) f  ⊢ BS (n + 1) f
  | succ n ih => exact ⟨h.1, fun k => ih (h.2 k)⟩
lemma BS.mul {n f g} (h : BS n f) (k : BS n g) : BS n fun x => f x * g x := by
  induction n generalizing f g with
  --> h : BS 0 f;  k : BS 0 g  ⊢ BS 0 fun x => f x * g x
  | zero => exact ⟨h.1.mul k.1,h.2.mul k.2⟩
  --> ih : ∀ {f g : Space → ℝ}, BS n f → BS n g → BS n fun x => f x * g x;  h : BS (n + 1) f
  --> k : BS (n + 1) g  ⊢ BS (n + 1) fun x => f x * g x
  | succ n ih => exact ⟨⟨h.1.1.mul k.1.1,h.1.2.mul k.1.2⟩, fun j => by rw [DD_mul h.1.1 k.1.1]; /-> j : Fin 3  ⊢ BS n fun x => DD (e3 j) f x * g x + f x * DD (e3 j) g x -/ exact (ih (h.2 j) k.dn).add (ih h.dn (k.2 j))⟩
lemma Ni.add {f g} (h : Ni f) (k : Ni g) : Ni fun x => f x + g x := fun n => (h n).add (k n)
lemma Ni.mul {f g} (h : Ni f) (k : Ni g) : Ni fun x => f x * g x := fun n => (h n).mul (k n)
lemma Ni.sum {ι : Type*} (s : Finset ι) {f : ι → Space → ℝ} (h : ∀ i, Ni (f i)) : Ni (fun x => ∑ i ∈ s, f i x) := by
  classical
  induction s using Finset.induction with
  --> ⊢ Ni fun x => ∑ i ∈ ∅, f i x
  | empty => simpa using Ni.const 0
  --> a : ι;  ha : a ∉ s;  ih : Ni fun x => ∑ i ∈ s, f i x  ⊢ Ni fun x => ∑ i ∈ insert a s, f i x
  | insert a s ha ih => simpa [ha] using (h a).add ih
lemma Ni.lip {f} (h : Ni f) : ∃ L, ∀ x y, |f x - f y| ≤ L * ‖x-y‖ := by
  choose C hC using fun k => (h.d k).b.2
  --> C : Fin 3 → ℝ;  hC : ∀ (k : Fin 3) (x : Space), |DD (e3 k) f x| ≤ C k
  refine ⟨∑ k, C k, fun x y => ?_⟩
  --> x y : Space  ⊢ |f x - f y| ≤ (∑ k, C k) * ‖x - y‖
  refine convex_univ.norm_image_sub_le_of_norm_fderiv_le (fun x _ => smd h.s x) (fun z _ => ?_) trivial trivial
  --> z : Space;  x✝ : z ∈ Set.univ  ⊢ ‖fderiv ℝ f z‖ ≤ ∑ k, C k
  refine ContinuousLinearMap.opNorm_le_bound _ (Finset.sum_nonneg fun k _ => (abs_nonneg _).trans (hC k 0)) fun v => ?_
  --> v : Space  ⊢ ‖(fderiv ℝ f z) v‖ ≤ (∑ k, C k) * ‖v‖
  rw [DD3, mul_comm, Finset.mul_sum]
  --> ⊢ ‖∑ k, v.ofLp k * DD (e3 k) f z‖ ≤ ∑ i, ‖v‖ * C i
  exact norm_sum_le_of_le _ fun k _ => norm_mul_le_of_le (co_le v k) (hC k z)
end
end F_A
section F_B
open MeasureTheory Filter Topology Function
noncomputable section
open Asymptotics
abbrev Par := ℝ × (Conf → ℝ) × Conf
def PF : Filter Par := comap Prod.fst (𝓝 0)
lemma PFt : Tendsto (fun a : Par => a.1) PF (𝓝 0) := tendsto_comap
lemma PFo : (fun a : Par => a.1) =o[PF] (fun _ => (1:ℝ)) := (isLittleO_one_iff ℝ).2 PFt
structure Ex (w f f0 f1 : Par → ℝ) : Prop where
  a : f0 =O[PF] w
  b : f1 =O[PF] w
  c : (fun a => f a - f0 a - a.1 * f1 a) =o[PF] fun a => a.1 * w a
section
variable {w v f f0 f1 g g0 g1 : Par → ℝ}
lemma Ex.add (h : Ex w f f0 f1) (k : Ex w g g0 g1) : Ex w (fun a => f a+g a) (fun a => f0 a+g0 a) (fun a => f1 a+g1 a) :=
  ⟨h.a.add k.a,h.b.add k.b,(h.c.add k.c).congr_left fun a => by ring⟩
lemma Ex.sm (h : Ex w f f0 f1) (c : ℝ) : Ex w (fun a => c*f a) (fun a => c*f0 a) (fun a => c*f1 a) :=
  ⟨h.a.const_mul_left c,h.b.const_mul_left c,(h.c.const_mul_left c).congr_left fun a => by ring⟩
lemma Ex.lin (h : f0 =O[PF] w) (k : f1 =O[PF] w) : Ex w (fun a => f0 a+a.1*f1 a) f0 f1 := ⟨h,k,by simp⟩
lemma Osum {ι : Type} [Fintype ι] {f : ι → Par → ℝ} (h : ∀ i, f i =O[PF] w) : (fun a => ∑ i, f i a) =O[PF] w :=
  (IsBigO.sum (s := .univ) fun i _ => h i).congr_left (by simp)
lemma Ex.sum {ι : Type} [Fintype ι] {f f0 f1 : ι → Par → ℝ} (h : ∀ i, Ex w (f i) (f0 i) (f1 i)) : Ex w (fun a => ∑ i, f i a) (fun a => ∑ i, f0 i a) (fun a => ∑ i, f1 i a) :=
  ⟨Osum fun i => (h i).a,Osum fun i => (h i).b,(IsLittleO.sum (s := .univ) fun i _ => (h i).c).congr_left (by simp [Finset.mul_sum])⟩
lemma Ex.cg (h : Ex w f f0 f1) (e : ∀ a, w a = v a ∧ f a = g a ∧ f0 a = g0 a ∧ f1 a = g1 a) : Ex v g g0 g1 := by
  simp only [forall_and, ← funext_iff] at e; obtain ⟨rfl,rfl,rfl,rfl⟩ := e; /-> ⊢ Ex w f f0 f1 -/ exact h
lemma Ex.o (h : Ex w f f0 f1) : (fun a => f a - f0 a) =o[PF] w :=
  (((h.c.isBigO.add ((isBigO_refl (fun a : Par => a.1) _).mul h.b))).trans_isLittleO (PFo.mul_isBigO (isBigO_refl w _))).congr (fun a => by ring) (by simp)
lemma Ex.mul (h : Ex w f f0 f1) (k : Ex v g g0 g1) : Ex (fun a => w a*v a) (fun a => f a*g a) (fun a => f0 a*g0 a) (fun a => f0 a*g1 a+f1 a*g0 a) := by
  refine ⟨h.a.mul k.a,(h.a.mul k.b).add (h.b.mul k.a),?_⟩
  --> ⊢ (fun a => f a * g a - f0 a * g0 a - a.1 * (f0 a * g1 a + f1 a * g0 a)) =o[PF] fun a => a.1 * (w a * v a)
  have a := (h.c.mul_isBigO (k.o.isBigO.add k.a)).congr_right (g₂ := fun a => a.1*(w a*v a)) fun a => by ring
  --> a : (fun x => (f x - f0 x - x.1 * f1 x) * (g x - g0 x + g0 x)) =o[PF] fun a => a.1 * (w a * v a)
  have b := (h.a.mul_isLittleO k.c).congr_right (g₂ := fun a => a.1*(w a*v a)) fun a => by ring
  --> b : (fun x => f0 x * (g x - g0 x - x.1 * g1 x)) =o[PF] fun a => a.1 * (w a * v a)
  have c := (isBigO_refl (fun a : Par => a.1) _).mul_isLittleO (h.b.mul_isLittleO k.o)
  --> c : (fun x => x.1 * (f1 x * (g x - g0 x))) =o[PF] fun x => x.1 * (w x * v x)
  exact ((a.add b).add c).congr_left fun a => by ring
lemma Ex.rep (h : Ex w f f0 f1) (k : (fun a => f1 a-g1 a) =O[PF] fun a => a.1*w a) : Ex w f f0 g1 := by
  have k := (k.trans_isLittleO (PFo.mul_isBigO (isBigO_refl w _))).congr_right fun a => one_mul _
  --> k : (fun a => f1 a - g1 a) =o[PF] w
  exact ⟨h.a,(h.b.sub k.isBigO).congr_left (by simp),(h.c.add ((isBigO_refl (fun a : Par => a.1) _).mul_isLittleO k)).congr_left fun a => by ring⟩
lemma Ex.comp {E : Type} [NormedAddCommGroup E] [NormedSpace ℝ E] {F : E → ℝ} (d : DifferentiableAt ℝ F 0) {G : E → ℝ} (e : ∀ v, HasDerivAt (fun t : ℝ => F (t • v)) (G v) 0) {B : Par → E} (b : B =O[PF] fun _ => (1:ℝ)) :
    Ex (fun _ => 1) (fun a => F (a.1 • B a)) (fun _ => F 0) (fun a => G (B a)) := by
  have g (v) : G v = fderiv ℝ F 0 v := (e v).unique (by simpa [HasLineDerivAt] using d.hasFDerivAt.hasLineDerivAt v)
  simp only [g]
  --> ⊢ Ex (fun x => 1) (fun a => F (a.1 • B a)) (fun x => F 0) fun a => (fderiv ℝ F 0) (B a)
  have o : (fun a : Par => a.1 • B a) =O[PF] fun a => a.1*1 := (isBigO_refl (fun a : Par => a.1) _).smul b
  refine ⟨isBigO_const_one _ _ _, ((fderiv ℝ F 0).isBigO_comp _ _).trans b, ?_⟩
  --> ⊢ (fun a => F (a.1 • B a) - F 0 - a.1 * (fderiv ℝ F 0) (B a)) =o[PF] fun a => a.1 * 1
  have := (hasFDerivAt_iff_isLittleO_nhds_zero.1 d.hasFDerivAt).comp_tendsto (o.trans_tendsto (by simpa using PFt))
  --> this : ((fun h => F (0 + h) - F 0 - (fderiv ℝ F 0) h) ∘ fun a => a.1 • B a) =o[PF] ((fun h => h) ∘ fun a => a.1 • B a)
  exact (this.trans_isBigO o).congr_left (by simp)
lemma BM.O {f : Conf → ℝ} (h : BM f) (y : Par → Conf) : (fun a => f (y a)) =O[PF] fun _ => (1:ℝ) := by
  obtain ⟨C,h⟩ := h.2; /-> C : ℝ;  h : ∀ (x : Fin 10 → Space), |f x| ≤ C -/ exact .of_bound C (.of_forall fun a => by simpa using h _)
lemma O1 (h : f =O[PF] fun _ => (1:ℝ)) (k : g =O[PF] w) : (fun a => f a*g a) =O[PF] w := by simpa using h.mul k
end
lemma nd_ge (ψ x) : ψ x^2 ≤ nd ψ x ∧ (∀ i k, DD (ee i k) ψ x^2 ≤ nd ψ x) ∧ ∀ a, ψ x^2/‖ell a x‖^2 ≤ nd ψ x := by
  have a : 0 ≤ ∑ i, kin ψ i x := by unfold kin; /-> ⊢ 0 ≤ ∑ i, ∑ k, DD (ee i k) ψ x ^ 2 -/ positivity
  have b : 0 ≤ ∑ a, ψ x^2/‖ell a x‖^2 := by positivity
  have c := sq_nonneg (ψ x)
  --> c : 0 ≤ ψ x ^ 2
  unfold nd
  --> ⊢ ψ x ^ 2 ≤ ∑ i, kin ψ i x + ∑ a, ψ x ^ 2 / ‖ell a x‖ ^ 2 + ψ x ^ 2 ∧ (∀ (i : Fin 10) (k : Fin 3), DD (ee i k) ψ x ^ 2 ≤ ∑ i, kin ψ i x + ∑ a, ψ x ^ 2 / ‖ell a x‖ ^ 2 + ψ x ^ 2) ∧ ∀ (a : Ix), ψ x ^ 2 / ‖ell a x‖ ^ 2 ≤ ∑ i, kin ψ i x + ∑ a, ψ x ^ 2 / ‖ell a x‖ ^ 2 + ψ x ^ 2
  refine ⟨by linarith, fun i k => ?_, fun i => ?_⟩
  --> i : Fin 10;  k : Fin 3
  --> ⊢ DD (ee i k) ψ x ^ 2 ≤ ∑ i, kin ψ i x + ∑ a, ψ x ^ 2 / ‖ell a x‖ ^ 2 + ψ x ^ 2
  · have := Finset.single_le_sum (fun i _ => kin0 ψ i x) (Finset.mem_univ i)
    --> this : kin ψ i x ≤ ∑ x_1, kin ψ x_1 x
    have : _ ≤ kin ψ i x := Finset.single_le_sum (fun k _ => sq_nonneg (DD (ee i k) ψ x)) (Finset.mem_univ k)
    --> this : DD (ee i k) ψ x ^ 2 ≤ kin ψ i x
    linarith
  --> i : Ix  ⊢ ψ x ^ 2 / ‖ell i x‖ ^ 2 ≤ ∑ i, kin ψ i x + ∑ a, ψ x ^ 2 / ‖ell a x‖ ^ 2 + ψ x ^ 2
  · have := Finset.single_le_sum (f := fun a => ψ x^2/‖ell a x‖^2) (fun i _ => by positivity) (Finset.mem_univ i)
    --> this : ψ x ^ 2 / ‖ell i x‖ ^ 2 ≤ ∑ x_1, ψ x ^ 2 / ‖ell x_1 x‖ ^ 2
    linarith
lemma nd0 (ψ x) : 0 ≤ nd ψ x := (sq_nonneg _).trans (nd_ge ψ x).1
lemma nds (ψ x) : √(nd ψ x)*√(nd ψ x) = nd ψ x := Real.mul_self_sqrt (nd0 _ _)
lemma Ole {f g : Par → ℝ} (h : ∀ a, |f a| ≤ g a) : f =O[PF] g := .of_norm_le h
section
variable (y : Par → Conf)
lemma Ou : (fun a => a.2.1 (y a)) =O[PF] fun a => √(nd a.2.1 (y a)) := Ole fun a => Real.abs_le_sqrt (nd_ge _ _).1
lemma Op (i k) : (fun a => DD (ee i k) a.2.1 (y a)) =O[PF] fun a => √(nd a.2.1 (y a)) := Ole fun a => Real.abs_le_sqrt ((nd_ge _ _).2.1 i k)
lemma Ou0 : (fun a => a.2.1 (y a)^2) =O[PF] fun a => nd a.2.1 (y a) := Ole fun a => by rw [abs_of_nonneg (by positivity)]; /-> ⊢ a.2.1 (y a) ^ 2 ≤ nd a.2.1 (y a) -/ exact (nd_ge _ _).1
lemma Ou2 (b) : (fun a => a.2.1 (y a)^2/‖ell b (y a)‖^2) =O[PF] fun a => nd a.2.1 (y a) := Ole fun a => by rw [abs_of_nonneg (by positivity)]; /-> ⊢ a.2.1 (y a) ^ 2 / ‖ell b (y a)‖ ^ 2 ≤ nd a.2.1 (y a) -/ exact (nd_ge _ _).2.2 b
lemma Ou1 (b) : (fun a => a.2.1 (y a)^2/‖ell b (y a)‖) =O[PF] fun a => nd a.2.1 (y a) := by
  refine (Ole fun a => ?_).trans ((Ou0 y).add (Ou2 y b))
  --> a : Par  ⊢ |a.2.1 (y a) ^ 2 / ‖ell b (y a)‖| ≤ a.2.1 (y a) ^ 2 + a.2.1 (y a) ^ 2 / ‖ell b (y a)‖ ^ 2
  rw [abs_of_nonneg (by positivity)]; /-> ⊢ a.2.1 (y a) ^ 2 / ‖ell b (y a)‖ ≤ a.2.1 (y a) ^ 2 + a.2.1 (y a) ^ 2 / ‖ell b (y a)‖ ^ 2 -/ simpa using inv_est _ _ one_pos
end
lemma Ex.fin {y : Par → Conf} {f : Par → ℝ} (h : f =o[PF] fun a => a.1*nd a.2.1 (y a)) {γ : ℝ} (p : 0 < γ) : ∀ᶠ t in 𝓝 (0:ℝ), ∀ ψ x, f (t,ψ,x) ≤ γ*|t| *nd ψ (y (t,ψ,x)) := by
  filter_upwards [eventually_comap.1 (h.def p)] with t h ψ x
  --> t : ℝ;  h : ∀ (a : Par), a.1 = t → ‖f a‖ ≤ γ * ‖a.1 * nd a.2.1 (y a)‖;  ψ : (Fin 10 → Space) → ℝ
  --> x : Fin 10 → Space
  have := h (t,ψ,x) rfl
  --> this : ‖f (t, ψ, x)‖ ≤ γ * ‖(t, ψ, x).1 * nd (t, ψ, x).2.1 (y (t, ψ, x))‖
  simp only [Real.norm_eq_abs, abs_mul, abs_of_nonneg (nd0 _ _)] at this
  --> this : |f (t, ψ, x)| ≤ γ * (|t| * nd ψ (y (t, ψ, x)))
  linarith [le_abs_self (f (t,ψ,x))]
lemma multi {m} (h : Ni m) {η : ℝ} (p : 0 < η) : ∀ᶠ ψ in NM, ∃ c ≤ η, HI volume (fun x => (∑ i, m (x i))*en E0 ψ x - 1/4*∑ i, ∑ k, DD (e3 k) (DD (e3 k) m) (x i)*ψ x^2) c := by
  let M (x : Conf) := ∑ i, m (x i)
  have Mb : BM M := BM.sum _ h.i
  have Ms : Sm M := ContDiff.sum fun i _ => smi h.s i
  let K (ψ : Conf → ℝ) (x : Conf) := 2*(M x*en E0 ψ x) + ∑ i, ∑ k, DD (e3 k) m (x i)*(ψ x*DD (ee i k) ψ x)
  have Ki {ψ} (t : TF ψ) : Integrable (K ψ) := ((Mb.imul (t.he _).1).const_mul 2).add (integrable_finset_sum _ fun i _ => integrable_finset_sum _ fun k _ => ((h.d k).i i).imul (by tfint t))
  have := stat (fun ψ => ∫ x, K ψ x) ?_ p
  --> this : ∀ᶠ (ψ : (Fin 10 → Space) → ℝ) in NM, ∫ (x : Fin 10 → Space), K ψ x ≤ η
  · filter_upwards [this,NMs] with ψ a s
    --> ψ : (Fin 10 → Space) → ℝ;  a : ∫ (x : Fin 10 → Space), K ψ x ≤ η;  s : Mol.IsState ψ
    refine ⟨_, ?_, (((Ki (stf s)).hi.mul (1/2)).sub ((HI.usum fun i => HI.usum fun k => (stf s).ibp (smi (h.d k).s i) (ee i k)).mul (1/4))).cg (fun x => ?_) rfl⟩
    --> ⊢ (1 / 2 * ∫ (x : Fin 10 → Space), K ψ x) - 1 / 4 * ∑ i, ∑ i, 0 ≤ η
    · simp; /-> ⊢ 2⁻¹ * ∫ (x : Fin 10 → Space), K ψ x ≤ η -/ linarith
    --> x : Fin 10 → Space
    --> ⊢ 1 / 2 * K ψ x - 1 / 4 * ∑ i, ∑ i_1, (DD (ee i i_1) (fun x => DD (e3 i_1) m (x i)) x * ψ x ^ 2 + 2 * DD (e3 i_1) m (x i) * ψ x * DD (ee i i_1) ψ x) = …
    · simp only [K,M,DDi (h.d _).s,if_true,Finset.sum_add_distrib,mul_assoc,← Finset.mul_sum]; /-> ⊢ 1 / 2 * (2 * ((∑ i, m (x i)) * en E0 ψ x) + ∑ i, ∑ k, DD (e3 k) m (x i) * (ψ x * DD (ee i k) ψ x)) - 1 / 4 * (∑ x_1, ∑ x_2, DD (e3 x_2) (DD (e3 x_2) m) (x x_1) * ψ x ^ 2 + 2 * ∑ i, ∑ i_1, DD (e3 i_1) m (x i) * (ψ x * DD (ee i i_1) ψ x)) = (∑ i, m (x i)) * en E0 ψ x - 1 / 4 * ∑ x_1, ∑ x_2, DD (e3 x_2) (DD (e3 x_2) m) (x x_1) * ψ x ^ 2 -/ ring
  --> ⊢ ∀ γ > 0, ∀ᶠ (t : ℝ) in 𝓝 0, ∀ (ψ : (Fin 10 → Space) → ℝ), Mol.IsState ψ → 0 ≤ ((∫ (x : Fin 10 → Space), en E0 ψ x) + t * ∫ (x : Fin 10 → Space), K ψ x) + γ * |t| * ∫ (x : Fin 10 → Space), nd ψ x
  intro γ g
  --> γ : ℝ;  g : γ > 0
  let y (a : Par) := a.2.2
  have eO : (fun a : Par => en E0 a.2.1 (y a)) =O[PF] fun a => nd a.2.1 (y a) :=
    (((Osum fun i => Osum fun k => ((Op y i k).pow 2).congr_right fun a => Real.sq_sqrt (nd0 _ _)).const_mul_left _).add (Osum fun b => (Ou1 y b).const_mul_left _)).add ((Ou0 y).const_mul_left _)
  have d (i k) := ((h.d k).i i).O y
  --> d : ∀ (i : Fin 10) (k : Fin 3), (fun a => DD (e3 k) m (y a i)) =O[PF] fun x => 1
  have := PFo.mul_isBigO (((O1 (Mb.O y) (O1 (Mb.O y) eO)).add (O1 (Mb.O y) (Osum fun i => Osum fun k => O1 (d i k) (((Ou y).mul (Op y i k)).congr_right fun a => nds _ _)))).add ((Osum fun i => Osum fun k => O1 (d i k) (O1 (d i k) (Ou0 y))).const_mul_left (1/2)))
  --> this : (fun x => x.1 * (M (y x) * (M (y x) * en E0 x.2.1 (y x)) + M (y x) * ∑ i, ∑ i_1, DD (e3 i_1) m (y x i) * (x.2.1 (y x) * DD (ee i i_1) x.2.1 (y x)) + 1 / 2 * ∑ i, ∑ i_1, DD (e3 i_1) m (y x i) * (DD (e3 i_1) m (y x i) * x.2.1 (y x) ^ 2))) =o[PF] fun x => 1 * nd x.2.1 (y x)
  simp only [one_mul] at this
  --> this : … =o[PF] fun x => nd x.2.1 (y x)
  filter_upwards [Ex.fin ((isBigO_refl (fun a : Par => a.1) _).mul_isLittleO this) g] with t H ψ s
  --> t : ℝ
  --> H : ∀ (ψ : (Fin 10 → Space) → ℝ) (x : Fin 10 → Space), t * (t * (M (y (t, ψ, x)) * (M (y (t, ψ, x)) * en E0 ψ (y (t, ψ, x))) + M (y (t, ψ, x)) * ∑ i, ∑ i_1, DD (e3 i_1) m (y (t, ψ, x) i) * (ψ (y (t, ψ, x)) * DD (ee i i_1) ψ (y (t, ψ, x))) + 1 / 2 * ∑ i, ∑ i_1, DD (e3 i_1) m (y (t, ψ, x) i) * (DD (e3 i_1) m (y (t, ψ, x) i) * ψ (y (t, ψ, x)) ^ 2))) ≤ γ * |t| * nd ψ (y (t, ψ, x))
  --> ψ : (Fin 10 → Space) → ℝ;  s : Mol.IsState ψ
  have T := stf s
  --> T : TF ψ
  have S : Sm fun x => 1+t*M x := contDiff_const.add (contDiff_const.mul Ms)
  refine (varp (T.mul S) fun i j a b x => ?_).trans (((T.mul S).he E0).1.hi.le (((T.he E0).1.hi.add ((Ki T).hi.mul t)).add (T.hn.1.hi.mul _)) fun x => ?_)
  --> i j : Fin 10;  a : i ≠ j;  b : ↑i < 5 ↔ ↑j < 5;  x : Fin 10 → Space
  --> ⊢ (1 + t * M (x ∘ ⇑(Equiv.swap i j))) * ψ (x ∘ ⇑(Equiv.swap i j)) = -((1 + t * M x) * ψ x)
  · have : M (x ∘ Equiv.swap i j) = M x := Equiv.sum_comp _ fun i => m (x i)
    simp only [this, s.2.2.1 i j a b x]; /-> ⊢ (1 + t * M x) * -ψ x = -((1 + t * M x) * ψ x) -/ ring
  --> x : Fin 10 → Space
  --> ⊢ en E0 (fun x => (1 + t * M x) * ψ x) x ≤ en E0 ψ x + t * K ψ x + γ * |t| * nd ψ x
  have e (i k) : DD (ee i k) (fun x => (1+t*M x)*ψ x) x^2 = (1+t*M x)^2*DD (ee i k) ψ x^2 + (2*t*(1+t*M x))*(DD (e3 k) m (x i)*(ψ x*DD (ee i k) ψ x)) + t^2*(DD (e3 k) m (x i)*(DD (e3 k) m (x i)*ψ x^2)) := by
    rw [DD_mul S T.s, DD_add contDiff_const (contDiff_const.mul Ms), DD_mul contDiff_const Ms]
    --> ⊢ (fun x => (fun x => DD (ee i k) (fun x => 1) x + (fun x => DD (ee i k) (fun x => t) x * M x + t * DD (ee i k) M x) x) x * ψ x + (1 + t * M x) * DD (ee i k) ψ x) x ^ 2 = …
    simp [DD_const,M,DD_sum _ (smi h.s),DDi h.s]; /-> ⊢ (t * DD (e3 k) m (x i) * ψ x + (1 + t * ∑ i, m (x i)) * DD (ee i k) ψ x) ^ 2 = (1 + t * ∑ i, m (x i)) ^ 2 * DD (ee i k) ψ x ^ 2 + 2 * t * (1 + t * ∑ i, m (x i)) * … + … -/ ring
  have := H ψ x
  --> this : t * (t * (M (y (t, ψ, x)) * (M (y (t, ψ, x)) * en E0 ψ (y (t, ψ, x))) + M (y (t, ψ, x)) * ∑ i, ∑ i_1, DD (e3 i_1) m (y (t, ψ, x) i) * (ψ (y (t, ψ, x)) * DD (ee i i_1) ψ (y (t, ψ, x))) + 1 / 2 * ∑ i, ∑ i_1, DD (e3 i_1) m (y (t, ψ, x) i) * (DD (e3 i_1) m (y (t, ψ, x) i) * ψ (y (t, ψ, x)) ^ 2))) ≤ γ * |t| * nd ψ (y (t, ψ, x))
  simp only [y,K,en_eq,kin,e,Finset.sum_add_distrib,← Finset.mul_sum] at this ⊢
  --> this : t * (t * (M x * (M x * (1 / 2 * ∑ i, ∑ k, DD (ee i k) ψ x ^ 2 + (coulomb nuclei x - E0) * ψ x ^ 2)) + M x * ∑ x_1, ∑ x_2, DD (e3 x_2) m (x x_1) * (ψ x * DD (ee x_1 x_2) ψ x) + 1 / 2 * ∑ x_1, ∑ x_2, DD (e3 x_2) m (x x_1) * (DD (e3 x_2) m (x x_1) * ψ x ^ 2))) ≤ γ * |t| * nd ψ x
  --> ⊢ (long)
  linarith
lemma ex_inv {l Z Z' : Par → Space} {u w : Par → ℝ} (h1 : (fun a => u a/‖l a‖) =O[PF] w) (h2 : (fun a => u a/‖l a‖^2) =O[PF] w)
    (hz : Z =O[PF] l) (hd : (fun a => Z a-Z' a) =O[PF] fun a => a.1) :
    Ex w (fun a => u a/‖l a-a.1 • Z a‖) (fun a => u a/‖l a‖) (fun a => inner ℝ (l a) (Z' a)/‖l a‖*(u a/‖l a‖^2)) := by
  have i (V : Par → Space) : (fun a => inner ℝ (l a) (V a)/‖l a‖) =O[PF] fun a => ‖V a‖ := Ole fun a => by
    --> V : Par → Space;  a : Par  ⊢ |inner ℝ (l a) (V a) / ‖l a‖| ≤ ‖V a‖
    rw [abs_div,abs_norm]; /-> ⊢ |inner ℝ (l a) (V a)| / ‖l a‖ ≤ ‖V a‖ -/ exact div_le_of_le_mul₀ (norm_nonneg _) (norm_nonneg _) (by rw [mul_comm]; /-> ⊢ |inner ℝ (l a) (V a)| ≤ ‖l a‖ * ‖V a‖ -/ exact abs_real_inner_le_norm _ _)
  have q : (fun a => ‖Z a‖*‖l a‖⁻¹) =O[PF] fun _ => (1:ℝ) := (hz.norm_norm.mul (isBigO_refl (fun a => ‖l a‖⁻¹) _)).trans (Ole fun a => by rw [abs_of_nonneg (by positivity)]; /-> a : Par  ⊢ ‖l a‖ * ‖l a‖⁻¹ ≤ 1 -/ exact mul_inv_le_one)
  --> q : (fun a => ‖Z a‖ * ‖l a‖⁻¹) =O[PF] fun x => 1
  have b := ((((i Z).mul (isBigO_refl (fun a => ‖l a‖⁻¹) _)).trans q).const_mul_left (-2)).add (O1 PFo.isBigO (O1 q q))
  --> b : (fun x => -2 * (inner ℝ (l x) (Z x) / ‖l x‖ * ‖l x‖⁻¹) + x.1 * (‖Z x‖ * ‖l x‖⁻¹ * (‖Z x‖ * ‖l x‖⁻¹))) =O[PF] fun x => 1
  have d (v : ℝ) : HasDerivAt (fun t : ℝ => (√(1+t • v))⁻¹) (-v/2) 0 :=
    (((((hasDerivAt_id' (0:ℝ)).mul_const v).const_add 1).sqrt (by simp)).inv (by simp)).congr_deriv (by simp; /-> v : ℝ  ⊢ -(v / 2) = -v / 2 -/ ring)
  have E := (Ex.lin h1 (isBigO_zero _ _)).mul (Ex.comp (F := fun s : ℝ => (√(1+s))⁻¹) (by simpa using (d 1).differentiableAt) d b)
  --> E : Ex (fun a => w a * 1) (fun a => (u a / ‖l a‖ + a.1 * 0) * (√(1 + a.1 • (-2 * (inner ℝ (l a) (Z a) / ‖l a‖ * ‖l a‖⁻¹) + a.1 * (‖Z a‖ * ‖l a‖⁻¹ * (‖Z a‖ * ‖l a‖⁻¹)))))⁻¹) (fun a => u a / ‖l a‖ * (√(1 + 0))⁻¹) fun a => u a / ‖l a‖ * (-(-2 * (inner ℝ (l a) (Z a) / ‖l a‖ * ‖l a‖⁻¹) + a.1 * (‖Z a‖ * ‖l a‖⁻¹ * (‖Z a‖ * ‖l a‖⁻¹))) / 2) + 0 * (√(1 + 0))⁻¹
  simp only [mul_one,mul_zero,add_zero,zero_mul,Real.sqrt_one,inv_one,smul_eq_mul] at E
  --> E : Ex (fun a => w a) (fun a => u a / ‖l a‖ * (√(1 + a.1 * …))⁻¹) (fun a => u a / ‖l a‖) fun a => …
  have E := E.rep (g1 := fun a => inner ℝ (l a) (Z' a)/‖l a‖*(u a/‖l a‖^2)) (((((i _).trans hd.norm_left).mul h2).sub ((isBigO_refl (fun a : Par => a.1) _).mul ((O1 (O1 q q) h1).const_mul_left (1/2)))).congr_left fun a => by rw [inner_sub_right]; /-> a : Par  ⊢ (inner ℝ (l a) (Z a) - inner ℝ (l a) (Z' a)) / ‖l a‖ * (u a / ‖l a‖ ^ 2) - a.1 * (1 / 2 * (‖Z a‖ * ‖l a‖⁻¹ * (‖Z a‖ * ‖l a‖⁻¹) * (u a / ‖l a‖))) = u a / ‖l a‖ * (-(-2 * (inner ℝ (l a) (Z a) / ‖l a‖ * ‖l a‖⁻¹) + a.1 * (‖Z a‖ * ‖l a‖⁻¹ * (‖Z a‖ * ‖l a‖⁻¹))) / 2) - … -/ ring)
  --> E : Ex (fun a => w a) … (fun a => u a / ‖l a‖) fun a => inner ℝ (l a) (Z' a) / ‖l a‖ * (u a / ‖l a‖ ^ 2)
  refine ⟨E.a,E.b,E.c.congr' ?_ .rfl⟩
  --> ⊢ (fun a => u a / ‖l a‖ * (√(1 + a.1 * (-2 * (inner ℝ (l a) (Z a) / ‖l a‖ * ‖l a‖⁻¹) + a.1 * (‖Z a‖ * ‖l a‖⁻¹ * (‖Z a‖ * ‖l a‖⁻¹)))))⁻¹ - u a / ‖l a‖ - a.1 * (inner ℝ (l a) (Z' a) / ‖l a‖ * (u a / ‖l a‖ ^ 2))) =ᶠ[PF] fun a => u a / ‖l a - a.1 • Z a‖ - u a / ‖l a‖ - a.1 * (inner ℝ (l a) (Z' a) / ‖l a‖ * (u a / ‖l a‖ ^ 2))
  filter_upwards [hz.eq_zero_imp] with a z
  --> a : Par;  z : l a = 0 → Z a = 0
  --> ⊢ u a / ‖l a‖ * (√(1 + a.1 * (-2 * (inner ℝ (l a) (Z a) / ‖l a‖ * ‖l a‖⁻¹) + a.1 * (‖Z a‖ * ‖l a‖⁻¹ * (‖Z a‖ * ‖l a‖⁻¹)))))⁻¹ - u a / ‖l a‖ - a.1 * (inner ℝ (l a) (Z' a) / ‖l a‖ * (u a / ‖l a‖ ^ 2)) = u a / ‖l a - a.1 • Z a‖ - u a / ‖l a‖ - a.1 * (inner ℝ (l a) (Z' a) / ‖l a‖ * (u a / ‖l a‖ ^ 2))
  congr 2
  --> ⊢ … = u a / ‖l a - a.1 • Z a‖
  by_cases e : l a = 0
  --> e : l a = 0
  · simp [e,z e]
  --> e : ¬l a = 0
  have : 0 < ‖l a‖ := norm_pos_iff.2 e
  rw [show 1+a.1*(-2*(inner ℝ (l a) (Z a)/‖l a‖*‖l a‖⁻¹)+a.1*(‖Z a‖*‖l a‖⁻¹*(‖Z a‖*‖l a‖⁻¹))) = (‖l a-a.1 • Z a‖/‖l a‖)^2 by
    rw [div_pow,norm_sub_sq_real,inner_smul_right,norm_smul,mul_pow,Real.norm_eq_abs,sq_abs]; field_simp; ring, Real.sqrt_sq (by positivity)]
  --> ⊢ u a / ‖l a‖ * (‖l a - a.1 • Z a‖ / ‖l a‖)⁻¹ = u a / ‖l a - a.1 • Z a‖
  field_simp
structure VF (X : Space → Space) : Prop where
  n : ∀ k, Ni fun x => X x k
  a : X RA = 0
  b : X RB = 0
def dX (X : Space → Space) (k l : Fin 3) : Space → ℝ := DD (e3 k) fun x => X x l
section
variable {X : Space → Space} (h : VF X)
include h
lemma VF.s : Sm X := contDiff_euclidean.2 fun k => (h.n k).s
lemma VF.bd : ∃ C, ∀ x, ‖X x‖ ≤ C := by
  choose C c using fun k => (h.n k).b.2
  --> C : Fin 3 → ℝ;  c : ∀ (k : Fin 3) (x : Space), |(fun x => (X x).ofLp k) x| ≤ C k
  exact ⟨∑ k, C k, fun x => (n_le _).trans (Finset.sum_le_sum fun k _ => c k x)⟩
lemma VF.lip : ∃ L, 0 ≤ L ∧ ∀ x y, ‖X x-X y‖ ≤ L*‖x-y‖ := by
  choose C c using fun k => (h.n k).lip
  --> C : Fin 3 → ℝ;  c : ∀ (k : Fin 3) (x y : Space), |(X x).ofLp k - (X y).ofLp k| ≤ C k * ‖x - y‖
  refine ⟨∑ k, |C k|, by positivity, fun x y => (n_le _).trans ?_⟩
  --> x y : Space  ⊢ ∑ k, |(X x - X y).ofLp k| ≤ (∑ k, |C k|) * ‖x - y‖
  rw [Finset.sum_mul]; /-> ⊢ ∑ k, |(X x - X y).ofLp k| ≤ ∑ i, |C i| * ‖x - y‖ -/ exact Finset.sum_le_sum fun k _ => (c k x y).trans (by gcongr; /-> k : Fin 3;  x✝ : k ∈ Finset.univ  ⊢ C k ≤ |C k| -/ exact le_abs_self _)
end
def flow (X : Space → Space) (t : ℝ) (x : Conf) : Conf := x + t • fun i => X (x i)
def vir (X : Space → Space) (ψ : Conf → ℝ) (x : Conf) : ℝ :=
  (∑ i, ∑ k, DD (ee i k) ψ x*∑ l, dX X k l (x i)*DD (ee i l) ψ x) + ∑ a, chg a*(inner ℝ (ell a x) (X (x a.1)-X (oth a x))/‖ell a x‖*(ψ x^2/‖ell a x‖^2))
def dv (X : Space → Space) (x : Conf) : ℝ := ∑ i, ∑ k, dX X k k (x i)
abbrev I30 := Σ _ : Fin 10, Fin 3
def jm (X : Space → Space) (x : Conf) : I30 → I30 → ℝ := fun a b => if a.1 = b.1 then dX X b.2 a.2 (x a.1) else 0
def det1 (B : I30 → I30 → ℝ) : ℝ := (1+Matrix.of B).det
lemma det_diff {ι : Type} [Fintype ι] [DecidableEq ι] : Differentiable ℝ fun B : ι → ι → ℝ => (1+Matrix.of B).det := by
  simp only [Matrix.det_apply',Matrix.add_apply,Matrix.of_apply]
  --> ⊢ Differentiable ℝ fun B => ∑ σ, ↑↑(Equiv.Perm.sign σ) * ∏ i, (1 (σ i) i + B (σ i) i)
  apply ContDiff.differentiable (n := 1) _ (by simp)
  --> ⊢ ContDiff ℝ 1 fun B => ∑ σ, ↑↑(Equiv.Perm.sign σ) * ∏ i, (1 (σ i) i + B (σ i) i)
  refine ContDiff.sum fun _ _ => contDiff_const.mul (contDiff_prod fun _ _ => by fun_prop)
lemma det_der {ι : Type} [Fintype ι] [DecidableEq ι] (B : Matrix ι ι ℝ) : HasDerivAt (fun t : ℝ => (1+t • B).det) B.trace 0 := by
  rw [funext fun t => Matrix.det_one_add_smul t B]
  --> ⊢ HasDerivAt (fun t => 1 + B.trace * t + Polynomial.eval t (1 + Polynomial.X • B.map ⇑Polynomial.C).det.divX.divX * t ^ 2) B.trace 0
  exact ((((hasDerivAt_id' (0:ℝ)).const_mul _).const_add 1).add ((Polynomial.hasDerivAt _ _).mul (hasDerivAt_pow 2 (0:ℝ)))).congr_deriv (by simp)
def ent (X : Space → Space) (t : ℝ) (ψ : Conf → ℝ) (x : Conf) : ℝ :=
  1/2*(∑ i, ∑ k, (DD (ee i k) ψ (flow X t x)+t*∑ l, dX X k l (x i)*DD (ee i l) ψ (flow X t x))^2) + ∑ a, chg a*(ψ (flow X t x)^2/‖ell a x‖) + (-E0)*ψ (flow X t x)^2
lemma VF.dvb {X} (h : VF X) : BM (dv X) := BM.sum _ fun i => BM.sum _ fun k => ((h.n k).d k).i i
lemma def_pt {X} (h : VF X) {γ : ℝ} (p : 0 < γ) : ∀ᶠ t in 𝓝 (0:ℝ), ∀ ψ x, ent X t ψ x ≤ |det1 (t • jm X x)| * (fun y => en E0 ψ y+t*(vir X ψ y-dv X y*en E0 ψ y)+γ*|t| *nd ψ y) (flow X t x) := by
  let y (a : Par) := flow X a.1 a.2.2
  obtain ⟨C,hC⟩ := h.bd; obtain ⟨L,L0,hL⟩ := h.lip
  --> C : ℝ;  hC : ∀ (x : Space), ‖X x‖ ≤ C;  L : ℝ;  L0 : 0 ≤ L
  --> hL : ∀ (x y : Space), ‖X x - X y‖ ≤ L * ‖x - y‖
  have sh (z : Par → Space) : (fun a => z a-(z a+a.1 • X (z a))) =O[PF] fun a => a.1 := .of_bound C (.of_forall fun a => by
    --> z : Par → Space;  a : Par  ⊢ ‖z a - (z a + a.1 • X (z a))‖ ≤ C * ‖a.1‖
    simp [norm_smul]; rw [mul_comm]; gcongr; /-> ⊢ ‖X (z a)‖ ≤ C -/ exact hC _)
  have lx (z z' : Par → Space) : (fun a => X (z a)-X (z' a)) =O[PF] fun a => z a-z' a := .of_bound L (.of_forall fun a => hL _ _)
  have ld (i k l) : (fun a : Par => dX X k l (a.2.2 i)-dX X k l (y a i)) =O[PF] fun a => a.1 := by
    obtain ⟨L,hL⟩ := ((h.n l).d k).lip
    --> L0 : 0 ≤ L✝;  hL✝ : ∀ (x y : Space), ‖X x - X y‖ ≤ L✝ * ‖x - y‖
    --> hL : ∀ (x y : Space), |DD (e3 k) (fun x => (X x).ofLp l) x - DD (e3 k) (fun x => (X x).ofLp l) y| ≤ L * ‖x - y‖
    exact (IsBigO.of_bound L (.of_forall fun a => hL _ _)).trans (sh fun a => a.2.2 i)
  have bd (i k l) : (fun a : Par => dX X k l (a.2.2 i)) =O[PF] fun _ => (1:ℝ) := (((h.n l).d k).i i).O fun a => a.2.2
  --> bd : ∀ (i : Fin 10) (k l : Fin 3), (fun a => dX X k l (a.2.2 i)) =O[PF] fun x => 1
  have e1 (i k) := (Ex.lin (Op y i k) (Osum fun l => O1 (bd i k l) (Op y i l))).rep (g1 := fun a => ∑ l, dX X k l (y a i)*DD (ee i l) a.2.1 (y a))
    ((Osum fun l => (ld i k l).mul (Op y i l)).congr_left (by simp [sub_mul]))
  --> e1 : ∀ (i : Fin 10) (k : Fin 3), Ex (fun a => √(nd a.2.1 (y a))) (fun a => DD (ee i k) a.2.1 (y a) + a.1 * ∑ i_1, dX X k i_1 (a.2.2 i) * DD (ee i i_1) a.2.1 (y a)) (fun a => DD (ee i k) a.2.1 (y a)) fun a => ∑ l, dX X k l (y a i) * DD (ee i l) a.2.1 (y a)
  have ot (b a) : oth b (y a) = oth b a.2.2+a.1 • X (oth b a.2.2) := by
    rcases oth_cases b with ⟨j,e,k⟩|⟨R,rfl|rfl,k⟩ <;> simp [k,y,flow,h.a,h.b]
  have el (b a) : ell b (y a) = ell b a.2.2+a.1 • (X (a.2.2 b.1)-X (oth b a.2.2)) := by
    simp only [ell,ot]; simp only [y,flow,Pi.add_apply,Pi.smul_apply]; /-> ⊢ a.2.2 b.1 + a.1 • X (a.2.2 b.1) - (oth b a.2.2 + a.1 • X (oth b a.2.2)) = a.2.2 b.1 - oth b a.2.2 + … -/ module
  have e2 (b : Ix) := ex_inv (Z := fun a => X (a.2.2 b.1)-X (oth b a.2.2)) (Z' := fun a => X (y a b.1)-X (oth b (y a))) (Ou1 y b) (Ou2 y b) (by
    --> b : Ix  ⊢ (fun a => X (a.2.2 b.1) - X (oth b a.2.2)) =O[PF] fun a => ell b (y a)
    have z := lx (fun a => a.2.2 b.1) fun a => oth b a.2.2
    --> z : (fun a => X (a.2.2 b.1) - X (oth b a.2.2)) =O[PF] fun a => a.2.2 b.1 - oth b a.2.2
    simp only [el]; refine z.trans (IsLittleO.right_isBigO_add' ?_)
    --> ⊢ (fun a => a.1 • (X (a.2.2 b.1) - X (oth b a.2.2))) =o[PF] fun a => a.2.2 b.1 - oth b a.2.2
    simpa only [one_smul] using PFo.smul_isBigO z) (by
    --> b : Ix
    --> ⊢ (fun a => X (a.2.2 b.1) - X (oth b a.2.2) - (X (y a b.1) - X (oth b (y a)))) =O[PF] fun a => a.1
    refine (((lx _ _).trans (sh fun a => a.2.2 b.1)).sub ((lx _ _).trans (sh fun a => oth b a.2.2))).congr_left fun a => ?_
    --> a : Par
    --> ⊢ X (a.2.2 b.1) - X (a.2.2 b.1 + a.1 • X (a.2.2 b.1)) - (X (oth b a.2.2) - X (oth b a.2.2 + a.1 • X (oth b a.2.2))) = …
    simp only [ot]; simp only [y,flow,Pi.add_apply,Pi.smul_apply]; /-> ⊢ … = X (a.2.2 b.1) - X (oth b a.2.2) - (X (a.2.2 b.1 + a.1 • X (a.2.2 b.1)) - X (oth b a.2.2 + a.1 • X (oth b a.2.2))) -/ abel)
  --> e2 : ∀ (b : Ix), Ex (fun a => nd a.2.1 (y a)) (fun a => a.2.1 (y a) ^ 2 / ‖ell b (y a) - a.1 • (X (a.2.2 b.1) - X (oth b a.2.2))‖) (fun a => a.2.1 (y a) ^ 2 / ‖ell b (y a)‖) fun a => inner ℝ (ell b (y a)) (X (y a b.1) - X (oth b (y a))) / ‖ell b (y a)‖ * (a.2.1 (y a) ^ 2 / ‖ell b (y a)‖ ^ 2)
  have e1' (i k) := (e1 i k).mul (e1 i k)
  simp only [nds] at e1'
  have E : Ex (fun a => nd a.2.1 (y a)) (fun a => ent X a.1 a.2.1 a.2.2) (fun a => en E0 a.2.1 (y a)) (fun a => vir X a.2.1 (y a)) := by
    refine ((((Ex.sum fun i => Ex.sum (e1' i)).sm (1/2)).add (Ex.sum fun b => (e2 b).sm (chg b))).add ((Ex.lin (Ou0 y) (isBigO_zero _ _)).sm (-E0))).cg fun a => ⟨rfl,?_,?_,?_⟩
    --> a : Par
    --> ⊢ 1 / 2 * ∑ i, ∑ i_1, (DD (ee i i_1) a.2.1 (y a) + a.1 * ∑ i_2, dX X i_1 i_2 (a.2.2 i) * DD (ee i i_2) a.2.1 (y a)) * (DD (ee i i_1) a.2.1 (y a) + a.1 * ∑ i_2, dX X i_1 i_2 (a.2.2 i) * DD (ee i i_2) a.2.1 (y a)) + ∑ i, chg i * (a.2.1 (y a) ^ 2 / ‖ell i (y a) - a.1 • (X (a.2.2 i.1) - X (oth i a.2.2))‖) + -E0 * (a.2.1 (y a) ^ 2 + a.1 * 0) = ent X a.1 a.2.1 a.2.2
    · simp only [el,add_sub_cancel_right,mul_zero,add_zero,← pow_two]; /-> ⊢ 1 / 2 * ∑ x, ∑ x_1, (DD (ee x x_1) a.2.1 (y a) + a.1 * ∑ i, dX X x_1 i (a.2.2 x) * DD (ee x i) a.2.1 (y a)) ^ 2 + ∑ x, chg x * (a.2.1 (y a) ^ 2 / ‖ell x a.2.2‖) + -E0 * a.2.1 (y a) ^ 2 = ent X a.1 a.2.1 a.2.2 -/ rfl
    --> a : Par
    --> ⊢ 1 / 2 * ∑ i, ∑ i_1, DD (ee i i_1) a.2.1 (y a) * DD (ee i i_1) a.2.1 (y a) + ∑ i, chg i * (a.2.1 (y a) ^ 2 / ‖ell i (y a)‖) + -E0 * a.2.1 (y a) ^ 2 = en E0 a.2.1 (y a)
    · simp only [← pow_two]; /-> ⊢ 1 / 2 * ∑ x, ∑ x_1, DD (ee x x_1) a.2.1 (y a) ^ 2 + … + -E0 * a.2.1 (y a) ^ 2 = en E0 a.2.1 (y a) -/ rfl
    --> a : Par
    --> ⊢ 1 / 2 * ∑ i, ∑ i_1, (DD (ee i i_1) a.2.1 (y a) * ∑ l, dX X i_1 l (y a i) * DD (ee i l) a.2.1 (y a) + (∑ l, dX X i_1 l (y a i) * DD (ee i l) a.2.1 (y a)) * DD (ee i i_1) a.2.1 (y a)) + ∑ i, chg i * (inner ℝ (ell i (y a)) (X (y a i.1) - X (oth i (y a))) / ‖ell i (y a)‖ * (a.2.1 (y a) ^ 2 / ‖ell i (y a)‖ ^ 2)) + -E0 * 0 = vir X a.2.1 (y a)
    · simp only [show ∀ a b : ℝ, a*b+b*a = 2*(a*b) by intros; ring, ← Finset.mul_sum, vir]; /-> ⊢ 1 / 2 * (2 * ∑ i, ∑ i_1, …) + … + -E0 * 0 = ∑ i, ∑ k, DD (ee i k) a.2.1 (y a) * ∑ l, dX X k l (y a i) * DD (ee i l) a.2.1 (y a) + ∑ a_1, chg a_1 * (inner ℝ (ell a_1 (y a)) (X (y a a_1.1) - X (oth a_1 (y a))) / ‖ell a_1 (y a)‖ * (a.2.1 (y a) ^ 2 / ‖ell a_1 (y a)‖ ^ 2)) -/ ring
  have D : Ex (fun _ => 1) (fun a => det1 (a.1 • jm X a.2.2)) (fun _ => det1 0) (fun a => dv X (y a)) := by
    refine (Ex.comp (F := det1) (det_diff 0) (fun v => det_der (Matrix.of v)) (B := fun a => jm X a.2.2) (isBigO_pi.2 fun i => isBigO_pi.2 fun j => ?_)).rep ?_
    --> i j : I30  ⊢ (fun x => jm X x.2.2 i j) =O[PF] fun x => 1
    · unfold jm; split_ifs; /-> h✝ : i.fst = j.fst  ⊢ (fun x => dX X j.snd i.snd (x.2.2 i.fst)) =O[PF] fun x => 1 -/ exacts [bd _ _ _, isBigO_zero _ _]
    --> ⊢ (fun a => (Matrix.of (jm X a.2.2)).trace - dv X (y a)) =O[PF] fun a => a.1 * 1
    · exact (Osum fun i => Osum fun k => ld i k k).congr (by simp [Matrix.trace,Fintype.sum_sigma,jm,dv]) (by simp)
  --> D : Ex (fun x => 1) (fun a => det1 (a.1 • jm X a.2.2)) (fun x => det1 0) fun a => dv X (y a)
  rw [show det1 0 = 1 by simp [det1]] at D
  --> D : Ex (fun x => 1) (fun a => det1 (a.1 • jm X a.2.2)) (fun x => 1) fun a => dv X (y a)
  have F := (D.mul (Ex.lin E.a (E.b.sub (O1 D.b E.a)))).c
  --> F : (fun a => det1 (a.1 • jm X a.2.2) * (en E0 a.2.1 (y a) + a.1 * (vir X a.2.1 (y a) - dv X (y a) * en E0 a.2.1 (y a))) - 1 * en E0 a.2.1 (y a) - a.1 * (1 * (vir X a.2.1 (y a) - dv X (y a) * en E0 a.2.1 (y a)) + dv X (y a) * en E0 a.2.1 (y a))) =o[PF] fun a => a.1 * (1 * nd a.2.1 (y a))
  simp only [one_mul] at F
  --> F : (fun a => … - en E0 a.2.1 (y a) - a.1 * (vir X a.2.1 (y a) - dv X (y a) * en E0 a.2.1 (y a) + dv X (y a) * en E0 a.2.1 (y a))) =o[PF] fun a => a.1 * nd a.2.1 (y a)
  filter_upwards [Ex.fin (E.c.sub F) (half_pos p), eventually_comap.1 (D.o.def one_half_pos)] with t a b ψ x
  --> t : ℝ
  --> a : ∀ (ψ : (Fin 10 → Space) → ℝ) (x : Fin 10 → Space), ent X t ψ x - en E0 ψ (y (t, ψ, x)) - t * vir X ψ (y (t, ψ, x)) - (det1 (t • jm X x) * (en E0 ψ (y (t, ψ, x)) + t * (vir X ψ (y (t, ψ, x)) - dv X (y (t, ψ, x)) * en E0 ψ (y (t, ψ, x)))) - en E0 ψ (y (t, ψ, x)) - t * (vir X ψ (y (t, ψ, x)) - dv X (y (t, ψ, x)) * en E0 ψ (y (t, ψ, x)) + dv X (y (t, ψ, x)) * en E0 ψ (y (t, ψ, x)))) ≤ γ / 2 * |t| * nd ψ (y (t, ψ, x))
  --> b : ∀ (a : Par), a.1 = t → ‖det1 (a.1 • jm X a.2.2) - 1‖ ≤ 1 / 2 * ‖1‖;  ψ : (Fin 10 → Space) → ℝ
  --> x : Fin 10 → Space
  --> ⊢ ent X t ψ x ≤ |det1 (t • jm X x)| * (en E0 ψ (flow X t x) + t * (vir X ψ (flow X t x) - dv X (flow X t x) * en E0 ψ (flow X t x)) + γ * |t| * nd ψ (flow X t x))
  have a := a ψ x; have b := b (t,ψ,x) rfl
  --> a : ent X t ψ x - en E0 ψ (y (t, ψ, x)) - t * vir X ψ (y (t, ψ, x)) - (det1 (t • jm X x) * (en E0 ψ (y (t, ψ, x)) + t * (vir X ψ (y (t, ψ, x)) - dv X (y (t, ψ, x)) * en E0 ψ (y (t, ψ, x)))) - en E0 ψ (y (t, ψ, x)) - t * (vir X ψ (y (t, ψ, x)) - dv X (y (t, ψ, x)) * en E0 ψ (y (t, ψ, x)) + dv X (y (t, ψ, x)) * en E0 ψ (y (t, ψ, x)))) ≤ γ / 2 * |t| * nd ψ (y (t, ψ, x))
  --> b : ‖det1 ((t, ψ, x).1 • jm X (t, ψ, x).2.2) - 1‖ ≤ 1 / 2 * ‖1‖
  simp only [y,Real.norm_eq_abs,abs_one,abs_le] at a b
  --> a : ent X t ψ x - en E0 ψ (flow X t x) - t * vir X ψ (flow X t x) - (det1 (t • jm X x) * (en E0 ψ (flow X t x) + t * (vir X ψ (flow X t x) - dv X (flow X t x) * en E0 ψ (flow X t x))) - en E0 ψ (flow X t x) - t * (vir X ψ (flow X t x) - dv X (flow X t x) * en E0 ψ (flow X t x) + dv X (flow X t x) * en E0 ψ (flow X t x))) ≤ γ / 2 * |t| * nd ψ (flow X t x)
  --> b : -(1 / 2 * 1) ≤ det1 (t • jm X x) - 1 ∧ det1 (t • jm X x) - 1 ≤ 1 / 2 * 1
  rw [abs_of_nonneg (by linarith [b.1])]
  --> ⊢ ent X t ψ x ≤ det1 (t • jm X x) * …
  have := nd0 ψ (flow X t x)
  --> this : 0 ≤ nd ψ (flow X t x)
  have := mul_le_mul_of_nonneg_right b.1 (show 0 ≤ γ*|t| *nd ψ (flow X t x) by positivity)
  --> this : -(1 / 2 * 1) * (γ * |t| * nd ψ (flow X t x)) ≤ (det1 (t • jm X x) - 1) * (γ * |t| * nd ψ (flow X t x))
  beta_reduce; linarith
def b30 : Module.Basis I30 ℝ Conf := Pi.basis fun _ => (EuclideanSpace.basisFun (Fin 3) ℝ).toBasis
lemma b30a (a) : b30 a = ee a.1 a.2 := by simp [b30,ee,e3]
lemma b30r (x a) : b30.repr x a = x a.1 a.2 := by simp [b30]
lemma deform {X} (h : VF X) {η : ℝ} (p : 0 < η) : ∀ᶠ ψ in NM, ∃ c ≤ η, HI volume (fun x => vir X ψ x-dv X x*en E0 ψ x) c := by
  obtain ⟨C,hC⟩ := h.bd; obtain ⟨L,L0,hL⟩ := h.lip
  --> C : ℝ;  hC : ∀ (x : Space), ‖X x‖ ≤ C;  L : ℝ;  L0 : 0 ≤ L
  --> hL : ∀ (x y : Space), ‖X x - X y‖ ≤ L * ‖x - y‖
  have Ki {ψ} (t : TF ψ) : Integrable (fun x => vir X ψ x-dv X x*en E0 ψ x) := by
    have this (k l) : Continuous (dX X k l) := ((h.n l).d k).s.continuous
    refine Integrable.sub (Integrable.add (by tfint t) (integrable_finset_sum _ fun a _ => (BM.imul ⟨?_,C+C,fun x => ?_⟩ (t.hd a).1).const_mul _)) (h.dvb.imul (t.he _).1)
    --> a : Ix;  x✝ : a ∈ Finset.univ
    --> ⊢ Measurable fun x => inner ℝ (ell a x) (X (x a.1) - X (oth a x)) / ‖ell a x‖
    · have := h.s.continuous
      --> this : Continuous X
      have : Continuous (oth a) := by rcases oth_cases a with ⟨j,_,h⟩|⟨R,_,h⟩ <;> rw [h] <;> fun_prop
      exact (Continuous.measurable (by fun_prop)).div (by fun_prop)
    --> a : Ix;  x✝ : a ∈ Finset.univ;  x : Fin 10 → Space
    --> ⊢ |inner ℝ (ell a x) (X (x a.1) - X (oth a x)) / ‖ell a x‖| ≤ C + C
    · rw [abs_div,abs_norm]
      --> ⊢ |inner ℝ (ell a x) (X (x a.1) - X (oth a x))| / ‖ell a x‖ ≤ C + C
      exact (div_le_of_le_mul₀ (norm_nonneg _) (norm_nonneg _) (by rw [mul_comm]; exact abs_real_inner_le_norm _ _)).trans (norm_sub_le_of_le (hC (x a.1)) (hC (oth a x)))
  have := stat (fun ψ => ∫ x, vir X ψ x-dv X x*en E0 ψ x) ?_ p
  --> this : ∀ᶠ (ψ : (Fin 10 → Space) → ℝ) in NM, ∫ (x : Fin 10 → Space), vir X ψ x - dv X x * en E0 ψ x ≤ η
  · filter_upwards [this,NMs] with ψ a s using ⟨_,a,(Ki (stf s)).hi⟩
  --> ⊢ ∀ γ > 0, ∀ᶠ (t : ℝ) in 𝓝 0, ∀ (ψ : (Fin 10 → Space) → ℝ), Mol.IsState ψ → 0 ≤ ((∫ (x : Fin 10 → Space), en E0 ψ x) + t * ∫ (x : Fin 10 → Space), vir X ψ x - dv X x * en E0 ψ x) + γ * |t| * ∫ (x : Fin 10 → Space), nd ψ x
  intro γ g
  --> γ : ℝ;  g : γ > 0
  have : ∀ᶠ t in 𝓝 (0:ℝ), |t| *L < 1 := ContinuousAt.eventually_lt (by fun_prop) (by fun_prop) (by simp)
  filter_upwards [def_pt h g,this] with t H tl ψ s
  --> t : ℝ
  --> H : ∀ (ψ : (Fin 10 → Space) → ℝ) (x : Fin 10 → Space), ent X t ψ x ≤ |det1 (t • jm X x)| * (en E0 ψ (flow X t x) + t * (vir X ψ (flow X t x) - dv X (flow X t x) * en E0 ψ (flow X t x)) + γ * |t| * nd ψ (flow X t x))
  --> tl : |t| * L < 1;  ψ : (Fin 10 → Space) → ℝ;  s : Mol.IsState ψ
  have T := stf s
  --> T : TF ψ
  have S : Sm (flow X t) := contDiff_id.add (ContDiff.const_smul t (contDiff_pi.2 fun i => h.s.comp (contDiff_apply _ _ i)))
  have J (x i k j l) : fderiv ℝ (flow X t) x (ee i k) j l = if j = i then e3 k l+t*dX X k l (x j) else 0 := by
    have c : Sm fun x : Space => x l := contDiff_euclidean.1 contDiff_id l
    have a := (((EuclideanSpace.proj l : Space →L[ℝ] ℝ).comp (ContinuousLinearMap.proj j : Conf →L[ℝ] Space)).hasFDerivAt.comp x (smd S x).hasFDerivAt).fderiv
    --> a : fderiv ℝ (⇑(EuclideanSpace.proj l ∘SL ContinuousLinearMap.proj j) ∘ flow X t) x = (EuclideanSpace.proj l ∘SL ContinuousLinearMap.proj j) ∘SL fderiv ℝ (flow X t) x
    have b := DDi (f := fun x => x l+t*X x l) (c.add (contDiff_const.mul (h.n l).s)) i j k x
    --> b : DD (ee i k) (fun x => (x j).ofLp l + t * (X (x j)).ofLp l) x = if j = i then DD (e3 k) (fun x => x.ofLp l + t * (X x).ofLp l) (x j) else 0
    refine ((congrArg (· (ee i k)) a).symm.trans b).trans ?_
    --> ⊢ (if j = i then DD (e3 k) (fun x => x.ofLp l + t * (X x).ofLp l) (x j) else 0) = …
    rw [DD_add c (contDiff_const.mul (h.n l).s),DD_mul contDiff_const (h.n l).s]
    --> ⊢ (if j = i then (fun x => DD (e3 k) (fun x => x.ofLp l) x + (fun x => DD (e3 k) (fun x => t) x * (X x).ofLp l + t * DD (e3 k) (fun x => (X x).ofLp l) x) x) (x j) else 0) = …
    have : DD (e3 k) (fun x : Space => x l) (x j) = e3 k l := congrArg (· (e3 k)) (EuclideanSpace.proj l : Space →L[ℝ] ℝ).fderiv
    simp [DD_const,this,dX]
  have bij : Bijective (flow X t) := by
    rw [bijective_iff_existsUnique]; intro y
    --> y : Fin 10 → Space  ⊢ ∃! a, flow X t a = y
    have c : ContractingWith ⟨|t| *L, by positivity⟩ fun x : Conf => y-t • fun i => X (x i) := ⟨tl, LipschitzWith.of_dist_le_mul fun a b => by
      --> a b : Fin 10 → Space
      --> ⊢ dist (y - t • fun i => X (a i)) (y - t • fun i => X (b i)) ≤ ↑⟨|t| * L, ⋯⟩ * dist a b
      rw [dist_sub_left,dist_smul₀]; show |t| * _ ≤ |t| *L*_
      --> ⊢ (|t| * dist (fun i => X (a i)) fun i => X (b i)) ≤ |t| * L * dist a b
      rw [mul_assoc]; gcongr
      --> ⊢ (dist (fun i => X (a i)) fun i => X (b i)) ≤ L * dist a b
      refine (dist_pi_le_iff (by positivity)).2 fun i => ?_
      --> i : Fin 10  ⊢ dist (X (a i)) (X (b i)) ≤ L * dist a b
      rw [dist_eq_norm]; refine (hL _ _).trans ?_
      --> ⊢ L * ‖a i - b i‖ ≤ L * dist a b
      rw [← dist_eq_norm]; gcongr; /-> ⊢ dist (a i) (b i) ≤ dist a b -/ exact dist_le_pi_dist _ _ _⟩
    exact ⟨_, (sub_eq_iff_eq_add.1 c.fixedPoint_isFixedPt).symm, fun z e => c.fixedPoint_unique (sub_eq_iff_eq_add.2 e.symm)⟩
  have T' : TF fun x => ψ (flow X t x) := by
    refine ⟨T.s.comp S, ?_⟩
    --> ⊢ HasCompactSupport fun x => ψ (flow X t x)
    obtain ⟨R,_,hR⟩ := T.k.exists_pos_le_norm
    --> R : ℝ;  left✝ : 0 < R;  hR : ∀ (x : Fin 10 → Space), R ≤ ‖x‖ → ψ x = 0
    refine HasCompactSupport.intro (isCompact_closedBall 0 (R+|t| *C)) fun x hx => hR _ ?_
    --> x : Fin 10 → Space;  hx : x ∉ Metric.closedBall 0 (R + |t| * C)  ⊢ R ≤ ‖flow X t x‖
    have a : ‖t • fun i => X (x i)‖ ≤ |t| *C := by rw [norm_smul,Real.norm_eq_abs]; gcongr; /-> ⊢ ‖fun i => X (x i)‖ ≤ C -/ exact (pi_norm_le_iff_of_nonempty _).2 fun i => hC _
    have b := norm_le_add_norm_add x (t • fun i => X (x i))
    --> b : ‖x‖ ≤ ‖x + t • fun i => X (x i)‖ + ‖t • fun i => X (x i)‖
    simp only [mem_closedBall_zero_iff,not_le] at hx; unfold flow; /-> hx : R + |t| * C < ‖x‖  ⊢ R ≤ ‖x + t • fun i => X (x i)‖ -/ linarith
  have dt (x) : (fderiv ℝ (flow X t) x).det = det1 (t • jm X x) := by
    rw [ContinuousLinearMap.det, ← LinearMap.det_toMatrix b30, det1]; refine congrArg Matrix.det ?_; ext ⟨j,l⟩ ⟨i,k⟩
    --> j : Fin 10;  l : Fin 3;  i : Fin 10;  k : Fin 3
    --> ⊢ (LinearMap.toMatrix b30 b30) ↑(fderiv ℝ (flow X t) x) ⟨j, l⟩ ⟨i, k⟩ = (1 + Matrix.of (t • jm X x)) ⟨j, l⟩ ⟨i, k⟩
    by_cases e : j = i <;> simp [LinearMap.toMatrix_apply,b30a,b30r,J,jm,Matrix.one_apply,e,e3a]
  have cv {F : Conf → ℝ} {c} (k : HI volume F c) : HI volume (fun x => |det1 (t • jm X x)| * F (flow X t x)) c := by
    have a := integral_image_eq_integral_abs_det_fderiv_smul volume .univ (fun x _ => (smd S x).hasFDerivAt.hasFDerivWithinAt) bij.1.injOn F
    --> a : ∫ (x : Fin 10 → Space) in flow X t '' Set.univ, F x = ∫ (x : Fin 10 → Space) in Set.univ, |(fderiv ℝ (flow X t) x).det| • F (flow X t x)
    have b := integrableOn_image_iff_integrableOn_abs_det_fderiv_smul volume .univ (fun x _ => (smd S x).hasFDerivAt.hasFDerivWithinAt) bij.1.injOn F
    --> b : IntegrableOn F (flow X t '' Set.univ) volume ↔ IntegrableOn (fun x => |(fderiv ℝ (flow X t) x).det| • F (flow X t x)) Set.univ volume
    simp only [Set.image_univ,bij.2.range_eq,Measure.restrict_univ,integrableOn_univ,dt,smul_eq_mul] at a b
    --> a : ∫ (x : Fin 10 → Space), F x = ∫ (x : Fin 10 → Space), |det1 (t • jm X x)| * F (flow X t x)
    --> b : Integrable F volume ↔ Integrable (fun x => |det1 (t • jm X x)| * F (flow X t x)) volume
    exact ⟨b.1 k.1,a.symm.trans k.2⟩
  refine (varp T' fun i j a b x => s.2.2.1 i j a b (flow X t x)).trans ((T'.he E0).1.hi.le (cv (((T.he E0).1.hi.add ((Ki T).hi.mul t)).add (T.hn.1.hi.mul _))) fun x => le_trans (le_of_eq ?_) (H ψ x))
  --> x : Fin 10 → Space  ⊢ en E0 (fun x => ψ (flow X t x)) x = ent X t ψ x
  have this (i k) : DD (ee i k) (fun x => ψ (flow X t x)) x = DD (ee i k) ψ (flow X t x)+t*∑ l, dX X k l (x i)*DD (ee i l) ψ (flow X t x) := by
    have := ((smd T.s _).hasFDerivAt.comp x (smd S x).hasFDerivAt).fderiv
    --> this : fderiv ℝ (ψ ∘ flow X t) x = fderiv ℝ ψ (flow X t x) ∘SL fderiv ℝ (flow X t) x
    refine (congrArg (· (ee i k)) this).trans ?_
    --> ⊢ (fderiv ℝ ψ (flow X t x) ∘SL fderiv ℝ (flow X t) x) (ee i k) = …
    simp only [ContinuousLinearMap.comp_apply]
    --> ⊢ (fderiv ℝ ψ (flow X t x)) ((fderiv ℝ (flow X t) x) (ee i k)) = …
    rw [← b30.sum_repr (fderiv ℝ (flow X t) x (ee i k))]
    --> ⊢ (fderiv ℝ ψ (flow X t x)) (∑ i_1, (b30.repr ((fderiv ℝ (flow X t) x) (ee i k))) i_1 • b30 i_1) = …
    simp only [map_sum,map_smul,b30a,b30r,J,Fintype.sum_sigma]
    --> ⊢ ∑ x_1, ∑ x_2, (if x_1 = i then (e3 k).ofLp x_2 + t * dX X k x_2 (x x_1) else 0) • (fderiv ℝ ψ (flow X t x)) (ee x_1 x_2) = …
    simp [DD,e3a,add_mul,Finset.sum_add_distrib,Finset.mul_sum,mul_assoc]
  simp only [en,kin,this,ent]
end
end F_B
section F_C
open MeasureTheory Filter Topology Function
noncomputable section
lemma swmp (ν : Measure Space) [SigmaFinite ν] (i : Fin 10) : MeasurePreserving (fun p : Conf × Space => (update p.1 i p.2,p.1 i)) ((Measure.pi fun _ => ν).prod ν) ((Measure.pi fun _ => ν).prod ν) := by
  have a := measurePreserving_piFinSuccAbove (fun _ : Fin 11 => ν) 0
  --> a : MeasurePreserving (⇑(MeasurableEquiv.piFinSuccAbove (fun x => Space) 0)) (Measure.pi fun x => ν) (ν.prod (Measure.pi fun j => ν))
  have b := (measurePreserving_piCongrLeft (fun _ : Fin 11 => ν) (Equiv.swap 0 i.succ)).symm
  --> b : MeasurePreserving (⇑(MeasurableEquiv.piCongrLeft (fun x => Space) (Equiv.swap 0 i.succ)).symm) (Measure.pi fun x => ν) (Measure.pi fun i' => ν)
  convert Measure.measurePreserving_swap.comp (a.comp (b.comp (a.symm.comp Measure.measurePreserving_swap))) using 1
  --> ⊢ … = Prod.swap ∘ ⇑(MeasurableEquiv.piFinSuccAbove (fun x => Space) 0) ∘ ⇑(MeasurableEquiv.piCongrLeft (fun x => Space) (Equiv.swap 0 i.succ)).symm ∘ ⇑(MeasurableEquiv.piFinSuccAbove (fun x => Space) 0).symm ∘ Prod.swap
  funext p
  --> p : (Fin 10 → Space) × Space  ⊢ (update p.1 i p.2, p.1 i) = (Prod.swap ∘ …) p
  refine Prod.ext (funext fun j => ?_) ?_
  --> j : Fin 10  ⊢ (update p.1 i p.2, p.1 i).1 j = (… p).1 j
  · by_cases e : j = i <;> simp [MeasurableEquiv.piCongrLeft,Fin.tail,e,Equiv.swap_apply_def]
  --> ⊢ (update p.1 i p.2, p.1 i).2 = (… p).2
  · simp [MeasurableEquiv.piCongrLeft]
section
variable {α β : Type*} [MeasurableSpace α] [MeasurableSpace β] {μ : Measure α} {ν : Measure β}
lemma HI.pr [SFinite μ] [SFinite ν] {f g a b} (h : HI μ f a) (k : HI ν g b) : HI (μ.prod ν) (fun p => f p.1*g p.2) (a*b) := ⟨h.1.mul_prod k.1, by rw [integral_prod_mul,h.2,k.2]⟩
lemma HI.it [SFinite μ] [SFinite ν] {f a} (h : HI (μ.prod ν) f a) : HI μ (fun x => ∫ y, f (x,y) ∂ν) a := ⟨h.1.integral_prod_left,(integral_prod _ h.1).symm.trans h.2⟩
lemma BM.integ [IsFiniteMeasure ν] {f : α → β → ℝ} (h : BM fun p : α × β => f p.1 p.2) : BM fun x => ∫ y, f x y ∂ν := by
  obtain ⟨m,C,c⟩ := h
  exact ⟨m.stronglyMeasurable.integral_prod_right'.measurable,_,fun x => norm_integral_le_of_norm_le_const (f := f x) (.of_forall fun y => c (x,y))⟩
macro "bm" : tactic => `(tactic| repeat' first | with_reducible assumption | with_reducible exact BM.const _ | with_reducible apply BM.mul | with_reducible apply BM.add | with_reducible apply BM.sub | with_reducible apply BM.sq | with_reducible apply BM.integ | ((with_reducible apply BM.sum); intro _) | ((with_reducible apply ‹_ ∧ True›.1); fun_prop))
syntax "bmc " term,* : tactic
macro_rules | `(tactic| bmc $[$h],*) => `(tactic| (bm <;> first $[| ((with_reducible apply BM.comp $h); fun_prop)]*))
variable [IsFiniteMeasure μ] [IsFiniteMeasure ν]
lemma bsw {f : α → β → ℝ} (h : BM fun p : α × β => f p.1 p.2) : ∫ x, ∫ y, f x y ∂ν ∂μ = ∫ y, ∫ x, f x y ∂μ ∂ν := integral_integral_swap h.int
def SS (I : Finset (Fin 10)) (T : Fin 10 → α → α) (f : α → ℝ) (x : α) : ℝ := f x-∑ i ∈ I, f (T i x)
variable {I : Finset (Fin 10)} {T : Fin 10 → α → α} {f g : α → ℝ}
lemma SSb (m : ∀ i, MeasurePreserving (T i) μ μ) (h : BM f) : BM (SS I T f) := h.sub (BM.sum _ fun i => h.comp (m i).1)
lemma SSe (m : ∀ i, MeasurePreserving (T i) μ μ) (h : BM f) (k : BM g) : ∫ x, f x*SS I T g x ∂μ = (∫ x, f x*g x ∂μ)-∑ i ∈ I, ∫ x, f x*g (T i x) ∂μ := by
  simp only [SS,mul_sub,Finset.mul_sum]
  --> ⊢ ∫ (x : α), f x * g x - ∑ i ∈ I, f x * g (T i x) ∂μ = …
  exact ((h.mul k).int.hi.sub (HI.sum _ fun i _ => (h.mul (k.comp (m i).1)).int.hi)).2
lemma SSs (m : ∀ i, MeasurePreserving (T i) μ μ) (v : ∀ i x, T i (T i x) = x) (h : BM f) (k : BM g)
    (a : ∀ i ∈ I, ∀ j ∈ I, i ≠ j → ∀ x, g (T i (T j x)) = -g (T i x)) : ∫ x, SS I T f x*SS I T g x ∂μ = (I.card+1)*∫ x, f x*SS I T g x ∂μ := by
  have K := SSb (I := I) m k
  --> K : BM (SS I T g)
  have e : ∫ x, SS I T f x*SS I T g x ∂μ = ∫ x, f x*SS I T (SS I T g) x ∂μ := by
    simp only [mul_comm (SS I T f _)]; rw [SSe m K h,SSe m h K]; congr 1
    --> ⊢ ∫ (x : α), SS I T g x * f x ∂μ = ∫ (x : α), f x * SS I T g x ∂μ
    · simp only [mul_comm]
    --> ⊢ ∑ i ∈ I, ∫ (x : α), SS I T g x * f (T i x) ∂μ = ∑ i ∈ I, ∫ (x : α), f x * SS I T g (T i x) ∂μ
    refine Finset.sum_congr rfl fun i _ => ?_
    --> i : Fin 10;  x✝ : i ∈ I
    --> ⊢ ∫ (x : α), SS I T g x * f (T i x) ∂μ = ∫ (x : α), f x * SS I T g (T i x) ∂μ
    simpa only [v,mul_comm] using ((h.mul (K.comp (m i).1)).int.hi.mp (m i)).2
  rw [e,← integral_const_mul]; congr 1; ext x
  --> x : α  ⊢ f x * SS I T (SS I T g) x = (↑I.card + 1) * (f x * SS I T g x)
  have : ∀ j ∈ I, SS I T g (T j x) = -SS I T g x := fun j hj => by
    --> j : Fin 10;  hj : j ∈ I  ⊢ SS I T g (T j x) = -SS I T g x
    simp only [SS,← Finset.add_sum_erase _ _ hj,v]
    --> ⊢ g (T j x) - (g x + ∑ i ∈ I.erase j, g (T i (T j x))) = -(g x - (g (T j x) + ∑ i ∈ I.erase j, g (T i x)))
    rw [Finset.sum_congr rfl fun i hi => a i (Finset.mem_of_mem_erase hi) j hj (Finset.ne_of_mem_erase hi) x, Finset.sum_neg_distrib]; /-> ⊢ g (T j x) - (g x + -∑ x_1 ∈ I.erase j, g (T x_1 x)) = -(g x - (g (T j x) + ∑ i ∈ I.erase j, g (T i x))) -/ ring
  rw [SS,Finset.sum_congr rfl this]; simp; /-> ⊢ f x * (SS I T g x + ↑I.card * SS I T g x) = (↑I.card + 1) * (f x * SS I T g x) -/ ring
lemma bcs (h : BM f) (k : BM g) (n : ∫ x, f x^2 ∂μ ≤ 1) : (∫ x, f x*g x ∂μ)^2 ≤ ∫ x, g x^2 ∂μ := by
  have H := ((h.mul k).int (μ := μ)).hi
  --> H : HI μ (fun x => f x * g x) (∫ (x : α), f x * g x ∂μ)
  generalize ∫ x, f x*g x ∂μ = c at *
  --> c : ℝ;  H : HI μ (fun x => f x * g x) c  ⊢ c ^ 2 ≤ ∫ (x : α), g x ^ 2 ∂μ
  have := (H.mul (2*c)).le ((h.sq.int.hi.mul (c^2)).add k.sq.int.hi) fun x => by linarith [sq_nonneg (c*f x-g x)]
  --> this : 2 * c * c ≤ c ^ 2 * ∫ (x : α), f x ^ 2 ∂μ + ∫ (x : α), g x ^ 2 ∂μ
  nlinarith [sq_nonneg c]
end
def Anti (I : Finset (Fin 10)) (ψ : Conf → ℝ) : Prop := ∀ i ∈ I, ∀ j ∈ I, i ≠ j → ∀ x y, ψ (update (update x j y) i (x j)) = -ψ (update x i y)
def Up : Finset (Fin 10) := {i | i.val < 5}
lemma anti_of {ψ : Conf → ℝ} (p : Pauli 5 ψ) : Anti Up ψ ∧ Anti Upᶜ ψ := by
  constructor <;>
  · intro i hi j hj e x y
    rw [← p i j e (by simp [Up] at hi hj; omega)]; congr 1; funext k
    simp only [comp_apply,update_apply,Equiv.swap_apply_def]; grind
section
variable (ν : Measure Space) [IsFiniteMeasure ν]
abbrev PI : Measure Conf := Measure.pi fun _ => ν
def an (f : Space → ℝ) (i : Fin 10) (ψ : Conf → ℝ) (x : Conf) : ℝ := ∫ y, f y*ψ (update x i y) ∂ν
variable {ν} {f : Space → ℝ} {ψ : Conf → ℝ}
lemma slc {F c} (h : HI (PI ν) F c) (i) : HI ((PI ν).prod ν) (fun p => F (update p.1 i p.2)) (ν.real .univ*c) := by
  simpa [mul_comm] using (h.pr (integrable_const (1:ℝ)).hi).mp (swmp ν i)
lemma anb (h : BM f) (k : BM ψ) (i) : BM (an ν f i ψ) := by unfold an; /-> ⊢ BM fun x => ∫ (y : Space), f y * ψ (update x i y) ∂ν -/ bmc h,k
lemma ansq (h : BM f) (k : BM ψ) (i) : ν.real .univ*∫ x, ∫ y, (f y*ψ x)*(f (x i)*ψ (update x i y)) ∂ν ∂PI ν = ∫ x, an ν f i ψ x^2 ∂PI ν := by
  have this (x : Conf) : ∫ y, (f y*ψ x)*(f (x i)*ψ (update x i y)) ∂ν = f (x i)*ψ x*an ν f i ψ x := by
    rw [an,← integral_const_mul]; congr 1; ext; /-> x✝ : Space  ⊢ f x✝ * ψ x * (f (x i) * ψ (update x i x✝)) = f (x i) * ψ x * (f x✝ * ψ (update x i x✝)) -/ ring
  simp only [this]
  --> ⊢ ν.real Set.univ * ∫ (x : Fin 10 → Space), f (x i) * ψ x * an ν f i ψ x ∂PI ν = …
  rw [← (slc (((h.comp (measurable_pi_apply i)).mul k).mul (anb h k i)).int.hi i).it.2]
  --> ⊢ ∫ (x : Fin 10 → Space), (fun x => ∫ (y : Space), f (update (x, y).1 i (x, y).2 i) * ψ (update (x, y).1 i (x, y).2) * an ν f i ψ (update (x, y).1 i (x, y).2) ∂ν) x ∂PI ν = …
  simp [an,integral_mul_const,pow_two]
lemma pauli (h : BM f) (k : BM ψ) {I} (a : Anti I ψ) : ∑ i ∈ I, ∫ x, an ν f i ψ x^2 ∂PI ν ≤ ν.real .univ*((∫ y, f y^2 ∂ν)*∫ x, ψ x^2 ∂PI ν) := by
  have b : BM fun p : Conf × Space => f p.2*ψ p.1 := by bmc h,k
  have := SSs (I := I) (swmp ν) (by simp) b b fun i hi j hj e x => by simp [a i hi j hj e,e]
  --> this : ∫ (x : (Fin 10 → Space) × Space), SS I (fun i p => (update p.1 i p.2, p.1 i)) (fun p => f p.2 * ψ p.1) x * SS I (fun i p => (update p.1 i p.2, p.1 i)) (fun p => f p.2 * ψ p.1) x ∂(Measure.pi fun x => ν).prod ν = (↑I.card + 1) * ∫ (x : (Fin 10 → Space) × Space), f x.2 * ψ x.1 * SS I (fun i p => (update p.1 i p.2, p.1 i)) (fun p => f p.2 * ψ p.1) x ∂(Measure.pi fun x => ν).prod ν
  have := nonneg_of_mul_nonneg_right ((integral_nonneg fun x => mul_self_nonneg _).trans_eq this) (by positivity)
  --> this : 0 ≤ ∫ (x : (Fin 10 → Space) × Space), f x.2 * ψ x.1 * SS I (fun i p => (update p.1 i p.2, p.1 i)) (fun p => f p.2 * ψ p.1) x ∂(Measure.pi fun x => ν).prod ν
  rw [SSe (swmp ν) b b,sub_nonneg] at this
  --> this : ∑ i ∈ I, ∫ (x : (Fin 10 → Space) × Space), f x.2 * ψ x.1 * (f (update x.1 i x.2, x.1 i).2 * ψ (update x.1 i x.2, x.1 i).1) ∂(Measure.pi fun x => ν).prod ν ≤ ∫ (x : (Fin 10 → Space) × Space), f x.2 * ψ x.1 * (f x.2 * ψ x.1) ∂(Measure.pi fun x => ν).prod ν
  simp only [← ansq h k,← Finset.mul_sum]
  --> ⊢ ν.real Set.univ * ∑ i ∈ I, ∫ (x : Fin 10 → Space), ∫ (y : Space), f y * ψ x * (f (x i) * ψ (update x i y)) ∂ν ∂PI ν ≤ …
  refine mul_le_mul_of_nonneg_left (le_trans (le_of_eq ?_) (this.trans_eq ?_)) measureReal_nonneg
  --> ⊢ … = ∑ i ∈ I, ∫ (x : (Fin 10 → Space) × Space), f x.2 * ψ x.1 * (f (update x.1 i x.2, x.1 i).2 * ψ (update x.1 i x.2, x.1 i).1) ∂(Measure.pi fun x => ν).prod ν
  · exact Finset.sum_congr rfl fun i _ => (integral_prod _ (b.mul (b.comp (swmp ν i).1)).int).symm
  --> ⊢ ∫ (x : (Fin 10 → Space) × Space), f x.2 * ψ x.1 * (f x.2 * ψ x.1) ∂(Measure.pi fun x => ν).prod ν = (∫ (y : Space), f y ^ 2 ∂ν) * …
  · exact ((k.sq.int.hi.pr h.sq.int.hi).cg (fun _ => by ring) (mul_comm _ _)).2
def an2 (ν : Measure Space) (w : Space × Space → ℝ) (i j : Fin 10) (ψ : Conf → ℝ) (x : Conf) : ℝ := ∫ y, w y*ψ (update (update x i y.1) j y.2) ∂ν.prod ν
lemma an2b {w} (h : BM w) (k : BM ψ) (i j) : BM (an2 ν w i j ψ) := by unfold an2; /-> ⊢ BM fun x => ∫ (y : Space × Space), w y * ψ (update (update x i y.1) j y.2) ∂ν.prod ν -/ bmc h,k
lemma slc2 {F : Conf → ℝ} (h : BM F) (i j) : HI (PI ν) (fun x => ∫ y, F (update (update x i y.1) j y.2) ∂ν.prod ν) (ν.real .univ^2*∫ x, F x ∂PI ν) := by
  refine (slc (slc h.int.hi j).it i).it.cg (fun x => ?_) (by ring)
  --> x : Fin 10 → Space
  --> ⊢ ∫ (y : Space), ∫ (y_1 : Space), F (update (update (x, y).1 i (x, y).2, y_1).1 j (update (x, y).1 i (x, y).2, y_1).2) ∂ν ∂ν = …
  rw [integral_prod]; apply BM.int; /-> ⊢ BM fun y => F (update (update x i y.1) j y.2) -/ bmc h
lemma updn {i j} (a : i ∈ Up) (b : j ∈ Upᶜ) : i ≠ j := by rintro rfl; /-> b : i ∈ Upᶜ  ⊢ False -/ exact Finset.mem_compl.1 b a
set_option maxHeartbeats 1000000 in
lemma qcond {w : Space × Space → ℝ} (h : BM w) (sy : ∀ x y, w (x,y) = w (y,x)) (k : BM ψ) (p : Pauli 5 ψ) :
    ν.real .univ*∑ i, ∫ z, ∫ x, an ν (fun y => w (y,z)) i ψ x^2 ∂PI ν ∂ν ≤ ν.real .univ^2*((∫ x, ψ x^2 ∂PI ν)*∫ y, w y^2 ∂ν.prod ν)+∑ i ∈ Up, ∑ j ∈ Upᶜ, ∫ x, an2 ν w i j ψ x^2 ∂PI ν := by
  let μ := (PI ν).prod (ν.prod ν)
  let T (i) (p : Conf × Space × Space) := (update p.1 i p.2.1,p.1 i,p.2.2)
  let U (i) (p : Conf × Space × Space) := (update p.1 i p.2.2,p.2.1,p.1 i)
  let F (p : Conf × Space × Space) := w p.2*ψ p.1
  have b : BM F := by unfold F; /-> ⊢ BM fun p => w p.2 * ψ p.1 -/ bmc h,k
  have as := measurePreserving_prodAssoc (PI ν) ν ν
  --> as : MeasurePreserving (⇑MeasurableEquiv.prodAssoc) (((PI ν).prod ν).prod ν) ((PI ν).prod (ν.prod ν))
  have sw := (MeasurePreserving.id (PI ν)).prod (Measure.measurePreserving_swap (μ := ν) (ν := ν))
  --> sw : MeasurePreserving (Prod.map id Prod.swap) ((PI ν).prod (ν.prod ν)) ((PI ν).prod (ν.prod ν))
  have mT (i) : MeasurePreserving (T i) μ μ := as.comp (((swmp ν i).prod (.id ν)).comp as.symm)
  have mU (i) : MeasurePreserving (U i) μ μ := sw.comp ((mT i).comp sw)
  have cm {i j} (e : i ≠ j) (x) : U j (T i x) = T i (U j x) := by simp [T,U,e,e.symm,update_comm e]
  have aT : ∀ i ∈ Up, ∀ j ∈ Up, i ≠ j → ∀ x, F (T i (T j x)) = -F (T i x) := fun i hi j hj e x => by simp [F,T,(anti_of p).1 i hi j hj e,e]
  have aU : ∀ i ∈ Upᶜ, ∀ j ∈ Upᶜ, i ≠ j → ∀ x, F (U i (U j x)) = -F (U i x) := fun i hi j hj e x => by simp [F,U,(anti_of p).2 i hi j hj e,e]
  have c : SS Up T (SS Upᶜ U F) = SS Upᶜ U (SS Up T F) := by
    ext x; simp only [SS,Finset.sum_sub_distrib]
    --> x : (Fin 10 → Space) × Space × Space
    --> ⊢ F x - ∑ i ∈ Upᶜ, F (U i x) - (∑ x_1 ∈ Up, F (T x_1 x) - ∑ x_1 ∈ Up, ∑ i ∈ Upᶜ, F (U i (T x_1 x))) = F x - ∑ x_1 ∈ Up, F (T x_1 x) - (∑ i ∈ Upᶜ, F (U i x) - ∑ x_1 ∈ Upᶜ, ∑ i ∈ Up, F (T i (U x_1 x)))
    rw [Finset.sum_comm, Finset.sum_congr rfl fun j hj => Finset.sum_congr rfl fun i hi => congrArg F (cm (updn hi hj) x)]; /-> ⊢ F x - ∑ i ∈ Upᶜ, F (U i x) - (∑ x_1 ∈ Up, F (T x_1 x) - ∑ j ∈ Upᶜ, ∑ i ∈ Up, F (T i (U j x))) = … -/ ring
  have e1 := SSs (I := Up) mT (by simp [T]) (SSb (I := Upᶜ) mU b) (SSb (I := Upᶜ) mU b) fun i hi j hj e x => by
    --> i : Fin 10;  hi : i ∈ Up;  j : Fin 10;  hj : j ∈ Up;  e : i ≠ j;  x : (Fin 10 → Space) × Space × Space
    --> ⊢ SS Upᶜ U F (T i (T j x)) = -SS Upᶜ U F (T i x)
    rw [SS,SS,aT i hi j hj e,neg_sub',← Finset.sum_neg_distrib]; congr 1
    --> ⊢ ∑ i_1 ∈ Upᶜ, F (U i_1 (T i (T j x))) = ∑ x_1 ∈ Upᶜ, -F (U x_1 (T i x))
    exact Finset.sum_congr rfl fun l hl => by simp only [cm (updn hi hl),cm (updn hj hl),aT i hi j hj e]
  --> e1 : ∫ (x : (Fin 10 → Space) × Space × Space), SS Up T (SS Upᶜ U F) x * SS Up T (SS Upᶜ U F) x ∂μ = (↑Up.card + 1) * ∫ (x : (Fin 10 → Space) × Space × Space), SS Upᶜ U F x * SS Up T (SS Upᶜ U F) x ∂μ
  have e2 := SSs (I := Upᶜ) mU (by simp [U]) b (SSb (I := Up) mT b) fun i hi j hj e x => by
    --> i : Fin 10;  hi : i ∈ Upᶜ;  j : Fin 10;  hj : j ∈ Upᶜ;  e : i ≠ j
    --> x : (Fin 10 → Space) × Space × Space  ⊢ SS Up T F (U i (U j x)) = -SS Up T F (U i x)
    rw [SS,SS,aU i hi j hj e,neg_sub',← Finset.sum_neg_distrib]; congr 1
    --> ⊢ ∑ i_1 ∈ Up, F (T i_1 (U i (U j x))) = ∑ x_1 ∈ Up, -F (T x_1 (U i x))
    exact Finset.sum_congr rfl fun l hl => by simp only [← cm (updn hl hi),← cm (updn hl hj),aU i hi j hj e]
  --> e2 : ∫ (x : (Fin 10 → Space) × Space × Space), SS Upᶜ U F x * SS Upᶜ U (SS Up T F) x ∂μ = (↑Upᶜ.card + 1) * ∫ (x : (Fin 10 → Space) × Space × Space), F x * SS Upᶜ U (SS Up T F) x ∂μ
  have P := nonneg_of_mul_nonneg_right ((integral_nonneg fun x => mul_self_nonneg _).trans_eq e1) (by positivity)
  --> P : 0 ≤ ∫ (x : (Fin 10 → Space) × Space × Space), SS Upᶜ U F x * SS Up T (SS Upᶜ U F) x ∂μ
  rw [c,e2] at P
  --> P : 0 ≤ (↑Upᶜ.card + 1) * ∫ (x : (Fin 10 → Space) × Space × Space), F x * SS Upᶜ U (SS Up T F) x ∂μ
  replace P := nonneg_of_mul_nonneg_right P (by positivity)
  --> P : 0 ≤ ∫ (x : (Fin 10 → Space) × Space × Space), F x * SS Upᶜ U (SS Up T F) x ∂μ
  rw [SSe mU b (SSb mT b),SSe mT b b] at P
  --> P : 0 ≤ ∫ (x : (Fin 10 → Space) × Space × Space), F x * F x ∂μ - ∑ i ∈ Up, ∫ (x : (Fin 10 → Space) × Space × Space), F x * F (T i x) ∂μ - ∑ i ∈ Upᶜ, ∫ (x : (Fin 10 → Space) × Space × Space), F x * SS Up T F (U i x) ∂μ
  have e3 : ∀ j ∈ Upᶜ, ∫ x, F x*SS Up T F (U j x) ∂μ = (∫ x, F x*F (T j x) ∂μ)-∑ i ∈ Up, ∫ x, F x*F (T i (U j x)) ∂μ := fun j _ => by
    --> j : Fin 10;  x✝ : j ∈ Upᶜ
    --> ⊢ ∫ (x : (Fin 10 → Space) × Space × Space), F x * SS Up T F (U j x) ∂μ = ∫ (x : (Fin 10 → Space) × Space × Space), F x * F (T j x) ∂μ - ∑ i ∈ Up, ∫ (x : (Fin 10 → Space) × Space × Space), F x * F (T i (U j x)) ∂μ
    simp only [SS,mul_sub,Finset.mul_sum]
    --> ⊢ ∫ (x : (Fin 10 → Space) × Space × Space), F x * F (U j x) - ∑ i ∈ Up, F x * F (T i (U j x)) ∂μ = …
    refine ((((b.mul (b.comp (mT j).1)).int.hi.mp sw).cg ?_ rfl).sub (HI.sum _ fun i _ => (b.mul ((b.comp (mT i).1).comp (mU j).1)).int.hi)).2
    --> ⊢ ∀ (x : (Fin 10 → Space) × Space × Space), F (Prod.map id Prod.swap x) * F (T j (Prod.map id Prod.swap x)) = F x * F (U j x)
    rintro ⟨x,y,z⟩; /-> x : Fin 10 → Space;  y z : Space  ⊢ F (Prod.map id Prod.swap (x, y, z)) * F (T j (Prod.map id Prod.swap (x, y, z))) = F (x, y, z) * F (U j (x, y, z)) -/ simp [F,T,U,sy y]
  rw [Finset.sum_congr rfl e3,Finset.sum_sub_distrib,Finset.sum_comm] at P
  --> P : 0 ≤ … - (∑ x ∈ Upᶜ, ∫ (x_1 : (Fin 10 → Space) × Space × Space), F x_1 * F (T x x_1) ∂μ - ∑ y ∈ Up, ∑ x ∈ Upᶜ, ∫ (x_1 : (Fin 10 → Space) × Space × Space), F x_1 * F (T y (U x x_1)) ∂μ)
  have t0 : (∫ x, ψ x^2 ∂PI ν)*∫ y, w y^2 ∂ν.prod ν = ∫ x, F x*F x ∂μ := (k.sq.int.hi.pr h.sq.int.hi).eq (b.mul b).int.hi fun x => by simp only [F]; /-> x : (Fin 10 → Space) × Space × Space  ⊢ ψ x.1 ^ 2 * w x.2 ^ 2 = w x.2 * ψ x.1 * (w x.2 * ψ x.1) -/ ring
  have t1 (i) : ∫ z, ∫ x, an ν (fun y => w (y,z)) i ψ x^2 ∂PI ν ∂ν = ν.real .univ*∫ x, F x*F (T i x) ∂μ := by
    have this (z) := ansq (ν := ν) (f := fun y => w (y,z)) (by bmc h) k i
    --> this : ∀ (z : Space), ν.real Set.univ * ∫ (x : Fin 10 → Space), ∫ (y : Space), w (y, z) * ψ x * (w (x i, z) * ψ (update x i y)) ∂ν ∂PI ν = ∫ (x : Fin 10 → Space), an ν (fun y => w (y, z)) i ψ x ^ 2 ∂PI ν
    simp only [← this]; rw [integral_const_mul,bsw,integral_prod _ (b.mul (b.comp (mT i).1)).int]
    --> ⊢ ν.real Set.univ * ∫ (y : Fin 10 → Space), ∫ (x : Space), ∫ (y_1 : Space), w (y_1, x) * ψ y * (w (y i, x) * ψ (update y i y_1)) ∂ν ∂ν ∂PI ν = ν.real Set.univ * ∫ (x : Fin 10 → Space), ∫ (y : Space × Space), F (x, y) * F (T i (x, y)) ∂ν.prod ν ∂PI ν
    · congr 2; ext x; rw [integral_prod_symm]; apply BM.int; simp only [F,T]; /-> x : Fin 10 → Space  ⊢ BM fun y => w y * ψ x * (w (x i, y.2) * ψ (update x i y.1)) -/ bmc h,k
    --> ⊢ BM fun p => ∫ (y : Space), w (y, p.1) * ψ p.2 * (w (p.2 i, p.1) * ψ (update p.2 i y)) ∂ν
    · bmc h,k
  have t2 (i j) (e : i ≠ j) : ∫ x, an2 ν w i j ψ x^2 ∂PI ν = ν.real .univ^2*∫ x, F x*F (T i (U j x)) ∂μ := by
    have B := an2b (ν := ν) h k i j
    --> B : BM (an2 ν w i j ψ)
    have : ∫ x, F x*F (T i (U j x)) ∂μ = ∫ x, w (x i,x j)*ψ x*an2 ν w i j ψ x ∂PI ν := by
      rw [integral_prod _ (b.mul ((b.comp (mT i).1).comp (mU j).1)).int]; congr 1; ext x
      --> x : Fin 10 → Space
      --> ⊢ ∫ (y : Space × Space), F (x, y) * F (T i (U j (x, y))) ∂ν.prod ν = w (x i, x j) * ψ x * an2 ν w i j ψ x
      rw [an2,← integral_const_mul]; congr 1; ext y; simp [F,T,U,e,update_comm e]; /-> y : Space × Space  ⊢ w y * ψ x * (w (x i, x j) * ψ (update (update x j y.2) i y.1)) = w (x i, x j) * ψ x * (w y * ψ (update (update x j y.2) i y.1)) -/ ring
    rw [this,← (slc2 (by bmc h) i j).2]; congr 1; ext x
    --> x : Fin 10 → Space
    --> ⊢ an2 ν w i j ψ x ^ 2 = (fun x => ∫ (y : Space × Space), w (update (update x i y.1) j y.2 i, update (update x i y.1) j y.2 j) * ψ (update (update x i y.1) j y.2) * an2 ν w i j ψ (update (update x i y.1) j y.2) ∂ν.prod ν) x
    have this (y z) : an2 ν w i j ψ (update (update x i y) j z) = an2 ν w i j ψ x := by simp [an2,update_comm e.symm]
    simp only [this,integral_mul_const,update_self,update_of_ne e,pow_two]; /-> ⊢ an2 ν w i j ψ x * an2 ν w i j ψ x = (∫ (a : Space × Space), w (a.1, a.2) * ψ (update (update x i a.1) j a.2) ∂ν.prod ν) * an2 ν w i j ψ x -/ rfl
  rw [t0,Finset.sum_congr rfl fun i hi => Finset.sum_congr rfl fun j hj => t2 i j (updn hi hj)]
  --> ⊢ … ≤ ν.real Set.univ ^ 2 * ∫ (x : (Fin 10 → Space) × Space × Space), F x * F x ∂μ + ∑ i ∈ Up, ∑ j ∈ Upᶜ, ν.real Set.univ ^ 2 * ∫ (x : (Fin 10 → Space) × Space × Space), F x * F (T i (U j x)) ∂μ
  simp only [t1,← Finset.mul_sum]; rw [← Finset.sum_add_sum_compl Up]
  --> ⊢ ν.real Set.univ * (ν.real Set.univ * (∑ i ∈ Up, ∫ (x : (Fin 10 → Space) × Space × Space), F x * F (T i x) ∂μ + ∑ i ∈ Upᶜ, ∫ (x : (Fin 10 → Space) × Space × Space), F x * F (T i x) ∂μ)) ≤ … + ν.real Set.univ ^ 2 * ∑ i ∈ Up, ∑ i_1 ∈ Upᶜ, ∫ (x : (Fin 10 → Space) × Space × Space), F x * F (T i (U i_1 x)) ∂μ
  linarith [mul_nonneg (sq_nonneg (ν.real .univ)) P]
def Nf (ν : Measure Space) (ψ : Conf → ℝ) (f : Space → ℝ) : ℝ := ∑ i, ∫ x, an ν f i ψ x^2 ∂PI ν
lemma Nf_le (h : BM f) (k : BM ψ) (p : Pauli 5 ψ) (n : ∫ x, ψ x^2 ∂PI ν = 1) : Nf ν ψ f ≤ ν.real .univ*(2*∫ y, f y^2 ∂ν) := by
  have a := pauli (ν := ν) h k (anti_of p).1; have b := pauli (ν := ν) h k (anti_of p).2
  --> a : ∑ i ∈ Up, ∫ (x : Fin 10 → Space), an ν f i ψ x ^ 2 ∂PI ν ≤ ν.real Set.univ * ((∫ (y : Space), f y ^ 2 ∂ν) * ∫ (x : Fin 10 → Space), ψ x ^ 2 ∂PI ν)
  --> b : ∑ i ∈ Upᶜ, ∫ (x : Fin 10 → Space), an ν f i ψ x ^ 2 ∂PI ν ≤ ν.real Set.univ * ((∫ (y : Space), f y ^ 2 ∂ν) * ∫ (x : Fin 10 → Space), ψ x ^ 2 ∂PI ν)
  rw [n] at a b; rw [Nf,← Finset.sum_add_sum_compl Up]; /-> a : ∑ i ∈ Up, ∫ (x : Fin 10 → Space), an ν f i ψ x ^ 2 ∂PI ν ≤ ν.real Set.univ * ((∫ (y : Space), f y ^ 2 ∂ν) * 1);  b : … ≤ ν.real Set.univ * ((∫ (y : Space), f y ^ 2 ∂ν) * 1)  ⊢ ∑ i ∈ Up, ∫ (x : Fin 10 → Space), an ν f i ψ x ^ 2 ∂PI ν + ∑ i ∈ Upᶜ, ∫ (x : Fin 10 → Space), an ν f i ψ x ^ 2 ∂PI ν ≤ … -/ linarith
lemma dbl (h : BM f) (k : BM ψ) {I} (a : Anti I ψ) {i} (hi : i ∉ I) (n : ∫ y, f y^2 ∂ν ≤ 1) : ∑ j ∈ I, ∫ x, an2 ν (fun y => f y.1*f y.2) j i ψ x^2 ∂PI ν ≤ ν.real .univ*∫ x, an ν f i ψ x^2 ∂PI ν := by
  have this (j x) : an2 ν (fun y => f y.1*f y.2) j i ψ x = an ν f j (an ν f i ψ) x := by
    rw [an2,integral_prod]; simp only [an,mul_assoc,integral_const_mul]; apply BM.int; /-> ⊢ BM fun y => f y.1 * f y.2 * ψ (update (update x j y.1) i y.2) -/ bmc h,k
  simp only [this]
  --> ⊢ ∑ x ∈ I, ∫ (x_1 : Fin 10 → Space), an ν f x (an ν f i ψ) x_1 ^ 2 ∂PI ν ≤ …
  refine (pauli h (anb h k i) fun j hj l hl e x y => ?_).trans (mul_le_mul_of_nonneg_left (mul_le_of_le_one_left (by positivity) n) measureReal_nonneg)
  --> j : Fin 10;  hj : j ∈ I;  l : Fin 10;  hl : l ∈ I;  e : j ≠ l;  x : Fin 10 → Space;  y : Space
  --> ⊢ an ν f i ψ (update (update x l y) j (x l)) = -an ν f i ψ (update x j y)
  have u : j ≠ i := by grind
  have v : l ≠ i := by grind
  simp only [an,← integral_neg,update_comm u,update_comm v,← mul_neg,← a j hj l hl e,update_of_ne v]
set_option maxHeartbeats 1000000 in
lemma gem {s t w : Space × Space → ℝ} {v : Space → ℝ} {a b c S : ℝ} (hs : BM s) (ht : BM t) (h : BM f) (k : BM ψ) (p : Pauli 5 ψ) (n : ∫ x, ψ x^2 ∂PI ν = 1) (V : 0 < ν.real .univ)
    (s0 : ∀ y, 0 ≤ s y) (hw : ∀ y, w y = a*(s y*t y)+b*(f y.1*f y.2)) (sy : ∀ x y, w (x,y) = w (y,x)) (nf : ∫ y, f y^2 ∂ν ≤ 1)
    (hS : ∫ y, s y*t y^2 ∂ν.prod ν = S) (hv : ∀ y, v y = ∫ z, f z*w (y,z) ∂ν) (c0 : 0 ≤ c) (hq : ∀ x y : ℝ, ∃ l, (a*x+b*y)^2 ≤ 2*l*x-l^2*S+c*y^2) :
    Nf ν ψ v-c/2*Nf ν ψ f ≤ ν.real .univ*((∫ y, w y^2 ∂ν.prod ν)+∑ i ∈ Up, ∑ j ∈ Upᶜ, ∫ x, s (x i,x j)*ψ x^2 ∂PI ν) := by
  have wb : BM w := by rw [funext hw]; /-> ⊢ BM fun x => a * (s x * t x) + b * (f x.1 * f x.2) -/ bmc h
  have vb : BM v := by rw [funext hv]; /-> ⊢ BM fun x => ∫ (z : Space), f z * w (x, z) ∂ν -/ bmc h,wb
  have fb : BM fun y : Space × Space => f y.1*f y.2 := by bmc h
  have Q := qcond (ν := ν) wb sy k p
  --> Q : ν.real Set.univ * ∑ i, ∫ (z : Space), ∫ (x : Fin 10 → Space), an ν (fun y => w (y, z)) i ψ x ^ 2 ∂PI ν ∂ν ≤ ν.real Set.univ ^ 2 * ((∫ (x : Fin 10 → Space), ψ x ^ 2 ∂PI ν) * ∫ (y : Space × Space), w y ^ 2 ∂ν.prod ν) + ∑ i ∈ Up, ∑ j ∈ Upᶜ, ∫ (x : Fin 10 → Space), an2 ν w i j ψ x ^ 2 ∂PI ν
  have h1 : Nf ν ψ v ≤ ∑ i, ∫ z, ∫ x, an ν (fun y => w (y,z)) i ψ x^2 ∂PI ν ∂ν := Finset.sum_le_sum fun i _ => by
    --> i : Fin 10;  x✝ : i ∈ Finset.univ
    --> ⊢ ∫ (x : Fin 10 → Space), an ν v i ψ x ^ 2 ∂PI ν ≤ ∫ (z : Space), ∫ (x : Fin 10 → Space), an ν (fun y => w (y, z)) i ψ x ^ 2 ∂PI ν ∂ν
    rw [bsw (μ := ν) (by unfold an; beta_reduce; /-> ⊢ BM fun p => (∫ (y : Space), w (y, p.1) * ψ (update p.2 i y) ∂ν) ^ 2 -/ bmc wb,k)]
    --> ⊢ … ≤ ∫ (y : Fin 10 → Space), ∫ (x : Space), an ν (fun y => w (y, x)) i ψ y ^ 2 ∂ν ∂PI ν
    refine integral_mono (anb vb k i).sq.int (BM.int (by unfold an; beta_reduce; bmc wb,k)) fun x => le_trans (le_of_eq ?_) (bcs h (by unfold an; beta_reduce; bmc wb,k) nf)
    --> x : Fin 10 → Space
    --> ⊢ an ν v i ψ x ^ 2 = (∫ (x_1 : Space), f x_1 * an ν (fun y => w (y, x_1)) i ψ x ∂ν) ^ 2
    simp only [an,hv,← integral_const_mul,← integral_mul_const,mul_assoc]; rw [bsw]; /-> ⊢ BM fun p => f p.2 * (w (p.1, p.2) * ψ (update x i p.1)) -/ bmc h,wb,k
  have h2 (i j) (e : i ≠ j) := (an2b (ν := ν) wb k i j).sq.int.hi.le ((slc2 (ν := ν) (F := fun x => s (x i,x j)*ψ x^2) (by bmc hs) i j).add ((an2b (ν := ν) fb k i j).sq.int.hi.mul c)) fun x => by
    --> i j : Fin 10;  e : i ≠ j;  x : Fin 10 → Space
    --> ⊢ an2 ν w i j ψ x ^ 2 ≤ ∫ (y : Space × Space), s (update (update x i y.1) j y.2 i, update (update x i y.1) j y.2 j) * ψ (update (update x i y.1) j y.2) ^ 2 ∂ν.prod ν + c * an2 ν (fun y => f y.1 * f y.2) i j ψ x ^ 2
    simp only [an2,update_self,update_of_ne e]
    --> ⊢ (∫ (y : Space × Space), w y * ψ (update (update x i y.1) j y.2) ∂ν.prod ν) ^ 2 ≤ ∫ (y : Space × Space), s (y.1, y.2) * … ∂ν.prod ν + c * (∫ (y : Space × Space), f y.1 * f y.2 * ψ (update (update x i y.1) j y.2) ∂ν.prod ν) ^ 2
    have P : BM fun y : Space × Space => ψ (update (update x i y.1) j y.2) := by bmc k
    have A := (((hs.mul ht).mul P).int (μ := ν.prod ν)).hi
    --> A : HI (ν.prod ν) (fun x_1 => s x_1 * t x_1 * ψ (update (update x i x_1.1) j x_1.2)) (∫ (x_1 : Space × Space), s x_1 * t x_1 * ψ (update (update x i x_1.1) j x_1.2) ∂ν.prod ν)
    rw [(wb.mul P).int.hi.eq ((A.mul a).add ((fb.mul P).int.hi.mul b)) fun y => by rw [hw]; /-> y : Space × Space  ⊢ (a * (s y * t y) + b * (f y.1 * f y.2)) * ψ (update (update x i y.1) j y.2) = a * (s y * t y * ψ (update (update x i y.1) j y.2)) + b * (f y.1 * f y.2 * ψ (update (update x i y.1) j y.2)) -/ ring]
    --> ⊢ (a * ∫ (x_1 : Space × Space), s x_1 * t x_1 * ψ (update (update x i x_1.1) j x_1.2) ∂ν.prod ν + b * ∫ (x_1 : Space × Space), f x_1.1 * f x_1.2 * ψ (update (update x i x_1.1) j x_1.2) ∂ν.prod ν) ^ 2 ≤ …
    refine (hq _ _).choose_spec.trans (add_le_add_left ?_ _)
    --> ⊢ 2 * ⋯.choose * … - ⋯.choose ^ 2 * S ≤ …
    generalize Exists.choose _ = l
    --> l : ℝ  ⊢ 2 * l * … - l ^ 2 * S ≤ …
    rw [← hS]
    --> ⊢ … - l ^ 2 * ∫ (y : Space × Space), s y * t y ^ 2 ∂ν.prod ν ≤ …
    exact ((A.mul _).sub ((hs.mul ht.sq).int.hi.mul _)).le (hs.mul P.sq).int.hi fun y => by linarith [mul_nonneg (s0 y) (sq_nonneg (ψ (update (update x i y.1) j y.2)-l*t y))]
  --> h2 : ∀ (i j : Fin 10), i ≠ j → ∫ (x : Fin 10 → Space), an2 ν w i j ψ x ^ 2 ∂PI ν ≤ ν.real Set.univ ^ 2 * ∫ (x : Fin 10 → Space), s (x i, x j) * ψ x ^ 2 ∂PI ν + c * ∫ (x : Fin 10 → Space), an2 ν (fun y => f y.1 * f y.2) i j ψ x ^ 2 ∂PI ν
  replace h2 := Finset.sum_le_sum fun i hi => Finset.sum_le_sum fun j hj => h2 i j (updn hi hj)
  --> h2 : ∑ i ∈ Up, ∑ i_1 ∈ Upᶜ, ∫ (x : Fin 10 → Space), an2 ν w i i_1 ψ x ^ 2 ∂PI ν ≤ ∑ i ∈ Up, ∑ i_1 ∈ Upᶜ, (ν.real Set.univ ^ 2 * ∫ (x : Fin 10 → Space), s (x i, x i_1) * ψ x ^ 2 ∂PI ν + c * ∫ (x : Fin 10 → Space), an2 ν (fun y => f y.1 * f y.2) i i_1 ψ x ^ 2 ∂PI ν)
  have h3 := Finset.sum_le_sum fun j hj => dbl h k (anti_of p).1 (i := j) (Finset.mem_compl.1 hj) nf
  --> h3 : ∑ i ∈ Upᶜ, ∑ j ∈ Up, ∫ (x : Fin 10 → Space), an2 ν (fun y => f y.1 * f y.2) j i ψ x ^ 2 ∂PI ν ≤ ∑ i ∈ Upᶜ, ν.real Set.univ * ∫ (x : Fin 10 → Space), an ν f i ψ x ^ 2 ∂PI ν
  have h4 := Finset.sum_le_sum (s := Up) fun j hj => dbl h k (anti_of p).2 (i := j) (by simpa using hj) nf
  --> h4 : ∑ i ∈ Up, ∑ j ∈ Upᶜ, ∫ (x : Fin 10 → Space), an2 ν (fun y => f y.1 * f y.2) j i ψ x ^ 2 ∂PI ν ≤ ∑ i ∈ Up, ν.real Set.univ * ∫ (x : Fin 10 → Space), an ν f i ψ x ^ 2 ∂PI ν
  have e (i j) (e : i ≠ j) : ∫ x, an2 ν (fun y => f y.1*f y.2) j i ψ x^2 ∂PI ν = ∫ x, an2 ν (fun y => f y.1*f y.2) i j ψ x^2 ∂PI ν := by
    congr 1; ext x; rw [an2,← integral_prod_swap]; /-> x : Fin 10 → Space  ⊢ (∫ (z : Space × Space), f z.swap.1 * f z.swap.2 * ψ (update (update x j z.swap.1) i z.swap.2) ∂ν.prod ν) ^ 2 = … -/ simp [an2,update_comm e,mul_comm]
  rw [Finset.sum_congr rfl fun i hi => Finset.sum_congr rfl fun j hj => e i j (updn hi hj)] at h4
  --> h4 : ∑ i ∈ Up, ∑ j ∈ Upᶜ, ∫ (x : Fin 10 → Space), an2 ν (fun y => f y.1 * f y.2) i j ψ x ^ 2 ∂PI ν ≤ …
  rw [Finset.sum_comm] at h3
  --> h3 : ∑ y ∈ Up, ∑ x ∈ Upᶜ, ∫ (x_1 : Fin 10 → Space), an2 ν (fun y => f y.1 * f y.2) y x ψ x_1 ^ 2 ∂PI ν ≤ …
  simp only [Finset.sum_add_distrib,← Finset.mul_sum] at h2 h3 h4
  --> h2 : … ≤ ν.real Set.univ ^ 2 * ∑ i ∈ Up, ∑ i_1 ∈ Upᶜ, … + c * ∑ i ∈ Up, ∑ i_1 ∈ Upᶜ, …
  --> h3 : … ≤ ν.real Set.univ * ∑ i ∈ Upᶜ, …;  h4 : … ≤ ν.real Set.univ * ∑ i ∈ Up, …
  have h5 := add_le_add h4 h3
  --> h5 : ∑ i ∈ Up, ∑ j ∈ Upᶜ, ∫ (x : Fin 10 → Space), an2 ν (fun y => f y.1 * f y.2) i j ψ x ^ 2 ∂PI ν + ∑ y ∈ Up, ∑ x ∈ Upᶜ, ∫ (x_1 : Fin 10 → Space), an2 ν (fun y => f y.1 * f y.2) y x ψ x_1 ^ 2 ∂PI ν ≤ ν.real Set.univ * ∑ i ∈ Up, ∫ (x : Fin 10 → Space), an ν f i ψ x ^ 2 ∂PI ν + ν.real Set.univ * ∑ i ∈ Upᶜ, ∫ (x : Fin 10 → Space), an ν f i ψ x ^ 2 ∂PI ν
  rw [← mul_add,Finset.sum_add_sum_compl,← Nf] at h5
  --> h5 : … ≤ ν.real Set.univ * Nf ν ψ f
  rw [n] at Q
  --> Q : … ≤ ν.real Set.univ ^ 2 * (1 * …) + …
  apply le_of_mul_le_mul_left _ V
  --> ⊢ ν.real Set.univ * (Nf ν ψ v - c / 2 * Nf ν ψ f) ≤ ν.real Set.univ * (ν.real Set.univ * …)
  linarith [mul_le_mul_of_nonneg_left h5 c0,mul_le_mul_of_nonneg_left h1 V.le]
end
def Vn (y : Space) : ℝ := -6/‖y-RA‖-6/‖y-RB‖
def Wi (i : Fin 10) (x : Conf) : ℝ := Vn (x i)+∑ j, 1/‖x i-x j‖
lemma tri (f : Fin 10 → Fin 10 → ℝ) (d : ∀ i, f i i = 0) : ∑ i, ∑ j, f i j = ∑ i, ∑ j ∈ Finset.Iio i, (f i j+f j i) := by
  simp only [Finset.sum_add_distrib]; simp only [← Finset.filter_gt_eq_Iio,Finset.sum_filter]
  --> ⊢ ∑ i, ∑ j, f i j = (∑ x, ∑ a, if a < x then f x a else 0) + ∑ x, ∑ a, if a < x then f a x else 0
  rw [Finset.sum_comm (f := fun i j => if j < i then f j i else 0)]; simp only [← Finset.sum_add_distrib]
  --> ⊢ ∑ i, ∑ j, f i j = ∑ x, ∑ x_1, ((if x_1 < x then f x x_1 else 0) + if x < x_1 then f x x_1 else 0)
  refine Finset.sum_congr rfl fun i _ => Finset.sum_congr rfl fun j _ => ?_
  --> i : Fin 10;  x✝¹ : i ∈ Finset.univ;  j : Fin 10;  x✝ : j ∈ Finset.univ
  --> ⊢ f i j = (if j < i then f i j else 0) + if i < j then f i j else 0
  rcases lt_trichotomy i j with h|h|h
  --> h : i < j
  · simp [h,h.not_gt]
  --> h : i = j
  · simp [h,d]
  --> h : j < i
  · simp [h,h.not_gt]
lemma coul2 (x : Conf) : coulomb nuclei x = ∑ i, (Vn (x i)+1/2*∑ j, 1/‖x i-x j‖) := by
  have this (i j) : 1/‖x i-x j‖+1/‖x j-x i‖ = 2*(1/‖x i-x j‖) := by rw [norm_sub_rev]; /-> ⊢ 1 / ‖x j - x i‖ + 1 / ‖x j - x i‖ = 2 * (1 / ‖x j - x i‖) -/ ring
  rw [Finset.sum_add_distrib,← Finset.mul_sum,tri _ (by simp),Finset.mul_sum,← Finset.sum_add_distrib]
  --> ⊢ coulomb nuclei x = ∑ x_1, (Vn (x x_1) + 1 / 2 * ∑ j < x_1, (1 / ‖x x_1 - x j‖ + 1 / ‖x j - x x_1‖))
  refine Finset.sum_congr rfl fun i _ => ?_
  --> i : Fin 10;  x✝ : i ∈ Finset.univ
  --> ⊢ ∑ j < i, 1 / ‖x i - x j‖ - (List.map (fun n => n.1 / ‖x i - n.2‖) nuclei).sum = Vn (x i) + 1 / 2 * ∑ j < i, (1 / ‖x i - x j‖ + 1 / ‖x j - x i‖)
  simp only [this,← Finset.mul_sum]; simp [nuclei,Vn,RA,RB]; /-> ⊢ ∑ x_1 < i, ‖x i - x x_1‖⁻¹ - (6 / ‖x i - !₂[0, 0, -1.274]‖ + 6 / ‖x i - !₂[0, 0, 1.274]‖) = -6 / ‖x i - !₂[0, 0, 1.274]‖ - 6 / ‖x i - !₂[0, 0, -1.274]‖ + ∑ x_1 < i, ‖x i - x x_1‖⁻¹ -/ ring
lemma coul3 (x : Conf) (i y) : coulomb nuclei (update x i y)-Wi i (update x i y) = coulomb nuclei x-Wi i x := by
  have this (x : Conf) : coulomb nuclei x-Wi i x = ∑ j, Vn (x (i.succAbove j))+1/2*∑ j, ∑ k, 1/‖x (i.succAbove j)-x (i.succAbove k)‖ := by
    simp only [coul2,Wi,Fin.sum_univ_succAbove _ i,Finset.sum_add_distrib,← Finset.mul_sum,sub_self,norm_zero,div_zero]
    --> ⊢ Vn (x i) + 1 / 2 * (0 + ∑ i_1, 1 / ‖x i - x (i.succAbove i_1)‖) + (∑ x_1, Vn (x (i.succAbove x_1)) + 1 / 2 * (∑ x_1, 1 / ‖x (i.succAbove x_1) - x i‖ + ∑ x_1, ∑ i_1, 1 / ‖x (i.succAbove x_1) - x (i.succAbove i_1)‖)) - (Vn (x i) + (0 + ∑ i_1, 1 / ‖x i - x (i.succAbove i_1)‖)) = ∑ x_1, Vn (x (i.succAbove x_1)) + 1 / 2 * ∑ x_1, ∑ i_1, 1 / ‖x (i.succAbove x_1) - x (i.succAbove i_1)‖
    simp only [norm_sub_rev (x i)]; /-> ⊢ Vn (x i) + 1 / 2 * (0 + …) + (∑ x_1, Vn (x (i.succAbove x_1)) + 1 / 2 * (∑ x_1, 1 / ‖x (i.succAbove x_1) - x i‖ + …)) - (Vn (x i) + (0 + ∑ x_1, 1 / ‖x (i.succAbove x_1) - x i‖)) = … -/ ring
  simp [this]
def er (ψ : Conf → ℝ) (i : Fin 10) (x : Conf) : ℝ := en E0 ψ x-1/2*kin ψ i x-Wi i x*ψ x^2
lemma farb {R ε : ℝ} (R0 : 0 < R) (p : 0 < ε) : ∃ b : Space → ℝ, TF b ∧ (∀ y, ‖y‖ ≤ R → y ∉ tsupport b) ∧ 0 < ∫ y, b y^2 ∧ ∫ y, ∑ k, DD (e3 k) b y^2 ≤ ε*∫ y, b y^2 := by
  let B : ContDiffBump (e3 0) := ⟨1/4,1/2,by norm_num,by norm_num⟩
  have T : TF (B : Space → ℝ) := ⟨B.contDiff,B.hasCompactSupport⟩
  have P : 0 < ∫ x, B x^2 := integral_pos_of_integrable_nonneg_nonzero (x := e3 0) (T.c.pow 2) T.i2 (fun x => sq_nonneg _) (by rw [B.one_of_mem_closedBall (by simp [B])]; /-> ⊢ 1 ^ 2 ≠ 0 -/ simp)
  have a : ∀ᶠ t in 𝓝 (0:ℝ), t*R < 1/2 := ContinuousAt.eventually_lt (by fun_prop) (by fun_prop) (by simp)
  have b : ∀ᶠ t in 𝓝 (0:ℝ), t^2*(∫ y, ∑ k, DD (e3 k) B y^2) < ε*∫ x, B x^2 := ContinuousAt.eventually_lt (by fun_prop) (by fun_prop) (by simpa using mul_pos p P)
  obtain ⟨t,t0,a,b⟩ := (a.and b).exists_gt
  --> t : ℝ;  t0 : 0 < t;  a : t * R < 1 / 2
  --> b : t ^ 2 * ∫ (y : Space), ∑ k, DD (e3 k) (↑B) y ^ 2 < ε * ∫ (x : Space), ↑B x ^ 2
  have sc (f : Space → ℝ) := Measure.integral_comp_smul_of_nonneg volume f t (hR := t0.le)
  --> sc : ∀ (f : Space → ℝ), ∫ (x : Space), f (t • x) = (t ^ Module.finrank ℝ Space)⁻¹ • ∫ (x : Space), f x
  refine ⟨fun y => B (t • y),⟨T.s.comp (contDiff_const_smul t),T.k.comp_smul t0.ne'⟩,fun y hy m => ?_,?_,?_⟩
  --> y : Space;  hy : ‖y‖ ≤ R;  m : y ∈ tsupport fun y => ↑B (t • y)  ⊢ False
  · have : t • y ∈ tsupport B := tsupport_comp_subset_preimage (B : Space → ℝ) (continuous_const_smul t) m
    rw [B.tsupport_eq,mem_closedBall_iff_norm'] at this
    --> this : ‖e3 0 - t • y‖ ≤ B.rOut
    have : _ ≤ (1/2:ℝ) := (norm_sub_norm_le _ _).trans this
    --> this : ‖e3 0‖ - ‖t • y‖ ≤ 1 / 2
    simp [e3,norm_smul,abs_of_pos t0] at this; /-> this : 1 ≤ 2⁻¹ + t * ‖y‖ -/ nlinarith
  --> ⊢ 0 < ∫ (y : Space), (fun y => ↑B (t • y)) y ^ 2
  · rw [sc fun y => B y^2,smul_eq_mul]; /-> ⊢ 0 < (t ^ Module.finrank ℝ Space)⁻¹ * ∫ (x : Space), ↑B x ^ 2 -/ positivity
  --> ⊢ ∫ (y : Space), ∑ k, DD (e3 k) (fun y => ↑B (t • y)) y ^ 2 ≤ ε * ∫ (y : Space), (fun y => ↑B (t • y)) y ^ 2
  · have this (k y) : DD (e3 k) (fun y => B (t • y)) y = t*DD (e3 k) B (t • y) := by simp [DD,fderiv_comp_smul]
    simp only [this,mul_pow,← Finset.mul_sum,integral_const_mul]
    --> ⊢ t ^ 2 * ∫ (a : Space), ∑ i, DD (e3 i) (↑B) (t • a) ^ 2 ≤ ε * ∫ (y : Space), ↑B (t • y) ^ 2
    rw [sc fun y => B y^2,sc fun y => ∑ k, DD (e3 k) B y^2,mul_smul_comm,mul_smul_comm]
    --> ⊢ (t ^ Module.finrank ℝ Space)⁻¹ • (t ^ 2 * ∫ (x : Space), ∑ k, DD (e3 k) (↑B) x ^ 2) ≤ (t ^ Module.finrank ℝ Space)⁻¹ • (ε * ∫ (x : Space), ↑B x ^ 2)
    exact smul_le_smul_of_nonneg_left b.le (by positivity)
lemma TF.rad {ψ : Conf → ℝ} (T : TF ψ) : ∃ R > 0, ∀ x ∈ tsupport ψ, ∀ i, ‖x i‖ ≤ R := by
  obtain ⟨R,p,h⟩ := T.k.isBounded.exists_pos_norm_le
  --> R : ℝ;  p : R > 0;  h : ∀ x ∈ tsupport ψ, ‖x‖ ≤ R
  exact ⟨R,p,fun x hx i => (norm_le_pi_norm x i).trans (h x hx)⟩
lemma sqsum (f : Fin 10 → ℝ) (h : ∀ i j, i ≠ j → f i = 0 ∨ f j = 0) : (∑ i, f i)^2 = ∑ i, f i^2 := by
  simp only [pow_two,Finset.sum_mul_sum]
  --> ⊢ ∑ i, ∑ j, f i * f j = ∑ x, f x * f x
  exact Finset.sum_congr rfl fun i _ => Fintype.sum_eq_single i fun j e => mul_eq_zero.2 (h i j e.symm)
set_option maxHeartbeats 1000000 in
lemma ioniz {ψ g} (s : Mol.IsState ψ) (G : Ni g) (g0 : ∀ y, 0 ≤ g y) : ∃ c, 0 ≤ c ∧ HI volume (fun x => ∑ i, g (x i)*er ψ i x) c := by
  have T := stf s
  --> T : TF ψ
  have I (i) : Integrable (er ψ i) := by
    have this (j) : Integrable fun x => ψ x^2/‖x i-x j‖ := by
      rcases lt_trichotomy i j with h|h|h
      --> h : i < j
      · simpa [ell,oth,h,norm_sub_rev] using T.ic (j,.inl i)
      --> h : i = j
      · simp [h]
      --> h : j < i
      · simpa [ell,oth,h] using T.ic (i,.inl j)
    refine ((T.he _).1.sub ((T.ik i).const_mul _)).sub (((((T.ic (i,.inr true)).hi.add (T.ic (i,.inr false)).hi).mul (-6)).add (HI.usum fun j => (this j).hi)).cg (fun x => ?_) rfl).1
    --> x : Fin 10 → Space
    --> ⊢ -6 * (ψ x ^ 2 / ‖ell (i, Sum.inr true) x‖ + ψ x ^ 2 / ‖ell (i, Sum.inr false) x‖) + ∑ i_1, ψ x ^ 2 / ‖x i - x i_1‖ = Wi i x * ψ x ^ 2
    simp [Wi,Vn,ell,oth,div_eq_mul_inv,← Finset.mul_sum]; /-> ⊢ -(6 * (ψ x ^ 2 * ‖x i - RA‖⁻¹ + ψ x ^ 2 * ‖x i - RB‖⁻¹)) + ψ x ^ 2 * ∑ i_1, ‖x i - x i_1‖⁻¹ = (-(6 * ‖x i - RA‖⁻¹) - 6 * ‖x i - RB‖⁻¹ + ∑ i_1, ‖x i - x i_1‖⁻¹) * ψ x ^ 2 -/ ring
  have A (i) := ((G.i i).imul (I i)).hi
  --> A : ∀ (i : Fin 10), HI volume (fun x => g (x i) * er ψ i x) (∫ (x : Fin 10 → Space), g (x i) * er ψ i x ∂volume)
  have B (i) := ((G.i i).imul T.i2).hi
  --> B : ∀ (i : Fin 10), HI volume (fun x => g (x i) * ψ x ^ 2) (∫ (x : Fin 10 → Space), g (x i) * ψ x ^ 2 ∂volume)
  refine ⟨_,?_,HI.usum A⟩
  --> ⊢ 0 ≤ ∑ i, ∫ (x : Fin 10 → Space), g (x i) * er ψ i x ∂volume
  have lim (a b : ℝ) (h : ∀ ε > 0, 0 ≤ a+11*ε*b) : 0 ≤ a :=
    ge_of_tendsto (x := 𝓝[>] (0:ℝ)) ((Continuous.tendsto' (by fun_prop) 0 a (by simp)).mono_left nhdsWithin_le_nhds) (eventually_nhdsWithin_of_forall h)
  refine lim _ (∑ i, ∫ x, g (x i)*ψ x^2) fun ε p => ?_
  --> ε : ℝ;  p : ε > 0  ⊢ 0 ≤ … + 11 * ε * ∑ i, ∫ (x : Fin 10 → Space), g (x i) * ψ x ^ 2
  obtain ⟨R,R0,hR⟩ := T.rad
  --> R : ℝ;  R0 : R > 0;  hR : ∀ x ∈ tsupport ψ, ∀ (i : Fin 10), ‖x i‖ ≤ R
  have pi := inv_pos.2 p
  --> pi : 0 < ε⁻¹
  obtain ⟨b,tb,bs,bp,bk⟩ := farb (add_pos R0 pi) p
  --> b : Space → ℝ;  tb : TF b;  bs : ∀ (y : Space), ‖y‖ ≤ R + ε⁻¹ → y ∉ tsupport b
  --> bp : 0 < ∫ (y : Space), b y ^ 2
  --> bk : ∫ (y : Space), ∑ k, DD (e3 k) b y ^ 2 ≤ ε * ∫ (y : Space), b y ^ 2
  have Ik : Integrable fun y => ∑ k, DD (e3 k) b y^2 := by tfint tb
  have H := (HI.usum fun i => (((A i).pr tb.i2.hi).add ((B i).pr ((Ik.hi.mul (1/2)).add (tb.i2.hi.mul (10*ε))))).mp (swmp volume i))
  have := (integral_nonneg_of_ae ?_).trans_eq ((integral_prod_symm _ H.1).symm.trans H.2)
  --> this : 0 ≤ ∑ i, (((∫ (x : Fin 10 → Space), g (x i) * er ψ i x ∂volume) * ∫ (x : Space), b x ^ 2) + (∫ (x : Fin 10 → Space), g (x i) * ψ x ^ 2 ∂volume) * ((1 / 2 * ∫ (x : Space), ∑ k, DD (e3 k) b x ^ 2) + 10 * ε * ∫ (x : Space), b x ^ 2))
  · simp only [Finset.sum_add_distrib,← Finset.sum_mul] at this
    --> this : 0 ≤ ((∑ i, ∫ (x : Fin 10 → Space), g (x i) * er ψ i x ∂volume) * ∫ (x : Space), b x ^ 2) + (∑ i, ∫ (x : Fin 10 → Space), g (x i) * ψ x ^ 2 ∂volume) * …
    have q := (HI.usum B).pos fun x => Finset.sum_nonneg fun i _ => mul_nonneg (g0 _) (sq_nonneg _)
    --> q : 0 ≤ ∑ i, ∫ (x : Fin 10 → Space), g (x i) * ψ x ^ 2 ∂volume
    refine nonneg_of_mul_nonneg_right ?_ bp
    --> ⊢ 0 ≤ (∫ (y : Space), b y ^ 2) * (… + …)
    linarith [mul_le_mul_of_nonneg_left bk q,mul_nonneg q (mul_pos p bp).le]
  filter_upwards [H.1.prod_left_ae] with y hy
  --> y : Space
  --> hy : Integrable (fun x => ∑ i, (g (update x i y i) * er ψ i (update x i y) * b (x i) ^ 2 + g (update x i y i) * ψ (update x i y) ^ 2 * (1 / 2 * ∑ k, DD (e3 k) b (x i) ^ 2 + 10 * ε * b (x i) ^ 2))) (Measure.pi fun x => volume)
  --> ⊢ 0 y ≤ ∫ (x : Fin 10 → Space), ∑ i, (g (update x i y i) * er ψ i (update x i y) * b (x i) ^ 2 + g (update x i y i) * ψ (update x i y) ^ 2 * (1 / 2 * ∑ k, DD (e3 k) b (x i) ^ 2 + 10 * ε * b (x i) ^ 2)) ∂Measure.pi fun x => volume
  clear H A B
  let F (j) (x : Conf) := b (x j)*ψ (update x j y)
  have su (j) : Sm fun x : Conf => ψ (update x j y) := T.s.comp (contDiff_pi.2 fun i => by by_cases e : i = j <;> simp [e] <;> fun_prop)
  have sF (j) : Sm (F j) := (smi tb.s j).mul (su j)
  have dF (j i k x) : DD (ee i k) (F j) x = if j = i then DD (e3 k) b (x j)*ψ (update x j y) else b (x j)*DD (ee i k) ψ (update x j y) := by
    have : DD (ee i k) (fun x => ψ (update x j y)) x = if j = i then 0 else DD (ee i k) ψ (update x j y) := by
      apply dofl (su j); split_ifs with e
      --> e : j = i  ⊢ HasDerivAt (fun t => ψ (update (x + t • ee i k) j y)) 0 0
      · refine (hasDerivAt_const _ (ψ (update x j y))).congr_of_eventuallyEq (.of_forall fun t => congrArg ψ (funext fun l => ?_))
        --> t : ℝ;  l : Fin 10  ⊢ update (x + t • ee i k) j y l = update x j y l
        by_cases f : l = i <;> simp [e,f,ee]
      --> e : ¬j = i  ⊢ HasDerivAt (fun t => ψ (update (x + t • ee i k) j y)) (DD (ee i k) ψ (update x j y)) 0
      · refine (dline T.s _ _).congr_of_eventuallyEq (.of_forall fun t => congrArg ψ (funext fun l => ?_))
        --> t : ℝ;  l : Fin 10  ⊢ update (x + t • ee i k) j y l = (update x j y + t • ee i k) l
        by_cases f : l = j <;> simp [e,f,ee]
    simp only [F,DD_mul (smi tb.s j) (su j),this,DDi tb.s]; /-> ⊢ ((if j = i then DD (e3 k) b (x j) else 0) * ψ (update x j y) + b (x j) * if j = i then 0 else DD (ee i k) ψ (update x j y)) = … -/ split_ifs <;> simp
  have z (j x) : (F j x = 0 ∧ ∀ i k, DD (ee i k) (F j) x = 0) ∨ x j ∈ tsupport b ∧ ∀ i, i ≠ j → ‖x i‖ ≤ R := by
    by_cases u : x j ∈ tsupport b
    --> u : x j ∈ tsupport b
    · by_cases v : update x j y ∈ tsupport ψ
      --> v : update x j y ∈ tsupport ψ
      · exact .inr ⟨u,fun i e => by simpa [e] using hR _ v i⟩
      --> v : update x j y ∉ tsupport ψ
      · left; simp only [dF]; /-> ⊢ F j x = 0 ∧ ∀ (i : Fin 10) (k : Fin 3), (if j = i then DD (e3 k) b (x j) * ψ (update x j y) else b (x j) * DD (ee i k) ψ (update x j y)) = 0 -/ simp [F,DD_out v,image_eq_zero_of_notMem_tsupport v]
    --> u : x j ∉ tsupport b
    · left; simp only [dF]; simp [F,DD_out u,image_eq_zero_of_notMem_tsupport u]
  have dj (x i j) (e : i ≠ j) := (z i x).imp_right fun a => (z j x).resolve_right fun c => bs _ (by linarith [c.2 i e]) a.1
  --> dj : ∀ (x : Fin 10 → Space) (i j : Fin 10), i ≠ j → (F i x = 0 ∧ ∀ (i_1 : Fin 10) (k : Fin 3), DD (ee i_1 k) (F i) x = 0) ∨ F j x = 0 ∧ ∀ (i : Fin 10) (k : Fin 3), DD (ee i k) (F j) x = 0
  have TP : TF fun x => ∑ j, F j x := by
    refine ⟨ContDiff.sum fun j _ => sF j,HasCompactSupport.intro (isCompact_univ_pi fun _ => IsCompact.union tb.k (isCompact_closedBall 0 R)) fun x hx => Finset.sum_eq_zero fun j _ => ((z j x).resolve_right fun a => hx fun i _ => ?_).1⟩
    --> x : Fin 10 → Space;  hx : x ∉ Set.univ.pi fun x => tsupport b ∪ Metric.closedBall 0 R;  j : Fin 10
    --> x✝¹ : j ∈ Finset.univ;  a : x j ∈ tsupport b ∧ ∀ (i : Fin 10), i ≠ j → ‖x i‖ ≤ R;  i : Fin 10
    --> x✝ : i ∈ Set.univ  ⊢ x i ∈ (fun x => tsupport b ∪ Metric.closedBall 0 R) i
    by_cases e : i = j
    --> e : i = j
    · exact .inl (e ▸ a.1)
    --> e : ¬i = j
    · exact .inr (mem_closedBall_zero_iff.2 (a.2 i e))
  refine (mul_nonneg (g0 y) (varp TP fun i j e f x => ?_)).trans (((TP.he E0).1.hi.mul (g y)).le hy.hi fun x => ?_)
  --> i j : Fin 10;  e : i ≠ j;  f : ↑i < 5 ↔ ↑j < 5;  x : Fin 10 → Space
  --> ⊢ ∑ j_1, F j_1 (x ∘ ⇑(Equiv.swap i j)) = -∑ j, F j x
  · beta_reduce; rw [← Equiv.sum_comp (Equiv.swap i j) (fun l => F l x),← Finset.sum_neg_distrib]
    --> ⊢ ∑ j_1, F j_1 (x ∘ ⇑(Equiv.swap i j)) = ∑ x_1, -F ((Equiv.swap i j) x_1) x
    refine Finset.sum_congr rfl fun l _ => ?_
    --> l : Fin 10;  x✝ : l ∈ Finset.univ  ⊢ F l (x ∘ ⇑(Equiv.swap i j)) = -F ((Equiv.swap i j) l) x
    simp only [F]; rw [← mul_neg,← s.2.2.1 i j e f,update_comp_eq_of_injective _ (Equiv.injective _)]; /-> ⊢ b ((x ∘ ⇑(Equiv.swap i j)) l) * ψ (update (x ∘ ⇑(Equiv.swap i j)) l y) = b (x ((Equiv.swap i j) l)) * ψ (update (x ∘ ⇑(Equiv.swap i j)) l y) -/ rfl
  --> x : Fin 10 → Space  ⊢ g y * en E0 (fun x => ∑ j, F j x) x ≤ …
  have : en E0 (fun x => ∑ j, F j x) x = ∑ j, en E0 (F j) x := by
    have k (i) : kin (fun x => ∑ j, F j x) i x = ∑ j, kin (F j) i x := by
      simp only [kin,DD_sum _ sF]; rw [Finset.sum_comm]
      --> ⊢ ∑ x_1, (∑ i_1, DD (ee i x_1) (F i_1) x) ^ 2 = ∑ y, ∑ x_1, DD (ee i y) (F x_1) x ^ 2
      exact Finset.sum_congr rfl fun k _ => sqsum _ fun a c e => (dj x a c e).imp (·.2 i k) (·.2 i k)
    simp only [en_eq,k,Finset.sum_add_distrib,← Finset.mul_sum]
    --> ⊢ 1 / 2 * ∑ x_1, ∑ j, kin (F j) x_1 x + (coulomb nuclei x - E0) * (∑ j, F j x) ^ 2 = 1 / 2 * ∑ i, ∑ i_1, kin (F i) i_1 x + (coulomb nuclei x - E0) * ∑ i, F i x ^ 2
    rw [Finset.sum_comm,sqsum (fun j => F j x) fun a c e => (dj x a c e).imp (·.1) (·.1)]
  rw [this,Finset.mul_sum]; refine Finset.sum_le_sum fun j _ => ?_
  --> j : Fin 10;  x✝ : j ∈ Finset.univ
  --> ⊢ g y * en E0 (F j) x ≤ g (update x j y j) * er ψ j (update x j y) * b (x j) ^ 2 + g (update x j y j) * ψ (update x j y) ^ 2 * (1 / 2 * ∑ k, DD (e3 k) b (x j) ^ 2 + 10 * ε * b (x j) ^ 2)
  have w : Wi j x*F j x^2 ≤ 10*ε*F j x^2 := by
    rcases z j x with a|a
    --> a : F j x = 0 ∧ ∀ (i : Fin 10) (k : Fin 3), DD (ee i k) (F j) x = 0
    · simp [a.1]
    --> a : x j ∈ tsupport b ∧ ∀ (i : Fin 10), i ≠ j → ‖x i‖ ≤ R
    refine mul_le_mul_of_nonneg_right ?_ (sq_nonneg _)
    --> ⊢ Wi j x ≤ 10 * ε
    have u : Vn (x j) ≤ 0 := by rw [Vn,neg_div,← neg_add',neg_nonpos]; /-> ⊢ 0 ≤ 6 / ‖x j - RA‖ + 6 / ‖x j - RB‖ -/ positivity
    have v : ∑ i, 1/‖x j-x i‖ ≤ ∑ i : Fin 10, ε := Finset.sum_le_sum fun i _ => by
      --> i : Fin 10;  x✝ : i ∈ Finset.univ  ⊢ 1 / ‖x j - x i‖ ≤ ε
      by_cases e : i = j
      --> e : i = j
      · simp [e,p.le]
      --> e : ¬i = j
      rw [one_div]; apply inv_le_of_inv_le₀ p
      --> ⊢ ε⁻¹ ≤ ‖x j - x i‖
      linarith [not_le.1 (mt (bs _) (not_not.2 a.1)),a.2 i e,norm_sub_norm_le (x j) (x i)]
    exact (add_le_add u v).trans (by simp)
  have c := coul3 x j y
  --> c : coulomb nuclei (update x j y) - Wi j (update x j y) = coulomb nuclei x - Wi j x
  simp only [update_self,mul_assoc (g y),← mul_add (g y)]
  --> ⊢ g y * en E0 (F j) x ≤ g y * (er ψ j (update x j y) * b (x j) ^ 2 + ψ (update x j y) ^ 2 * …)
  refine mul_le_mul_of_nonneg_left ?_ (g0 y)
  --> ⊢ en E0 (F j) x ≤ er ψ j (update x j y) * b (x j) ^ 2 + …
  simp only [er,en_eq,Fin.sum_univ_succAbove _ j,kin,dF,if_true,Fin.ne_succAbove,if_false,mul_pow,← Finset.mul_sum,← Finset.sum_mul]
  rw [sub_eq_iff_eq_add.1 c]; simp only [F] at w ⊢; /-> w : Wi j x * (b (x j) * ψ (update x j y)) ^ 2 ≤ 10 * ε * (b (x j) * ψ (update x j y)) ^ 2  ⊢ (long) -/ linarith
end
end F_C
section F_AA

def En (x l e : ℝ) : Prop := |x-l| ≤ e
lemma En.cv {x l e m f} (h : En x l e) (a : l = m) (b : e = f) : En x m f := by rwa [← a,← b]
lemma En.add {x l e y m f} (h : En x l e) (k : En y m f) : En (x+y) (l+m) (e+f) := by simp only [En,abs_le] at *; constructor <;> linarith [h.1,h.2,k.1,k.2]
lemma En.sub {x l e y m f} (h : En x l e) (k : En y m f) : En (x-y) (l-m) (e+f) := by simp only [En,abs_le] at *; constructor <;> linarith [h.1,h.2,k.1,k.2]
lemma En.sm {x l e} (h : En x l e) (k) : En (k*x) (k*l) (|k| *e) := by rw [En,← mul_sub,abs_mul]; exact mul_le_mul_of_nonneg_left h (abs_nonneg _)
lemma En.rf (x) : En x x 0 := by simp [En]
lemma En.mul {x l e y m f c r d s} (h : En x l e) (k : En y m f) (a : En x c r) (b : En y d s) : En (x*y) (c*m+d*l-c*d) (|c| *f+|d| *e+r*s) := by
  have : En ((x-c)*(y-d)) 0 (r*s) := by rw [En,sub_zero,abs_mul]; /-> ⊢ |x - c| * |y - d| ≤ r * s -/ exact mul_le_mul a b (abs_nonneg _) ((abs_nonneg _).trans a)
  exact le_trans (le_of_eq (congrArg abs (by ring))) (((k.sm c).add (h.sm d)).add this)
lemma En.dr {x l e c p} (h : En x (l+c*p) e) (b : |p| ≤ 1) : En x l (e+|c|) := by
  have : |c*p| ≤ |c| := by rw [abs_mul]; /-> ⊢ |c| * |p| ≤ |c| -/ exact mul_le_of_le_one_right (abs_nonneg _) b
  rw [En] at *; rw [abs_le] at h this ⊢; /-> h : -e ≤ x - (l + c * p) ∧ x - (l + c * p) ≤ e;  this : -|c| ≤ c * p ∧ c * p ≤ |c|  ⊢ -(e + |c|) ≤ x - l ∧ x - l ≤ e + |c| -/ constructor <;> linarith [h.1,h.2,this.1,this.2]
lemma En.lo {x c r} (h : En x c r) : c-r ≤ x := by linarith [(abs_le.1 h).1]
lemma En.up {x c r} (h : En x c r) : x ≤ c+r := by linarith [(abs_le.1 h).2]
lemma En.ab {x c r} (h : En x c r) : |x| ≤ |c|+r := by unfold En at h; linarith [abs_sub_abs_le_abs_sub x c]
structure Sy where
  v : ℝ
  b : |v| ≤ 1
structure F2 (p1 p2 : Sy) (x a0 a1 a2 a3 : ℝ) : Prop where
  e : En x (a0+a1*p1.v+a2*p2.v) a3
section
variable {p1 p2 : Sy} {x y r s a0 a1 a2 a3 b0 b1 b2 b3 : ℝ}
lemma F2.cg (h : F2 p1 p2 x a0 a1 a2 a3) (e : x = y) : F2 p1 p2 y a0 a1 a2 a3 := e ▸ h
lemma F2.rad (h : F2 p1 p2 x a0 a1 a2 a3) : En x a0 ((a3 + (|a1|)) + (|a2|)) := ((h.e.dr p2.b).dr p1.b).cv rfl (by ring)
lemma F2.add (h : F2 p1 p2 x a0 a1 a2 a3) (g : F2 p1 p2 y b0 b1 b2 b3) : F2 p1 p2 (x+y) (a0 + b0) (a1 + b1) (a2 + b2) (a3 + b3) := ⟨(h.e.add g.e).cv (by ring) (by ring)⟩
lemma F2.sub (h : F2 p1 p2 x a0 a1 a2 a3) (g : F2 p1 p2 y b0 b1 b2 b3) : F2 p1 p2 (x-y) (a0 - b0) (a1 - b1) (a2 - b2) (a3 + b3) := ⟨(h.e.sub g.e).cv (by ring) (by ring)⟩
lemma F2.sm (h : F2 p1 p2 x a0 a1 a2 a3) (k : ℝ) : F2 p1 p2 (k*x) (k * a0) (k * a1) (k * a2) ((|k|) * a3) := ⟨(h.e.sm k).cv (by ring) (by ring)⟩
lemma F2.ac (h : F2 p1 p2 x a0 a1 a2 a3) (k : ℝ) : F2 p1 p2 (x+k) (a0 + k) a1 a2 a3 := ⟨(h.e.add (.rf k)).cv (by ring) (by ring)⟩
lemma F2.mul (h : F2 p1 p2 x a0 a1 a2 a3) (g : F2 p1 p2 y b0 b1 b2 b3) (u : En x a0 r) (v : En y b0 s) : F2 p1 p2 (x*y) (a0 * b0) ((a0 * b1) + (b0 * a1)) ((a0 * b2) + (b0 * a2)) ((((|a0|) * b3) + ((|b0|) * a3)) + (r * s)) := ⟨(h.e.mul g.e u v).cv (by ring) (by ring)⟩
end
structure F4 (p1 p2 p3 p4 : Sy) (x a0 a1 a2 a3 a4 a5 : ℝ) : Prop where
  e : En x (a0+a1*p1.v+a2*p2.v+a3*p3.v+a4*p4.v) a5
section
variable {p1 p2 p3 p4 : Sy} {x y r s a0 a1 a2 a3 a4 a5 b0 b1 b2 b3 b4 b5 : ℝ}
lemma F4.cg (h : F4 p1 p2 p3 p4 x a0 a1 a2 a3 a4 a5) (e : x = y) : F4 p1 p2 p3 p4 y a0 a1 a2 a3 a4 a5 := e ▸ h
lemma F4.rad (h : F4 p1 p2 p3 p4 x a0 a1 a2 a3 a4 a5) : En x a0 ((((a5 + (|a1|)) + (|a2|)) + (|a3|)) + (|a4|)) := ((((h.e.dr p4.b).dr p3.b).dr p2.b).dr p1.b).cv rfl (by ring)
lemma F4.add (h : F4 p1 p2 p3 p4 x a0 a1 a2 a3 a4 a5) (g : F4 p1 p2 p3 p4 y b0 b1 b2 b3 b4 b5) : F4 p1 p2 p3 p4 (x+y) (a0 + b0) (a1 + b1) (a2 + b2) (a3 + b3) (a4 + b4) (a5 + b5) := ⟨(h.e.add g.e).cv (by ring) (by ring)⟩
lemma F4.sub (h : F4 p1 p2 p3 p4 x a0 a1 a2 a3 a4 a5) (g : F4 p1 p2 p3 p4 y b0 b1 b2 b3 b4 b5) : F4 p1 p2 p3 p4 (x-y) (a0 - b0) (a1 - b1) (a2 - b2) (a3 - b3) (a4 - b4) (a5 + b5) := ⟨(h.e.sub g.e).cv (by ring) (by ring)⟩
lemma F4.sm (h : F4 p1 p2 p3 p4 x a0 a1 a2 a3 a4 a5) (k : ℝ) : F4 p1 p2 p3 p4 (k*x) (k * a0) (k * a1) (k * a2) (k * a3) (k * a4) ((|k|) * a5) := ⟨(h.e.sm k).cv (by ring) (by ring)⟩
lemma F4.ac (h : F4 p1 p2 p3 p4 x a0 a1 a2 a3 a4 a5) (k : ℝ) : F4 p1 p2 p3 p4 (x+k) (a0 + k) a1 a2 a3 a4 a5 := ⟨(h.e.add (.rf k)).cv (by ring) (by ring)⟩
lemma F4.mul (h : F4 p1 p2 p3 p4 x a0 a1 a2 a3 a4 a5) (g : F4 p1 p2 p3 p4 y b0 b1 b2 b3 b4 b5) (u : En x a0 r) (v : En y b0 s) : F4 p1 p2 p3 p4 (x*y) (a0 * b0) ((a0 * b1) + (b0 * a1)) ((a0 * b2) + (b0 * a2)) ((a0 * b3) + (b0 * a3)) ((a0 * b4) + (b0 * a4)) ((((|a0|) * b5) + ((|b0|) * a5)) + (r * s)) := ⟨(h.e.mul g.e u v).cv (by ring) (by ring)⟩
end
structure F5 (p1 p2 p3 p4 p5 : Sy) (x a0 a1 a2 a3 a4 a5 a6 : ℝ) : Prop where
  e : En x (a0+a1*p1.v+a2*p2.v+a3*p3.v+a4*p4.v+a5*p5.v) a6
section
variable {p1 p2 p3 p4 p5 : Sy} {x y r s a0 a1 a2 a3 a4 a5 a6 b0 b1 b2 b3 b4 b5 b6 : ℝ}
lemma F5.cg (h : F5 p1 p2 p3 p4 p5 x a0 a1 a2 a3 a4 a5 a6) (e : x = y) : F5 p1 p2 p3 p4 p5 y a0 a1 a2 a3 a4 a5 a6 := e ▸ h
lemma F5.rad (h : F5 p1 p2 p3 p4 p5 x a0 a1 a2 a3 a4 a5 a6) : En x a0 (((((a6 + (|a1|)) + (|a2|)) + (|a3|)) + (|a4|)) + (|a5|)) := (((((h.e.dr p5.b).dr p4.b).dr p3.b).dr p2.b).dr p1.b).cv rfl (by ring)
lemma F5.add (h : F5 p1 p2 p3 p4 p5 x a0 a1 a2 a3 a4 a5 a6) (g : F5 p1 p2 p3 p4 p5 y b0 b1 b2 b3 b4 b5 b6) : F5 p1 p2 p3 p4 p5 (x+y) (a0 + b0) (a1 + b1) (a2 + b2) (a3 + b3) (a4 + b4) (a5 + b5) (a6 + b6) := ⟨(h.e.add g.e).cv (by ring) (by ring)⟩
lemma F5.sub (h : F5 p1 p2 p3 p4 p5 x a0 a1 a2 a3 a4 a5 a6) (g : F5 p1 p2 p3 p4 p5 y b0 b1 b2 b3 b4 b5 b6) : F5 p1 p2 p3 p4 p5 (x-y) (a0 - b0) (a1 - b1) (a2 - b2) (a3 - b3) (a4 - b4) (a5 - b5) (a6 + b6) := ⟨(h.e.sub g.e).cv (by ring) (by ring)⟩
lemma F5.sm (h : F5 p1 p2 p3 p4 p5 x a0 a1 a2 a3 a4 a5 a6) (k : ℝ) : F5 p1 p2 p3 p4 p5 (k*x) (k * a0) (k * a1) (k * a2) (k * a3) (k * a4) (k * a5) ((|k|) * a6) := ⟨(h.e.sm k).cv (by ring) (by ring)⟩
lemma F5.ac (h : F5 p1 p2 p3 p4 p5 x a0 a1 a2 a3 a4 a5 a6) (k : ℝ) : F5 p1 p2 p3 p4 p5 (x+k) (a0 + k) a1 a2 a3 a4 a5 a6 := ⟨(h.e.add (.rf k)).cv (by ring) (by ring)⟩
lemma F5.mul (h : F5 p1 p2 p3 p4 p5 x a0 a1 a2 a3 a4 a5 a6) (g : F5 p1 p2 p3 p4 p5 y b0 b1 b2 b3 b4 b5 b6) (u : En x a0 r) (v : En y b0 s) : F5 p1 p2 p3 p4 p5 (x*y) (a0 * b0) ((a0 * b1) + (b0 * a1)) ((a0 * b2) + (b0 * a2)) ((a0 * b3) + (b0 * a3)) ((a0 * b4) + (b0 * a4)) ((a0 * b5) + (b0 * a5)) ((((|a0|) * b6) + ((|b0|) * a6)) + (r * s)) := ⟨(h.e.mul g.e u v).cv (by ring) (by ring)⟩
lemma F5.tau (h : F5 p1 p2 p3 p4 p5 x a0 a1 a2 a3 a4 a5 a6) (g : F5 p1 p2 p3 p4 p5 y b0 b1 b2 b3 b4 b5 b6) (v : En y b0 s) (k r : ℝ) : F5 p1 p2 p3 p4 p5 (x+y*(k+r*p5.v)) (a0 + (b0 * k)) (a1 + (b1 * k)) (a2 + (b2 * k)) (a3 + (b3 * k)) (a4 + (b4 * k)) ((a5 + (b5 * k)) + (b0 * r)) ((a6 + (b6 * (|k|))) + (s * (|r|))) := ⟨(h.e.add (g.e.mul (.rf _) v ((En.rf (k+r*p5.v)).dr p5.b))).cv (by ring) (by ring)⟩
lemma F4.up (h : F4 p1 p2 p3 p4 x a0 a1 a2 a3 a4 a5) (p5 : Sy) : F5 p1 p2 p3 p4 p5 x a0 a1 a2 a3 a4 0 a5 := ⟨h.e.cv (by ring) (by ring)⟩
end
end F_AA
section F_G0
open MeasureTheory Filter Topology Function Numerics
noncomputable section
lemma En.sh {x c r} (h : En x c r) (y : ℝ) : |x-y| ≤ r+|c-y| := (abs_sub_le x c y).trans (add_le_add h le_rfl)
lemma En.tr {x y l e f} (h : En x y f) (k : En y l e) : En x l (e+f) := by unfold En at *; /-> h : |x - y| ≤ f;  k : |y - l| ≤ e  ⊢ |x - l| ≤ e + f -/ linarith [abs_sub_le x y l]
lemma qk4p (c) : 0 < qk4 c := lt_max_of_lt_right (by norm_num)
lemma tzp (c r) : 0 < tz c r := lt_max_of_lt_right (by norm_num)
lemma kmip (e i) : 0 < kmi e i := by unfold kmi; split_ifs with h; /-> h : 0 < min (ol e i) (orr e i)  ⊢ 0 < √(min (ol e i) (orr e i)) / 2 -/ exacts [half_pos (Real.sqrt_pos.2 h),one_pos]
section
variable {p1 p2 : Sy} {x c a b e r : ℝ}
lemma F2.sqrt (h : F2 p1 p2 x c a b e) (k : En x c r) (p : 0 ≤ x) : F2 p1 p2 (√x) ((sqy c+c/sqy c)/2-sqe (sqy c) c r) (a/(2*sqy c)) (b/(2*sqy c)) (e/(2*sqy c)+sqe (sqy c) c r) := by
  have y0 : 0 < sqy c := Real.sqrt_pos.2 (lt_max_of_lt_right (by norm_num))
  generalize sqy c = y at *
  --> y : ℝ;  y0 : 0 < y
  --> ⊢ F2 p1 p2 (√x) ((y + c / y) / 2 - sqe y c r) (a / (2 * y)) (b / (2 * y)) (e / (2 * y) + sqe y c r)
  have s := Real.sq_sqrt p
  --> s : √x ^ 2 = x
  have u : |√x-y| ≤ (r+|c-y*y|)/(y+√(max (c-r) 0)) := by
    rw [le_div_iff₀ (by positivity)]; refine le_trans ?_ (k.sh _)
    --> ⊢ |√x - y| * (y + √(max (c - r) 0)) ≤ |x - y * y|
    rw [show x-y*y = (√x-y)*(y+√x) by linarith,abs_mul,abs_of_pos (a := y+√x) (by positivity)]
    --> ⊢ |√x - y| * (y + √(max (c - r) 0)) ≤ |√x - y| * (y + √x)
    gcongr; /-> ⊢ max (c - r) 0 ≤ x -/ exact max_le k.lo p
  have v : (√x-y)^2/(4*y) ≤ sqe y c r := by unfold sqe; rw [← sq_abs]; /-> ⊢ |√x - y| ^ 2 / (4 * y) ≤ ((r + |c - y * y|) / (y + √(max (c - r) 0))) ^ 2 / (4 * y) -/ gcongr
  have v0 : 0 ≤ (√x-y)^2/(4*y) := by positivity
  have w : (2*y)⁻¹*x = 2*((√x-y)^2/(4*y))+√x-y/2 := by field_simp; /-> ⊢ x * 4 = 2 * (2 * (√x - y) ^ 2 + y * √x * 4) - y ^ 2 * 4 -/ linarith
  refine ⟨(En.tr (f := sqe y c r) ?_ ((h.e.sm (2*y)⁻¹).add (.rf (y/2-sqe y c r)))).cv (by ring) (by rw [abs_of_pos (by positivity)]; /-> ⊢ (2 * y)⁻¹ * e + 0 + sqe y c r = e / (2 * y) + sqe y c r -/ ring)⟩
  --> ⊢ En (√x) ((2 * y)⁻¹ * x + (y / 2 - sqe y c r)) (sqe y c r)
  rw [En,abs_le,w]; /-> ⊢ -sqe y c r ≤ √x - (2 * ((√x - y) ^ 2 / (4 * y)) + √x - y / 2 + (y / 2 - sqe y c r)) ∧ √x - (2 * ((√x - y) ^ 2 / (4 * y)) + √x - y / 2 + (y / 2 - sqe y c r)) ≤ sqe y c r -/ constructor <;> linarith
lemma F2.inv (h : F2 p1 p2 x c a b e) (g : En x c r) (k : ℝ) (p : 0 < k) (q : k ≤ x) : F2 p1 p2 x⁻¹ (2/max c k-c/(max c k*max c k)) (-a/(max c k*max c k)) (-b/(max c k*max c k)) (e/(max c k*max c k)+ive (max c k) c r k) := by
  have y0 : 0 < max c k := lt_max_of_lt_right p
  generalize max c k = y at *
  --> y : ℝ;  y0 : 0 < y
  --> ⊢ F2 p1 p2 x⁻¹ (2 / y - c / (y * y)) (-a / (y * y)) (-b / (y * y)) (e / (y * y) + ive y c r k)
  have x0 := p.trans_le q
  --> x0 : 0 < x
  refine ⟨(En.tr (f := ive y c r k) ?_ ((En.rf (2/y)).sub (h.e.sm (y*y)⁻¹))).cv (by ring) (by rw [abs_of_pos (by positivity)]; /-> ⊢ 0 + (y * y)⁻¹ * e + ive y c r k = e / (y * y) + ive y c r k -/ ring)⟩
  --> ⊢ En x⁻¹ (2 / y - (y * y)⁻¹ * x) (ive y c r k)
  rw [En,show x⁻¹-(2/y-(y*y)⁻¹*x) = |x-y|^2/(y*y*x) by rw [sq_abs]; field_simp; ring,abs_of_nonneg (by positivity),ive]
  --> ⊢ |x - y| ^ 2 / (y * y * x) ≤ (r + |c - y|) ^ 2 / (y * y * max (c - r) k)
  gcongr; /-> ⊢ |x - y| ≤ r + |c - y| -/ exacts [g.sh _,max_le g.lo q]
lemma F2.pos (h : F2 p1 p2 x c a b e) (g : En x c r) : F2 p1 p2 (max x 0) ((if 0 < c then 1 else 0)*c) ((if 0 < c then 1 else 0)*a) ((if 0 < c then 1 else 0)*b) ((if 0 < c then 1 else 0)*e+max (r-|c|) 0) := by
  refine ⟨(En.tr (f := max (r-|c|) 0) ?_ (h.e.sm (if 0 < c then 1 else 0))).cv (by ring) (by split_ifs <;> simp)⟩
  --> ⊢ En (max x 0) ((if 0 < c then 1 else 0) * x) (max (r - |c|) 0)
  have := g.lo; have := g.up
  --> this✝ : c - r ≤ x;  this : x ≤ c + r
  unfold En; /-> ⊢ |max x 0 - (if 0 < c then 1 else 0) * x| ≤ max (r - |c|) 0 -/ split_ifs <;> simp only [one_mul,zero_mul] <;> grind
def BD (x y L : ℝ) : Prop := 0 ≤ L ∧ 0 ≤ y ∧ |x| ≤ L*y
lemma F2.bdiv {y d : ℝ} (h : F2 p1 p2 (x*(max y (qk4 d))⁻¹) c a b e) (g : En y d r) (L : ℝ) (B : BD x y L) : F2 p1 p2 (x/y) c a b (e+if d-r < qk4 d then L else 0) := by
  refine ⟨En.tr ?_ h.e⟩
  --> ⊢ En (x / y) (x * (max y (qk4 d))⁻¹) (if d - r < qk4 d then L else 0)
  obtain ⟨L0,y0,B⟩ := B
  --> L0 : 0 ≤ L;  y0 : 0 ≤ y;  B : |x| ≤ L * y
  split_ifs with k
  --> k : d - r < qk4 d  ⊢ En (x / y) (x * (max y (qk4 d))⁻¹) L
  · rcases y0.eq_or_lt with rfl|y0
    --> h : F2 p1 p2 (x * (max 0 (qk4 d))⁻¹) c a b e;  g : En 0 d r;  y0 : 0 ≤ 0;  B : |x| ≤ L * 0
    --> ⊢ En (x / 0) (x * (max 0 (qk4 d))⁻¹) L
    · simp at B; /-> B : x = 0 -/ simpa [En,B]
    --> y0 : 0 < y
    have m := le_max_left y (qk4 d)
    --> m : y ≤ max y (qk4 d)
    rw [En,div_eq_mul_inv,← mul_sub,abs_mul,abs_of_nonneg (sub_nonneg.2 (inv_anti₀ y0 m))]
    --> ⊢ |x| * (y⁻¹ - (max y (qk4 d))⁻¹) ≤ L
    calc _ ≤ |x| *y⁻¹ := by gcongr; /-> ⊢ y⁻¹ - (max y (qk4 d))⁻¹ ≤ y⁻¹ -/ exact sub_le_self _ (by positivity)
      _ ≤ L := (div_le_iff₀ y0).2 B
  --> k : ¬d - r < qk4 d  ⊢ En (x / y) (x * (max y (qk4 d))⁻¹) 0
  · rw [max_eq_left ((not_lt.1 k).trans g.lo)]; /-> ⊢ En (x / y) (x * y⁻¹) 0 -/ exact .rf _
lemma F2.sum {n : ℕ} {x c a b e : ℕ → ℝ} (h : ∀ k, k < n → F2 p1 p2 (x k) (c k) (a k) (b k) (e k)) : F2 p1 p2 (∑ k ∈ .range n, x k) (∑ k ∈ .range n, c k) (∑ k ∈ .range n, a k) (∑ k ∈ .range n, b k) (∑ k ∈ .range n, e k) := by
  induction n with
  --> h : ∀ k < 0, F2 p1 p2 (x k) (c k) (a k) (b k) (e k)
  --> ⊢ F2 p1 p2 (∑ k ∈ Finset.range 0, x k) (∑ k ∈ Finset.range 0, c k) (∑ k ∈ Finset.range 0, a k) (∑ k ∈ Finset.range 0, b k) (∑ k ∈ Finset.range 0, e k)
  | zero => exact ⟨by simp [En]⟩
  --> ih : (∀ k < n, F2 p1 p2 (x k) (c k) (a k) (b k) (e k)) → F2 p1 p2 (∑ k ∈ Finset.range n, x k) (∑ k ∈ Finset.range n, c k) (∑ k ∈ Finset.range n, a k) (∑ k ∈ Finset.range n, b k) (∑ k ∈ Finset.range n, e k)
  --> h : ∀ k < n + 1, F2 p1 p2 (x k) (c k) (a k) (b k) (e k)
  --> ⊢ F2 p1 p2 (∑ k ∈ Finset.range (n + 1), x k) (∑ k ∈ Finset.range (n + 1), c k) (∑ k ∈ Finset.range (n + 1), a k) (∑ k ∈ Finset.range (n + 1), b k) (∑ k ∈ Finset.range (n + 1), e k)
  | succ n ih => simp only [Finset.sum_range_succ]; /-> ⊢ F2 p1 p2 (∑ k ∈ Finset.range n, x k + x n) (∑ k ∈ Finset.range n, c k + c n) (∑ k ∈ Finset.range n, a k + a n) (∑ k ∈ Finset.range n, b k + b n) (∑ k ∈ Finset.range n, e k + e n) -/ exact (ih fun k _ => h k (by omega)).add (h n (by omega))
end
lemma maxsh (x k : ℝ) : max (x+ -k) 0+k = max x k := by grind
lemma ifone {p : Prop} [Decidable p] (h : (if p then (1:ℕ) else 0) = 1) : p := by by_contra n; simp [n] at h
lemma om0 (x) : om 0 x = x^2-1 := by simp [om]
lemma om1 (x) : om 1 x = 1-x^2 := by simp [om]
lemma sqge (a b c : ℝ) : c ≤ √(a^2+b^2+c^2) := Real.le_sqrt_of_sq_le (le_add_of_nonneg_left (by positivity))
def aff (a b c p q : ℝ) : ℝ := a+b*p+c*q
def lcp (a : ℕ) (x : ℝ) : ℝ := (x-cmap a 0)*cmap a 1
def lcq (a : ℕ) (x : ℝ) : ℝ := (x-cmap a 2)*cmap a 3
def fP (r z : ℝ) : ℝ := ∑ k ∈ .range nc, cen k 2*qq k r z
def fZ (r z : ℝ) : ℝ := ∑ k ∈ .range nc, (cen k 2*(z-cen k 0)+bet k)*qq k r z
def f1 (r z : ℝ) : ℝ := ∑ k ∈ .range nc, cen k 2*qq k r z^3
def f2 (r z : ℝ) : ℝ := ∑ k ∈ .range nc, (cen k 2*(z-cen k 0)+bet k/2)*qq k r z^3
def f3 (r z : ℝ) : ℝ := ∑ k ∈ .range nc, (cen k 2*(z-cen k 0)+bet k)*(z-cen k 0)*qq k r z^3
def fG (r z : ℝ) : ℝ := ∑ k ∈ .range nc, (cen k 4*qq k r z+(cen k 5+cen k 6*(z-cen k 0))*qq k r z^3)
def fL (r z : ℝ) : ℝ := ∑ k ∈ .range nc, (l5 k*qq k r z^5+(l7 k+l8 k*(z-cen k 0))*qq k r z^7)
def Drr (r z : ℝ) : ℝ := fP r z-r^2*f1 r z
def Drz (r z : ℝ) : ℝ := -r*f2 r z
def Dzz (r z : ℝ) : ℝ := fP r z-f3 r z
def fN (c r z : ℝ) : ℝ := r^2*fP r z+fZ r z*(z-c)
def sA (a r z : ℝ) : ℝ := √(r^2+z^2+a^2)
def sT (a r z : ℝ) : ℝ := √(max (r^2+z^2+a^2) 0.0016)
def gF (s r z : ℝ) : ℝ := gz+fG r z+2*s⁻¹+40*(sA 0.15 r z-s)
def JJ (x y : ℝ) : ℝ := 1.274^2*(x^2-y^2)
def cA (x y : ℝ) : ℝ := 1.274*x*√(om 1 y)
def cB (x y : ℝ) : ℝ := 1.274*y*√(om 0 x)
def A11 (g x y r z : ℝ) : ℝ := (lam+g+Drr r z+Dzz r z)/2+((Drr r z-Dzz r z)/2*((cA x y^2-cB x y^2)/JJ x y)+Drz r z*(2*cA x y*cB x y/JJ x y))
def A22 (g x y r z : ℝ) : ℝ := (lam+g+Drr r z+Dzz r z)/2-((Drr r z-Dzz r z)/2*((cA x y^2-cB x y^2)/JJ x y)+Drz r z*(2*cA x y*cB x y/JJ x y))
def A12 (x y r z : ℝ) : ℝ := Drz r z*((cA x y^2-cB x y^2)/JJ x y)-(Drr r z-Dzz r z)/2*(2*cA x y*cB x y/JJ x y)
def uR (s r z : ℝ) : ℝ := 20*s⁻¹-20*(sA 0.15 r z)⁻¹-0.225*(sA 0.15 r z)⁻¹^3-fL r z/4
def JU (s x y r z : ℝ) : ℝ := -12*1.274*x*(lam+gF s r z)-6*(fN 1.274 r z/(1.274*(x-y))^2*(1.274*(x+y))+fN (-1.274) r z/(1.274*(x+y))^2*(1.274*(x-y)))+JJ x y*uR s r z
def uE (a : ℕ) (x y : ℝ) : ℝ := aff (ue a 0) (ue a 1) (ue a 2) (lcp a x) (lcq a y)
lemma wcl (r z a : ℝ) : max (-1*(r^2+z*z+a^2)+0.0016) 0+a^2 = max (r^2+z^2+a^2) 0.0016-(r^2+z^2) := by
  simp only [max_def]; /-> ⊢ (if -1 * (r ^ 2 + z * z + a ^ 2) + 16e-4 ≤ 0 then 0 else -1 * (r ^ 2 + z * z + a ^ 2) + 16e-4) + a ^ 2 = (if r ^ 2 + z ^ 2 + a ^ 2 ≤ 16e-4 then 16e-4 else r ^ 2 + z ^ 2 + a ^ 2) - (r ^ 2 + z ^ 2) -/ split_ifs <;> linarith
lemma sTge (a r z) : 0.04 ≤ sT a r z := Real.le_sqrt_of_sq_le (le_max_of_le_right (by norm_num))
lemma sdif (a r z : ℝ) : (-1*(max (r^2+z^2+a^2) 0.0016-(r^2+z^2))+0.0225)*(sA 0.15 r z+sT a r z)⁻¹ = sA 0.15 r z-sT a r z := by
  have u : sA 0.15 r z^2 = _ := Real.sq_sqrt (by positivity)
  --> u : sA 0.15 r z ^ 2 = r ^ 2 + z ^ 2 + 0.15 ^ 2
  have v : sT a r z^2 = _ := Real.sq_sqrt (by positivity)
  --> v : sT a r z ^ 2 = max (r ^ 2 + z ^ 2 + a ^ 2) 16e-4
  rw [mul_inv_eq_iff_eq_mul₀ (by unfold sA sT; positivity)]; /-> ⊢ … + 225e-4 = (sA 0.15 r z - sT a r z) * (sA 0.15 r z + sT a r z) -/ linarith
structure Geo (a x y r z : ℝ) : Prop where
  o1 : 0 ≤ om 0 x
  o2 : 0 ≤ om 1 y
  hr : r = 1.274*√(om 0 x)*√(om 1 y)
  hz : z = 1.274*x*y
  b : ∀ k, k < nc → 0 < cen k 1
  ha : a^2 ≤ 0.000000000001
  n1 : BD (fN 1.274 r z) ((1.274*(x-y))^2) LG
  n2 : BD (fN (-1.274) r z) ((1.274*(x+y))^2) LG
section
variable {a x y r z : ℝ} (K : Geo a x y r z)
include K
lemma Geo.rr : r^2 = 1.274^2*om 0 x*om 1 y := by simp only [K.hr,mul_pow,Real.sq_sqrt K.o1,Real.sq_sqrt K.o2]
lemma Geo.ca : cA x y^2 = 1.274^2*x^2*om 1 y := by simp only [cA,mul_pow,Real.sq_sqrt K.o2]
lemma Geo.cb : cB x y^2 = 1.274^2*y^2*om 0 x := by simp only [cB,mul_pow,Real.sq_sqrt K.o1]
lemma Geo.j : JJ x y = cA x y^2+cB x y^2 := by rw [K.ca,K.cb,om0,om1,JJ]; /-> ⊢ 1.274 ^ 2 * (x ^ 2 - y ^ 2) = 1.274 ^ 2 * x ^ 2 * (1 - y ^ 2) + 1.274 ^ 2 * y ^ 2 * (x ^ 2 - 1) -/ ring
lemma Geo.c2 : BD (cA x y^2-cB x y^2) (JJ x y) 1 := by
  rw [K.j]; /-> ⊢ BD (cA x y ^ 2 - cB x y ^ 2) (cA x y ^ 2 + cB x y ^ 2) 1 -/ exact ⟨zero_le_one,by positivity,abs_le.2 ⟨by linarith [sq_nonneg (cA x y)],by linarith [sq_nonneg (cB x y)]⟩⟩
lemma Geo.s2 : BD (2*cA x y*cB x y) (JJ x y) 1 := by
  rw [K.j]; /-> ⊢ BD (2 * cA x y * cB x y) (cA x y ^ 2 + cB x y ^ 2) 1 -/ exact ⟨zero_le_one,by positivity,abs_le.2 ⟨by linarith [sq_nonneg (cA x y+cB x y)],by linarith [sq_nonneg (cA x y-cB x y)]⟩⟩
end
def phi (e i : ℕ) (x : ℝ) : ℝ := msk e i*hh e i*(max (√(om e x)) (kmi e i))⁻¹
def PD (a b c : ℝ) : Prop := ∀ x y, 0 ≤ a*x^2+2*b*x*y+c*y^2
lemma pd0 {a b c : ℝ} (p : 0 < a) (h : b*b ≤ a*c) : PD a b c := fun x y => nonneg_of_mul_nonneg_right (by linarith [sq_nonneg (a*x+b*y),mul_le_mul_of_nonneg_right h (sq_nonneg y)]) p
lemma pdof {a b c u v w : ℝ} (h : u ≤ a) (k : |b| ≤ v) (l : w ≤ c) (p : 0 < u) (q : v*v ≤ u*w) : PD a b c := by
  have := nonneg_of_mul_nonneg_right ((mul_self_nonneg _).trans q) p
  --> this : 0 ≤ w
  refine pd0 (p.trans_le h) ?_
  --> ⊢ b * b ≤ a * c
  rw [← abs_mul_abs_self]; /-> ⊢ |b| * |b| ≤ a * c -/ exact (mul_self_le_mul_self (abs_nonneg _) k).trans (q.trans (mul_le_mul h l this (p.le.trans h)))
def Du (a b c f g u v w : ℝ) : Prop := ∀ x y p q, 2*p*f*x+2*q*g*y-(u*p^2+2*v*p*q+w*q^2) ≤ a*x^2+2*b*x*y+c*y^2
lemma dualof {a b c f g u v w : ℝ} (h : 0 < a) (k : 0 < a*c-b*b) (l : PD (u-f*f*(c*(a*c-b*b)⁻¹)) (v+f*g*(b*(a*c-b*b)⁻¹)) (w-g*g*(a*(a*c-b*b)⁻¹))) : Du a b c f g u v w := by
  intro x y p q
  --> x y p q : ℝ
  --> ⊢ 2 * p * f * x + 2 * q * g * y - (u * p ^ 2 + 2 * v * p * q + w * q ^ 2) ≤ a * x ^ 2 + 2 * b * x * y + c * y ^ 2
  have e := mul_inv_cancel₀ k.ne'
  --> e : (a * c - b * b) * (a * c - b * b)⁻¹ = 1
  generalize (a*c-b*b)⁻¹ = d at *
  --> d : ℝ;  l : PD (u - f * f * (c * d)) (v + f * g * (b * d)) (w - g * g * (a * d))
  --> e : (a * c - b * b) * d = 1
  have := pd0 h (sub_pos.1 k).le (x-d*(c*f*p-b*g*q)) (y-d*(a*g*q-b*f*p))
  --> this : 0 ≤ a * (x - d * (c * f * p - b * g * q)) ^ 2 + 2 * b * (x - d * (c * f * p - b * g * q)) * (y - d * (a * g * q - b * f * p)) + c * (y - d * (a * g * q - b * f * p)) ^ 2
  linear_combination this+l p q+(d*(c*(f*p)^2-2*b*f*p*g*q+a*(g*q)^2)-2*(p*f*x+q*g*y))*e
def cF (a k : ℕ) (p q : ℝ) : ℝ := aff (fd a k 0) (fd a k 1) (fd a k 2) p q
structure Good (a : ℝ) (i j : ℕ) (P Q x y r z : ℝ) : Prop where
  p : |lcp (cel i j) x| ≤ 1
  q : |lcq (cel i j) y| ≤ 1
  e0 : En r (cF (cel i j) 0 (lcp (cel i j) x) (lcq (cel i j) y)) (fd (cel i j) 0 3)
  e1 : En z (cF (cel i j) 1 (lcp (cel i j) x) (lcq (cel i j) y)) (fd (cel i j) 1 3)
  e2 : En (r*fP r z) (cF (cel i j) 2 (lcp (cel i j) x) (lcq (cel i j) y)) (fd (cel i j) 2 3)
  e3 : En (fZ r z) (cF (cel i j) 3 (lcp (cel i j) x) (lcq (cel i j) y)) (fd (cel i j) 3 3)
  g0 : 0 ≤ gF (sT a r z) r z
  g : 0 ≤ gF (sT a r z) r z-cF (cel i j) 4 (lcp (cel i j) x) (lcq (cel i j) y)
  k1 : 0 ≤ fP r z+ck (cel i j) 0
  k2 : PD (Drr r z+ck (cel i j) 0) (Drz r z) (Dzz r z+ck (cel i j) 0)
  du : Du (A11 (gF (sT a r z) r z) x y r z-(fe i j 0+fe i j 2)) (A12 x y r z) (A22 (gF (sT a r z) r z) x y r z-(fe i j 1+fe i j 3)) (phi 0 i x) (phi 1 j y) (aff (fe i j 4) (fe i j 5) (fe i j 6) P Q) (aff (fe i j 7) (fe i j 8) (fe i j 9) P Q) (aff (fe i j 10) (fe i j 11) (fe i j 12) P Q)
  u0 : 0 ≤ JU (sT a r z) x y r z+JJ x y*(uE (cel i j) x y-mu)-aff (fe i j 13) (fe i j 14) (fe i j 15) P Q
  t : 0 ≤ (lam+gF (sT a r z) r z)/2+fP r z
  u1 : 0 ≤ JU (sT a r z) x y r z+JJ x y*(uE (cel i j) x y-mu)+((lam+gF (sT a r z) r z)/2+fP r z)*((max (om 0 x) (qk4 (fe i j 22)))⁻¹+(max (om 1 y) (qk4 (fe i j 23)))⁻¹)-aff (fe i j 16) (fe i j 17) (fe i j 18) P Q
structure WB (r G N kap de w : ℝ) : Prop where
  r0 : 0 < r
  g0 : 0 ≤ G
  d0 : 0 < de
  w : G/r+N/r^3 ≤ w
  l : r^2 ≤ de → -kap*r^2 ≤ N
lemma WB.shift {r G N kap de w l : ℝ} (H : WB r G N kap de w) (k : ℝ) (a : l ≤ G) (b : -l ≤ k) : WB r (G+k) (N-k*r^2) (kap+k) de w := by
  have := H.r0
  --> this : 0 < r
  exact ⟨this,by linarith,H.d0,le_trans (le_of_eq (by field_simp; ring)) H.w,fun h => by linarith [H.l h]⟩
lemma tl_ok {a0 b0 a1 b1 c1 e1 c2 e2 l m t c r : ℝ} (p : Sy) (h : En (a0-b0) c1 e1) (k : En (a1-b1) c2 e2) (b : l ≤ 2*(a0*b0)) (hc : m+t*p.v = 1-c) (hr : r^2 = a0^2+b0^2-2*a0*b0*c+(a1-b1)^2) (z1 : 0 ≤ a0) (z2 : 0 ≤ b0) (z3 : c ≤ 1) :
    max (|c1|-e1) 0*max (|c1|-e1) 0+max (|c2|-e2) 0*max (|c2|-e2) 0+max l 0*(m-|t|-0.000000000001)-0.000000000001 ≤ r^2 := by
  have A {x c e} (h : En x c e) : max (|c|-e) 0*max (|c|-e) 0 ≤ x*x := by
    rw [← abs_mul_abs_self x]; /-> ⊢ max (|c| - e) 0 * max (|c| - e) 0 ≤ |x| * |x| -/ exact mul_self_le_mul_self (le_max_right _ _) (max_le (by unfold En at h; linarith [abs_sub_abs_le_abs_sub c x,abs_sub_comm c x]) (abs_nonneg _))
  have u := mul_le_mul_of_nonneg_left ((En.rf (m+t*p.v)).dr p.b).lo (le_max_right l 0)
  --> u : max l 0 * (m - (0 + |t|)) ≤ max l 0 * (m + t * p.v)
  rw [hc] at u
  --> u : max l 0 * (m - (0 + |t|)) ≤ max l 0 * (1 - c)
  linarith [A h,A k,le_max_right l 0,mul_le_mul_of_nonneg_right (max_le b (by positivity : 0 ≤ 2*(a0*b0))) (sub_nonneg.2 z3)]
def SL (s w : ℝ) : Prop := 0 < s → s ≤ w
lemma tay1 {v M : ℝ} (p : 0 < v) (a : v ≤ M) (b : 1 ≤ M) : 1-(v⁻¹^2-1)/2 ≤ v ∧ 1-3*(v⁻¹^2-1)/2 ≤ v^3 ∧ v^3-(1-3*(v⁻¹^2-1)/2) ≤ 15/8*(v⁻¹^2-1)^2*M^3 := by
  have e : v^3-(1-3*(v⁻¹^2-1)/2) = 15/8*(v⁻¹^2-1)^2*(8/15*v^2*(v^3+2*v^2+3*v+3/2)/(1+v)^2) := by field_simp; /-> ⊢ (v ^ 5 * 2 - (v ^ 2 * 2 - 3 * (1 - v ^ 2))) * (1 + v) ^ 2 = (1 - v ^ 2) ^ 2 * (v * 2 * (v * (v + 2) + 3) + 3) -/ ring
  refine ⟨sub_nonneg.1 ?_,sub_nonneg.1 (by rw [e]; positivity),?_⟩
  --> ⊢ 0 ≤ v - (1 - (v⁻¹ ^ 2 - 1) / 2)
  · rw [show v-(1-(v⁻¹^2-1)/2) = (v-1)^2*(2*v+1)/(2*v^2) by field_simp; ring]; /-> ⊢ 0 ≤ (v - 1) ^ 2 * (2 * v + 1) / (2 * v ^ 2) -/ positivity
  --> ⊢ v ^ 3 - (1 - 3 * (v⁻¹ ^ 2 - 1) / 2) ≤ 15 / 8 * (v⁻¹ ^ 2 - 1) ^ 2 * M ^ 3
  rw [e]; refine mul_le_mul_of_nonneg_left ?_ (by positivity)
  --> ⊢ 8 / 15 * v ^ 2 * (v ^ 3 + 2 * v ^ 2 + 3 * v + 3 / 2) / (1 + v) ^ 2 ≤ M ^ 3
  rcases le_total v 1 with h|h
  --> h : v ≤ 1
  · refine le_trans ?_ (one_le_pow₀ b); rw [div_le_one (by positivity)]
    --> ⊢ 8 / 15 * v ^ 2 * (v ^ 3 + 2 * v ^ 2 + 3 * v + 3 / 2) ≤ (1 + v) ^ 2
    have (n : ℕ) : v^(n+1) ≤ v := pow_le_of_le_one (n := n+1) p.le h (by omega)
    have c := mul_le_mul_of_nonneg_left h (sq_nonneg v)
    --> c : v ^ 2 * v ≤ v ^ 2 * 1
    have t3 : v^3 ≤ v := this 2
    have t4 : v^4 ≤ v := this 3
    have t5 : v^5 ≤ v := this 4
    linear_combination 8/15*(t5+2*t4+3*t3)+1/5*sq_nonneg (1-v)+4/5*h
  --> h : 1 ≤ v
  · refine le_trans ?_ (pow_le_pow_left₀ p.le a 3); rw [div_le_iff₀ (by positivity)]
    --> ⊢ 8 / 15 * v ^ 2 * (v ^ 3 + 2 * v ^ 2 + 3 * v + 3 / 2) ≤ v ^ 3 * (1 + v) ^ 2
    linarith [mul_nonneg (sub_nonneg.2 h) (show 0 ≤ v^2*(7*v^2+21*v+12) by positivity)]
lemma fin_ok {r G N kap de w t c e nl gl K kh l lo : ℝ} (H : WB r G N kap de w) (t0 : 0 < t) (T : En (r^2) c e) (TL : lo ≤ r^2) (hN : nl ≤ N) (hG : gl ≤ G) (hK : K ≤ kh)
    (hl : l ≤ (1/√t)*G+(1/√t)*(1/√t)*(1/√t)*N-K-((1/√t)*G+3*((1/√t)*(1/√t)*(1/√t)*N))*((1/√t)*(1/√t)/2*(r^2+ -t))) :
    SL (fin l (max (-nl) 0*1.875*((e+|c-t|)/t)^2) t lo (c+e) (gl-kap) kh de gl (max (-nl) 0)) (w-K) := by
  have r0 := H.r0
  --> r0 : 0 < r
  have A (m) (m0 : 0 < m) (mr : m ≤ r^2) : tay l (max (-nl) 0*1.875*((e+|c-t|)/t)^2) t m ≤ w-K := by
    have s0 := Real.sqrt_pos.2 t0
    --> s0 : 0 < √t
    have u0 := Real.sqrt_pos.2 (lt_min m0 t0)
    --> u0 : 0 < √(min m t)
    have ur : √(min m t) ≤ r := Real.sqrt_le_iff.2 ⟨r0.le,min_le_of_left_le mr⟩
    have us := Real.sqrt_le_sqrt (min_le_right m t)
    --> us : √(min m t) ≤ √t
    have st := Real.sq_sqrt t0.le
    --> st : √t ^ 2 = t
    have E : ((r^2-t)/t)^2 ≤ ((e+|c-t|)/t)^2 := by rw [← sq_abs,abs_div,abs_of_pos t0]; gcongr; /-> ⊢ |r ^ 2 - t| ≤ e + |c - t| -/ exact T.sh t
    unfold tay
    --> ⊢ l - max (-nl) 0 * 1.875 * ((e + |c - t|) / t) ^ 2 / √(min m t) ^ 3 ≤ w - K
    generalize ((e+|c-t|)/t)^2 = ε at *
    --> ε : ℝ;  E : ((r ^ 2 - t) / t) ^ 2 ≤ ε  ⊢ l - max (-nl) 0 * 1.875 * ε / √(min m t) ^ 3 ≤ w - K
    generalize √(min m t) = u at *
    --> u : ℝ;  u0 : 0 < u;  ur : u ≤ r;  us : u ≤ √t  ⊢ l - max (-nl) 0 * 1.875 * ε / u ^ 3 ≤ w - K
    generalize √t = s at *
    --> s : ℝ
    --> hl : l ≤ 1 / s * G + 1 / s * (1 / s) * (1 / s) * N - K - (1 / s * G + 3 * (1 / s * (1 / s) * (1 / s) * N)) * (1 / s * (1 / s) / 2 * (r ^ 2 + -t))
    --> s0 : 0 < s;  st : s ^ 2 = t;  us : u ≤ s
    subst st
    --> t0 : 0 < s ^ 2;  E : ((r ^ 2 - s ^ 2) / s ^ 2) ^ 2 ≤ ε
    --> hl : l ≤ … - … * (1 / s * (1 / s) / 2 * (r ^ 2 + -s ^ 2))
    obtain ⟨a,b,d⟩ := tay1 (v := s/r) (M := s/u) (by positivity) (by gcongr) ((one_le_div u0).2 us)
    --> a : 1 - ((s / r)⁻¹ ^ 2 - 1) / 2 ≤ s / r;  b : 1 - 3 * ((s / r)⁻¹ ^ 2 - 1) / 2 ≤ (s / r) ^ 3
    --> d : (s / r) ^ 3 - (1 - 3 * ((s / r)⁻¹ ^ 2 - 1) / 2) ≤ 15 / 8 * ((s / r)⁻¹ ^ 2 - 1) ^ 2 * (s / u) ^ 3
    rw [show (s/r)⁻¹^2-1 = (r^2-s^2)/s^2 by field_simp] at a b d
    --> a : 1 - (r ^ 2 - s ^ 2) / s ^ 2 / 2 ≤ s / r;  b : 1 - 3 * ((r ^ 2 - s ^ 2) / s ^ 2) / 2 ≤ (s / r) ^ 3
    --> d : (s / r) ^ 3 - (1 - 3 * ((r ^ 2 - s ^ 2) / s ^ 2) / 2) ≤ 15 / 8 * ((r ^ 2 - s ^ 2) / s ^ 2) ^ 2 * (s / u) ^ 3
    replace d : _ ≤ 15/8*ε*(s/u)^3 := d.trans (by gcongr)
    --> d : (s / r) ^ 3 - (1 - 3 * ((r ^ 2 - s ^ 2) / s ^ 2) / 2) ≤ 15 / 8 * ε * (s / u) ^ 3
    have n0 := le_max_right (-nl) 0
    --> n0 : 0 ≤ max (-nl) 0
    have n1 : 0 ≤ N+max (-nl) 0 := by linarith [le_max_left (-nl) 0]
    generalize max (-nl) 0 = n at *
    --> n : ℝ;  n0 : 0 ≤ n;  n1 : 0 ≤ N + n  ⊢ l - n * 1.875 * ε / u ^ 3 ≤ w - K
    have a := mul_le_mul_of_nonneg_left a (div_nonneg H.g0 s0.le)
    --> a : G / s * (1 - (r ^ 2 - s ^ 2) / s ^ 2 / 2) ≤ G / s * (s / r)
    have b := mul_le_mul_of_nonneg_left b (div_nonneg n1 (pow_pos s0 3).le)
    --> b : (N + n) / s ^ 3 * (1 - 3 * ((r ^ 2 - s ^ 2) / s ^ 2) / 2) ≤ (N + n) / s ^ 3 * (s / r) ^ 3
    have d := mul_le_mul_of_nonneg_left d (div_nonneg n0 (pow_pos s0 3).le)
    --> d : n / s ^ 3 * ((s / r) ^ 3 - (1 - 3 * ((r ^ 2 - s ^ 2) / s ^ 2) / 2)) ≤ n / s ^ 3 * (15 / 8 * ε * (s / u) ^ 3)
    have : G/s*(s/r)+N/s^3*(s/r)^3+15/8*n/s^3*ε*(s/u)^3 = G/r+N/r^3+15/8*n*ε/u^3 := by field_simp
    linear_combination a+b+d+this+hl+H.w
  replace A (m) (m0 : 0 < m) (mr : m ≤ r^2) : cru (tay l (max (-nl) 0*1.875*((e+|c-t|)/t)^2) t m) (gl-max (-nl) 0/m) (c+e) kh ≤ w-K := by
    unfold cru; split_ifs with g
    --> g : gl - max (-nl) 0 / m < 0  ⊢ tay l (max (-nl) 0 * 1.875 * ((e + |c - t|) / t) ^ 2) t m ≤ w - K
    · exact A m m0 mr
    --> g : ¬gl - max (-nl) 0 / m < 0  ⊢ max … ((gl - max (-nl) 0 / m) / √(c + e) - kh) ≤ w - K
    refine max_le (A m m0 mr) (sub_le_sub (le_trans ?_ H.w) hK)
    --> ⊢ (gl - max (-nl) 0 / m) / √(c + e) ≤ G / r + N / r ^ 3
    calc _ ≤ (gl-max (-nl) 0/m)/r := div_le_div_of_nonneg_left (not_lt.1 g) r0 (Real.le_sqrt_of_sq_le T.up)
      _ ≤ (G-max (-nl) 0/r^2)/r := by gcongr
      _ = G/r+(-max (-nl) 0)/r^3 := by ring
      _ ≤ _ := by gcongr; /-> ⊢ -max (-nl) 0 ≤ N -/ linarith [le_max_left (-nl) 0]
  have B (m) (g : ¬ gl-kap < 0) (mr : r^2 ≤ m) (d : r^2 ≤ de) : (gl-kap)/√m-kh ≤ w-K := by
    refine sub_le_sub (le_trans ?_ H.w) hK
    --> ⊢ (gl - kap) / √m ≤ G / r + N / r ^ 3
    calc _ ≤ (gl-kap)/r := div_le_div_of_nonneg_left (not_lt.1 g) r0 (Real.le_sqrt_of_sq_le mr)
      _ = gl/r+(-kap*r^2)/r^3 := by field_simp; /-> ⊢ gl - kap = gl + -kap -/ ring
      _ ≤ _ := by have := H.l d; /-> this : -kap * r ^ 2 ≤ N -/ gcongr
  unfold fin SL
  by_cases h : de < lo
  --> h : de < lo  ⊢ (long)
  · rw [if_pos h]; /-> ⊢ 0 < cru (tay l … t lo) (gl - max (-nl) 0 / lo) (c + e) kh → cru (tay l (max (-nl) 0 * 1.875 * ((e + |c - t|) / t) ^ 2) t lo) (gl - max (-nl) 0 / lo) (c + e) kh ≤ w - K -/ exact fun _ => A _ (H.d0.trans h) TL
  --> h : ¬de < lo  ⊢ (long)
  rw [if_neg h]
  have mx {a b w} (h : SL a w) (k : SL b w) : SL (max a b) w := by rw [max_def]; /-> ⊢ SL (if a ≤ b then b else a) w -/ split_ifs <;> assumption
  apply mx
  --> ⊢ SL (if 0 < lo then cru (tay l … t lo) (gl - max (-nl) 0 / lo) (c + e) kh else 0) (w - K)
  · split_ifs with k
    --> k : 0 < lo  ⊢ SL (cru … (gl - max (-nl) 0 / lo) (c + e) kh) (w - K)
    exacts [fun _ => A _ k TL,fun h => (lt_irrefl _ h).elim]
  --> ⊢ SL (if gl - kap < 0 then 0 else if c + e < de then (gl - kap) / √(c + e) - kh else min ((gl - kap) / √de - kh) (cru (tay l … t de) (gl - max (-nl) 0 / de) (c + e) kh)) (w - K)
  · split_ifs with k j <;> intro p
    --> k : gl - kap < 0;  p : 0 < 0  ⊢ 0 ≤ w - K
    · exact (lt_irrefl _ p).elim
    --> k : ¬gl - kap < 0;  j : c + e < de;  p : 0 < (gl - kap) / √(c + e) - kh
    --> ⊢ (gl - kap) / √(c + e) - kh ≤ w - K
    · exact B _ k T.up (T.up.trans j.le)
    --> k : ¬gl - kap < 0;  j : ¬c + e < de
    --> p : 0 < min ((gl - kap) / √de - kh) (cru (tay l (max (-nl) 0 * 1.875 * ((e + |c - t|) / t) ^ 2) t de) (gl - max (-nl) 0 / de) (c + e) kh)
    --> ⊢ min ((gl - kap) / √de - kh) (cru (tay l (max (-nl) 0 * 1.875 * ((e + |c - t|) / t) ^ 2) t de) (gl - max (-nl) 0 / de) (c + e) kh) ≤ w - K
    rcases le_total (r^2) de with q|q
    --> q : r ^ 2 ≤ de
    exacts [min_le_of_left_le (B _ k q q),min_le_of_right_le (A _ H.d0 q)]
structure InC (a : ℕ) (p q a0 a1 a2 a3 a4 a5 : ℝ) : Prop where
  e0 : En a0 (aff (fd a 0 0) (fd a 0 1) (fd a 0 2) p q) (fd a 0 3)
  e1 : En a1 (aff (fd a 1 0) (fd a 1 1) (fd a 1 2) p q) (fd a 1 3)
  e2 : En a2 (aff (fd a 2 0) (fd a 2 1) (fd a 2 2) p q) (fd a 2 3)
  e3 : En a3 (aff (fd a 3 0) (fd a 3 1) (fd a 3 2) p q) (fd a 3 3)
  e4 : En a4 (aff (fd a 4 0) (fd a 4 1) (fd a 4 2) p q) 0
  e5 : En a5 (aff (fd a 5 0) (fd a 5 1) (fd a 5 2) p q) 0
def Ft (m a r : ℕ) (p q : ℝ) : ℝ := aff (Fc m a r 0) (Fc m a r 1) (Fc m a r 2) p q
def KM (m a b : ℕ) (p q u v : ℝ) : ℝ := ∑ r ∈ .range (rk m), Ft m a r p q*Ft m b r u v
lemma Ft_en (m a r) (p q : Sy) : En (Ft m a r p.v q.v) (Fc m a r 0) (Fr a (off m+r)) :=
  (((En.rf _).dr q.b).dr p.b).cv rfl (by unfold Fr Fc; /-> ⊢ 0 + |FF a (off m + r) 2| + |FF a (off m + r) 1| = |FF a (off m + r) 1| + |FF a (off m + r) 2| -/ ring)
lemma km_ok (m a b p1 p2 p3 p4) : F4 p1 p2 p3 p4 (KM m a b p1.v p2.v p3.v p4.v) (kd m a b 0 0) (kd m a b 1 0) (kd m a b 2 0) (kd m a b 0 1) (kd m a b 0 2) (ke m a b) := by
  unfold KM kd ke
  induction rk m with
  | zero => exact ⟨by simp [En]⟩
  | succ n ih =>
    --> n : ℕ  ⊢ (long)
    simp only [Finset.sum_range_succ]
    exact ih.add ⟨((En.rf _).mul (.rf _) (Ft_en m a n p1 p2) (Ft_en m b n p3 p4)).cv (by unfold Ft aff Fc; ring) (by ring)⟩
end
end F_G0
section F_G1
open MeasureTheory Filter Topology Function Numerics
noncomputable section
set_option maxHeartbeats 20000000 in
set_option maxRecDepth 100000 in
lemma subc_ok {i j u v : ℕ} {a P Q x y r z : ℝ} (p1 p2 : Sy) (hP : P = (2*u+1+p1.v)/nsc i j-1) (hQ : Q = (2*v+1+p2.v)/nsc i j-1) (hx : x = gr 0 i+hh 0 i*((P+1)/2)) (hy : y = gr 1 j+hh 1 j*((Q+1)/2)) (K : Geo a x y r z) (H : subc i j u v = 1) : Good a i j P Q x y r z := by
  unfold subc at H
  extract_lets -merge v0 v1 v2 v3 v4 v5 v6 v7 v8 v9 v10 v11 v12 v13 v14 v15 v16 v17 v18 v19 v20 v21 v22 v23 v24 v25 v26 v27 v28 v29 v30 v31 v32 v33 v34 v35 v36 v37 v38 v39 v40 v41 v42 v43 v44 v45 v46 v47 v48 v49 v50 v51 v52 v53 v54 v55 v56 v57 v58 v59 v60 v61 v62 v63 v64 v65 v66 v67 v68 v69 v70 v71 v72 v73 v74 v75 v76 v77 v78 v79 v80 v81 v82 v83 v84 v85 v86 v87 v88 v89 v90 v91 v92 v93 v94 v95 v96 v97 v98 v99 v100 v101 v102 v103 v104 v105 v106 v107 v108 v109 v110 v111 v112 v113 v114 v115 v116 v117 v118 v119 v120 v121 v122 v123 v124 v125 v126 v127 v128 v129 v130 v131 v132 v133 v134 v135 v136 v13 … (4497 more characters)
  obtain ⟨c0,c1,c2,c3,c4,c5,c6,c7,c8,c9,c10,c11,c12,c13,c14,c15,c16,c17⟩ := ifone H
  clear H
  have h1 : F2 p1 p2 (P) v0 v1 (0:ℝ) (0:ℝ) := ⟨(En.rf _).cv (by rw [hP]; ring) rfl⟩
  have h2 : F2 p1 p2 (Q) v2 (0:ℝ) v3 (0:ℝ) := ⟨(En.rf _).cv (by rw [hQ]; ring) rfl⟩
  have h3 : F2 p1 p2 ((P)+(1:ℝ)) v4 v1 (0:ℝ) (0:ℝ) := (h1.ac (1:ℝ) :)
  have h4 : F2 p1 p2 (((hh 0 i) / (2:ℝ))*((P)+(1:ℝ))) v5 v6 v7 v8 := (h3.sm ((hh 0 i) / (2:ℝ)) :)
  have h5 : F2 p1 p2 ((((hh 0 i) / (2:ℝ))*((P)+(1:ℝ)))+(gr 0 i)) v9 v6 v7 v8 := (h4.ac (gr 0 i) :)
  have h6 : F2 p1 p2 (x) v9 v6 v7 v8 := h5.cg (by rw [hx]; ring)
  have h7 : F2 p1 p2 ((Q)+(1:ℝ)) v10 (0:ℝ) v3 (0:ℝ) := (h2.ac (1:ℝ) :)
  have h8 : F2 p1 p2 (((hh 1 j) / (2:ℝ))*((Q)+(1:ℝ))) v11 v12 v13 v14 := (h7.sm ((hh 1 j) / (2:ℝ)) :)
  have h9 : F2 p1 p2 ((((hh 1 j) / (2:ℝ))*((Q)+(1:ℝ)))+(gr 1 j)) v15 v12 v13 v14 := (h8.ac (gr 1 j) :)
  have h10 : F2 p1 p2 (y) v15 v12 v13 v14 := h9.cg (by rw [hy]; ring)
  have h11 : En (x) v9 v16 := (h6.rad :)
  have h12 : F2 p1 p2 ((x)*(x)) v17 v18 v19 v20 := (h6.mul h6 h11 h11 :)
  have h13 : F2 p1 p2 (((x)*(x))+(-(1:ℝ))) v21 v18 v19 v20 := (h12.ac (-(1:ℝ)) :)
  have h14 : F2 p1 p2 (om 0 x) v21 v18 v19 v20 := h13.cg (by rw [om0]; ring)
  have h15 : En (y) v15 v22 := (h10.rad :)
  have h16 : F2 p1 p2 ((y)*(y)) v23 v24 v25 v26 := (h10.mul h10 h15 h15 :)
  have h17 : F2 p1 p2 ((-(1:ℝ))*((y)*(y))) v27 v28 v29 v30 := (h16.sm (-(1:ℝ)) :)
  have h18 : F2 p1 p2 (((-(1:ℝ))*((y)*(y)))+(1:ℝ)) v31 v28 v29 v30 := (h17.ac (1:ℝ) :)
  have h19 : F2 p1 p2 (om 1 y) v31 v28 v29 v30 := h18.cg (by rw [om1]; ring)
  have h20 : En (om 0 x) v21 v32 := (h14.rad :)
  have h21 : F2 p1 p2 (√(om 0 x)) v34 v35 v36 v37 := (h14.sqrt h20 (K.o1) :)
  have h22 : En (om 1 y) v31 v38 := (h19.rad :)
  have h23 : F2 p1 p2 (√(om 1 y)) v40 v41 v42 v43 := (h19.sqrt h22 (K.o2) :)
  have h24 : En (√(om 0 x)) v34 v44 := (h21.rad :)
  have h25 : En (√(om 1 y)) v40 v45 := (h23.rad :)
  have h26 : F2 p1 p2 ((√(om 0 x))*(√(om 1 y))) v46 v47 v48 v49 := (h21.mul h23 h24 h25 :)
  have h27 : F2 p1 p2 ((1.274:ℝ)*((√(om 0 x))*(√(om 1 y)))) v50 v51 v52 v53 := (h26.sm (1.274:ℝ) :)
  have h28 : F2 p1 p2 (r) v50 v51 v52 v53 := h27.cg (by rw [K.hr]; ring)
  have h29 : F2 p1 p2 ((x)*(y)) v54 v55 v56 v57 := (h6.mul h10 h11 h15 :)
  have h30 : F2 p1 p2 ((1.274:ℝ)*((x)*(y))) v58 v59 v60 v61 := (h29.sm (1.274:ℝ) :)
  have h31 : F2 p1 p2 (z) v58 v59 v60 v61 := h30.cg (by rw [K.hz]; ring)
  have h32 : F2 p1 p2 ((om 0 x)*(om 1 y)) v62 v63 v64 v65 := (h14.mul h19 h20 h22 :)
  have h33 : F2 p1 p2 (((1.274:ℝ) * (1.274:ℝ))*((om 0 x)*(om 1 y))) v66 v67 v68 v69 := (h32.sm ((1.274:ℝ) * (1.274:ℝ)) :)
  have h34 : F2 p1 p2 (r^2) v66 v67 v68 v69 := h33.cg (by rw [K.rr]; ring)
  have h35 : En (r^2) v66 v70 := (h34.rad :)
  have h36 (k : ℕ) (hk : k < nc) : F2 p1 p2 ((z)+(-(cen k 0))) (v71 k) v59 v60 v61 := (h31.ac (-(cen k 0)) :)
  have h37 (k : ℕ) (hk : k < nc) : F2 p1 p2 (z-cen k 0) (v71 k) v59 v60 v61 := (h36 k hk).cg (by ring1)
  have h38 (k : ℕ) (hk : k < nc) : En (z-cen k 0) (v71 k) (v72 k) := ((h37 k hk).rad :)
  have h39 (k : ℕ) (hk : k < nc) : F2 p1 p2 ((z-cen k 0)*(z-cen k 0)) (v73 k) (v74 k) (v75 k) (v76 k) := ((h37 k hk).mul (h37 k hk) (h38 k hk) (h38 k hk) :)
  have h40 (k : ℕ) (hk : k < nc) : F2 p1 p2 ((r^2)+((z-cen k 0)*(z-cen k 0))) (v77 k) (v78 k) (v79 k) (v80 k) := (h34.add (h39 k hk) :)
  have h41 (k : ℕ) (hk : k < nc) : F2 p1 p2 (((r^2)+((z-cen k 0)*(z-cen k 0)))+((cen k 1) * (cen k 1))) (v81 k) (v78 k) (v79 k) (v80 k) := ((h40 k hk).ac ((cen k 1) * (cen k 1)) :)
  have h42 (k : ℕ) (hk : k < nc) : F2 p1 p2 (r^2+(z-cen k 0)^2+cen k 1^2) (v81 k) (v78 k) (v79 k) (v80 k) := (h41 k hk).cg (by ring1)
  have h43 (k : ℕ) (hk : k < nc) : En (r^2+(z-cen k 0)^2+cen k 1^2) (v81 k) (v83 k) := ((h42 k hk).rad :)
  have h44 (k : ℕ) (hk : k < nc) : F2 p1 p2 (√(r^2+(z-cen k 0)^2+cen k 1^2)) (v85 k) (v86 k) (v87 k) (v88 k) := ((h42 k hk).sqrt (h43 k hk) (by positivity) :)
  have h45 (k : ℕ) (hk : k < nc) : En (√(r^2+(z-cen k 0)^2+cen k 1^2)) (v85 k) (v90 k) := ((h44 k hk).rad :)
  have h46 (k : ℕ) (hk : k < nc) : F2 p1 p2 ((√(r^2+(z-cen k 0)^2+cen k 1^2))⁻¹) (v91 k) (v92 k) (v93 k) (v94 k) := ((h44 k hk).inv (h45 k hk) (cen k 1) (K.b k hk) (sqge _ _ _) :)
  have h47 (k : ℕ) (hk : k < nc) : F2 p1 p2 (qq k r z) (v91 k) (v92 k) (v93 k) (v94 k) := (h46 k hk).cg (by unfold qq; ring1)
  have h48 (k : ℕ) (hk : k < nc) : En (qq k r z) (v91 k) (v95 k) := ((h47 k hk).rad :)
  have h49 (k : ℕ) (hk : k < nc) : F2 p1 p2 ((qq k r z)*(qq k r z)) (v96 k) (v97 k) (v98 k) (v99 k) := ((h47 k hk).mul (h47 k hk) (h48 k hk) (h48 k hk) :)
  have h50 (k : ℕ) (hk : k < nc) : En ((qq k r z)*(qq k r z)) (v96 k) (v100 k) := ((h49 k hk).rad :)
  have h51 (k : ℕ) (hk : k < nc) : F2 p1 p2 (((qq k r z)*(qq k r z))*(qq k r z)) (v101 k) (v102 k) (v103 k) (v104 k) := ((h49 k hk).mul (h47 k hk) (h50 k hk) (h48 k hk) :)
  have h52 (k : ℕ) (hk : k < nc) : F2 p1 p2 (qq k r z^3) (v101 k) (v102 k) (v103 k) (v104 k) := (h51 k hk).cg (by ring1)
  have h53 (k : ℕ) (hk : k < nc) : F2 p1 p2 ((cen k 2)*(z-cen k 0)) (v105 k) (v106 k) (v107 k) (v108 k) := ((h37 k hk).sm (cen k 2) :)
  have h54 (k : ℕ) (hk : k < nc) : F2 p1 p2 (((cen k 2)*(z-cen k 0))+(bet k)) (v109 k) (v106 k) (v107 k) (v108 k) := ((h53 k hk).ac (bet k) :)
  have h55 (k : ℕ) (hk : k < nc) : En (qq k r z^3) (v101 k) (v110 k) := ((h52 k hk).rad :)
  have h56 (k : ℕ) (hk : k < nc) : F2 p1 p2 ((qq k r z^3)*((qq k r z)*(qq k r z))) (v111 k) (v112 k) (v113 k) (v114 k) := ((h52 k hk).mul (h49 k hk) (h55 k hk) (h50 k hk) :)
  have h57 (k : ℕ) (hk : k < nc) : F2 p1 p2 ((cen k 2)*(qq k r z)) (v115 k) (v116 k) (v117 k) (v118 k) := ((h47 k hk).sm (cen k 2) :)
  have h58 (k : ℕ) (hk : k < nc) : En (((cen k 2)*(z-cen k 0))+(bet k)) (v109 k) (v119 k) := ((h54 k hk).rad :)
  have h59 (k : ℕ) (hk : k < nc) : F2 p1 p2 ((((cen k 2)*(z-cen k 0))+(bet k))*(qq k r z)) (v120 k) (v121 k) (v122 k) (v123 k) := ((h54 k hk).mul (h47 k hk) (h58 k hk) (h48 k hk) :)
  have h60 (k : ℕ) (hk : k < nc) : F2 p1 p2 ((cen k 2)*(qq k r z^3)) (v124 k) (v125 k) (v126 k) (v127 k) := ((h52 k hk).sm (cen k 2) :)
  have h61 (k : ℕ) (hk : k < nc) : F2 p1 p2 (((cen k 2)*(z-cen k 0))+((bet k) / (2:ℝ))) (v128 k) (v106 k) (v107 k) (v108 k) := ((h53 k hk).ac ((bet k) / (2:ℝ)) :)
  have h62 (k : ℕ) (hk : k < nc) : En (((cen k 2)*(z-cen k 0))+((bet k) / (2:ℝ))) (v128 k) (v129 k) := ((h61 k hk).rad :)
  have h63 (k : ℕ) (hk : k < nc) : F2 p1 p2 ((((cen k 2)*(z-cen k 0))+((bet k) / (2:ℝ)))*(qq k r z^3)) (v130 k) (v131 k) (v132 k) (v133 k) := ((h61 k hk).mul (h52 k hk) (h62 k hk) (h55 k hk) :)
  have h64 (k : ℕ) (hk : k < nc) : F2 p1 p2 ((((cen k 2)*(z-cen k 0))+(bet k))*(z-cen k 0)) (v134 k) (v135 k) (v136 k) (v137 k) := ((h54 k hk).mul (h37 k hk) (h58 k hk) (h38 k hk) :)
  have h65 (k : ℕ) (hk : k < nc) : En ((((cen k 2)*(z-cen k 0))+(bet k))*(z-cen k 0)) (v134 k) (v138 k) := ((h64 k hk).rad :)
  have h66 (k : ℕ) (hk : k < nc) : F2 p1 p2 (((((cen k 2)*(z-cen k 0))+(bet k))*(z-cen k 0))*(qq k r z^3)) (v139 k) (v140 k) (v141 k) (v142 k) := ((h64 k hk).mul (h52 k hk) (h65 k hk) (h55 k hk) :)
  have h67 (k : ℕ) (hk : k < nc) : F2 p1 p2 ((cen k 4)*(qq k r z)) (v143 k) (v144 k) (v145 k) (v146 k) := ((h47 k hk).sm (cen k 4) :)
  have h68 (k : ℕ) (hk : k < nc) : F2 p1 p2 ((cen k 6)*(z-cen k 0)) (v147 k) (v148 k) (v149 k) (v150 k) := ((h37 k hk).sm (cen k 6) :)
  have h69 (k : ℕ) (hk : k < nc) : F2 p1 p2 (((cen k 6)*(z-cen k 0))+(cen k 5)) (v151 k) (v148 k) (v149 k) (v150 k) := ((h68 k hk).ac (cen k 5) :)
  have h70 (k : ℕ) (hk : k < nc) : En (((cen k 6)*(z-cen k 0))+(cen k 5)) (v151 k) (v152 k) := ((h69 k hk).rad :)
  have h71 (k : ℕ) (hk : k < nc) : F2 p1 p2 ((((cen k 6)*(z-cen k 0))+(cen k 5))*(qq k r z^3)) (v153 k) (v154 k) (v155 k) (v156 k) := ((h69 k hk).mul (h52 k hk) (h70 k hk) (h55 k hk) :)
  have h72 (k : ℕ) (hk : k < nc) : F2 p1 p2 (((cen k 4)*(qq k r z))+((((cen k 6)*(z-cen k 0))+(cen k 5))*(qq k r z^3))) (v157 k) (v158 k) (v159 k) (v160 k) := ((h67 k hk).add (h71 k hk) :)
  have h73 (k : ℕ) (hk : k < nc) : F2 p1 p2 ((l8 k)*(z-cen k 0)) (v161 k) (v162 k) (v163 k) (v164 k) := ((h37 k hk).sm (l8 k) :)
  have h74 (k : ℕ) (hk : k < nc) : F2 p1 p2 (((l8 k)*(z-cen k 0))+(l7 k)) (v165 k) (v162 k) (v163 k) (v164 k) := ((h73 k hk).ac (l7 k) :)
  have h75 (k : ℕ) (hk : k < nc) : En (((l8 k)*(z-cen k 0))+(l7 k)) (v165 k) (v166 k) := ((h74 k hk).rad :)
  have h76 (k : ℕ) (hk : k < nc) : F2 p1 p2 ((((l8 k)*(z-cen k 0))+(l7 k))*((qq k r z)*(qq k r z))) (v167 k) (v168 k) (v169 k) (v170 k) := ((h74 k hk).mul (h49 k hk) (h75 k hk) (h50 k hk) :)
  have h77 (k : ℕ) (hk : k < nc) : F2 p1 p2 (((((l8 k)*(z-cen k 0))+(l7 k))*((qq k r z)*(qq k r z)))+(l5 k)) (v171 k) (v168 k) (v169 k) (v170 k) := ((h76 k hk).ac (l5 k) :)
  have h78 (k : ℕ) (hk : k < nc) : En (((((l8 k)*(z-cen k 0))+(l7 k))*((qq k r z)*(qq k r z)))+(l5 k)) (v171 k) (v172 k) := ((h77 k hk).rad :)
  have h79 (k : ℕ) (hk : k < nc) : En ((qq k r z^3)*((qq k r z)*(qq k r z))) (v111 k) (v173 k) := ((h56 k hk).rad :)
  have h80 (k : ℕ) (hk : k < nc) : F2 p1 p2 ((((((l8 k)*(z-cen k 0))+(l7 k))*((qq k r z)*(qq k r z)))+(l5 k))*((qq k r z^3)*((qq k r z)*(qq k r z)))) (v174 k) (v175 k) (v176 k) (v177 k) := ((h77 k hk).mul (h56 k hk) (h78 k hk) (h79 k hk) :)
  have h81 : F2 p1 p2 (fP r z) v178 v179 v180 v181 := ((F2.sum h57).cg (y := fP r z) (Finset.sum_congr rfl fun k _ => by ring1) :)
  have h82 : F2 p1 p2 (fZ r z) v182 v183 v184 v185 := ((F2.sum h59).cg (y := fZ r z) (Finset.sum_congr rfl fun k _ => by ring1) :)
  have h83 : F2 p1 p2 (f1 r z) v186 v187 v188 v189 := ((F2.sum h60).cg (y := f1 r z) (Finset.sum_congr rfl fun k _ => by ring1) :)
  have h84 : F2 p1 p2 (f2 r z) v190 v191 v192 v193 := ((F2.sum h63).cg (y := f2 r z) (Finset.sum_congr rfl fun k _ => by ring1) :)
  have h85 : F2 p1 p2 (f3 r z) v194 v195 v196 v197 := ((F2.sum h66).cg (y := f3 r z) (Finset.sum_congr rfl fun k _ => by ring1) :)
  have h86 : F2 p1 p2 (fG r z) v198 v199 v200 v201 := ((F2.sum h72).cg (y := fG r z) (Finset.sum_congr rfl fun k _ => by ring1) :)
  have h87 : F2 p1 p2 (fL r z) v202 v203 v204 v205 := ((F2.sum h80).cg (y := fL r z) (Finset.sum_congr rfl fun k _ => by ring1) :)
  have h88 : F2 p1 p2 ((x)+(-(cmap (cel i j) 0))) v206 v6 v7 v8 := (h6.ac (-(cmap (cel i j) 0)) :)
  have h89 : F2 p1 p2 ((cmap (cel i j) 1)*((x)+(-(cmap (cel i j) 0)))) v207 v208 v209 v210 := (h88.sm (cmap (cel i j) 1) :)
  have h90 : F2 p1 p2 (lcp (cel i j) x) v207 v208 v209 v210 := h89.cg (by unfold lcp; ring1)
  have h91 : F2 p1 p2 ((y)+(-(cmap (cel i j) 2))) v211 v12 v13 v14 := (h10.ac (-(cmap (cel i j) 2)) :)
  have h92 : F2 p1 p2 ((cmap (cel i j) 3)*((y)+(-(cmap (cel i j) 2)))) v212 v213 v214 v215 := (h91.sm (cmap (cel i j) 3) :)
  have h93 : F2 p1 p2 (lcq (cel i j) y) v212 v213 v214 v215 := h92.cg (by unfold lcq; ring1)
  have h94 : En (lcp (cel i j) x) v207 v216 := (h90.rad :)
  have h95 : En (lcq (cel i j) y) v212 v217 := (h93.rad :)
  have h96 : En (r) v50 v218 := (h28.rad :)
  have h97 : En (fP r z) v178 v219 := (h81.rad :)
  have h98 : F2 p1 p2 ((r)*(fP r z)) v220 v221 v222 v223 := (h28.mul h81 h96 h97 :)
  have h99 : F2 p1 p2 ((fd (cel i j) 0 1)*(lcp (cel i j) x)) v224 v225 v226 v227 := (h90.sm (fd (cel i j) 0 1) :)
  have h100 : F2 p1 p2 ((fd (cel i j) 0 2)*(lcq (cel i j) y)) v228 v229 v230 v231 := (h93.sm (fd (cel i j) 0 2) :)
  have h101 : F2 p1 p2 (((fd (cel i j) 0 1)*(lcp (cel i j) x))+((fd (cel i j) 0 2)*(lcq (cel i j) y))) v232 v233 v234 v235 := (h99.add h100 :)
  have h102 : F2 p1 p2 ((((fd (cel i j) 0 1)*(lcp (cel i j) x))+((fd (cel i j) 0 2)*(lcq (cel i j) y)))+(fd (cel i j) 0 0)) v236 v233 v234 v235 := (h101.ac (fd (cel i j) 0 0) :)
  have h103 : F2 p1 p2 (aff (fd (cel i j) 0 0) (fd (cel i j) 0 1) (fd (cel i j) 0 2) (lcp (cel i j) x) (lcq (cel i j) y)) v236 v233 v234 v235 := h102.cg (by unfold aff; ring1)
  have h104 : F2 p1 p2 ((r)-(aff (fd (cel i j) 0 0) (fd (cel i j) 0 1) (fd (cel i j) 0 2) (lcp (cel i j) x) (lcq (cel i j) y))) v237 v238 v239 v240 := (h28.sub h103 :)
  have h105 : En ((r)-(aff (fd (cel i j) 0 0) (fd (cel i j) 0 1) (fd (cel i j) 0 2) (lcp (cel i j) x) (lcq (cel i j) y))) v237 v241 := (h104.rad :)
  have h106 : F2 p1 p2 ((fd (cel i j) 1 1)*(lcp (cel i j) x)) v242 v243 v244 v245 := (h90.sm (fd (cel i j) 1 1) :)
  have h107 : F2 p1 p2 ((fd (cel i j) 1 2)*(lcq (cel i j) y)) v246 v247 v248 v249 := (h93.sm (fd (cel i j) 1 2) :)
  have h108 : F2 p1 p2 (((fd (cel i j) 1 1)*(lcp (cel i j) x))+((fd (cel i j) 1 2)*(lcq (cel i j) y))) v250 v251 v252 v253 := (h106.add h107 :)
  have h109 : F2 p1 p2 ((((fd (cel i j) 1 1)*(lcp (cel i j) x))+((fd (cel i j) 1 2)*(lcq (cel i j) y)))+(fd (cel i j) 1 0)) v254 v251 v252 v253 := (h108.ac (fd (cel i j) 1 0) :)
  have h110 : F2 p1 p2 (aff (fd (cel i j) 1 0) (fd (cel i j) 1 1) (fd (cel i j) 1 2) (lcp (cel i j) x) (lcq (cel i j) y)) v254 v251 v252 v253 := h109.cg (by unfold aff; ring1)
  have h111 : F2 p1 p2 ((z)-(aff (fd (cel i j) 1 0) (fd (cel i j) 1 1) (fd (cel i j) 1 2) (lcp (cel i j) x) (lcq (cel i j) y))) v255 v256 v257 v258 := (h31.sub h110 :)
  have h112 : En ((z)-(aff (fd (cel i j) 1 0) (fd (cel i j) 1 1) (fd (cel i j) 1 2) (lcp (cel i j) x) (lcq (cel i j) y))) v255 v259 := (h111.rad :)
  have h113 : F2 p1 p2 ((fd (cel i j) 2 1)*(lcp (cel i j) x)) v260 v261 v262 v263 := (h90.sm (fd (cel i j) 2 1) :)
  have h114 : F2 p1 p2 ((fd (cel i j) 2 2)*(lcq (cel i j) y)) v264 v265 v266 v267 := (h93.sm (fd (cel i j) 2 2) :)
  have h115 : F2 p1 p2 (((fd (cel i j) 2 1)*(lcp (cel i j) x))+((fd (cel i j) 2 2)*(lcq (cel i j) y))) v268 v269 v270 v271 := (h113.add h114 :)
  have h116 : F2 p1 p2 ((((fd (cel i j) 2 1)*(lcp (cel i j) x))+((fd (cel i j) 2 2)*(lcq (cel i j) y)))+(fd (cel i j) 2 0)) v272 v269 v270 v271 := (h115.ac (fd (cel i j) 2 0) :)
  have h117 : F2 p1 p2 (aff (fd (cel i j) 2 0) (fd (cel i j) 2 1) (fd (cel i j) 2 2) (lcp (cel i j) x) (lcq (cel i j) y)) v272 v269 v270 v271 := h116.cg (by unfold aff; ring1)
  have h118 : F2 p1 p2 (((r)*(fP r z))-(aff (fd (cel i j) 2 0) (fd (cel i j) 2 1) (fd (cel i j) 2 2) (lcp (cel i j) x) (lcq (cel i j) y))) v273 v274 v275 v276 := (h98.sub h117 :)
  have h119 : En (((r)*(fP r z))-(aff (fd (cel i j) 2 0) (fd (cel i j) 2 1) (fd (cel i j) 2 2) (lcp (cel i j) x) (lcq (cel i j) y))) v273 v277 := (h118.rad :)
  have h120 : F2 p1 p2 ((fd (cel i j) 3 1)*(lcp (cel i j) x)) v278 v279 v280 v281 := (h90.sm (fd (cel i j) 3 1) :)
  have h121 : F2 p1 p2 ((fd (cel i j) 3 2)*(lcq (cel i j) y)) v282 v283 v284 v285 := (h93.sm (fd (cel i j) 3 2) :)
  have h122 : F2 p1 p2 (((fd (cel i j) 3 1)*(lcp (cel i j) x))+((fd (cel i j) 3 2)*(lcq (cel i j) y))) v286 v287 v288 v289 := (h120.add h121 :)
  have h123 : F2 p1 p2 ((((fd (cel i j) 3 1)*(lcp (cel i j) x))+((fd (cel i j) 3 2)*(lcq (cel i j) y)))+(fd (cel i j) 3 0)) v290 v287 v288 v289 := (h122.ac (fd (cel i j) 3 0) :)
  have h124 : F2 p1 p2 (aff (fd (cel i j) 3 0) (fd (cel i j) 3 1) (fd (cel i j) 3 2) (lcp (cel i j) x) (lcq (cel i j) y)) v290 v287 v288 v289 := h123.cg (by unfold aff; ring1)
  have h125 : F2 p1 p2 ((fZ r z)-(aff (fd (cel i j) 3 0) (fd (cel i j) 3 1) (fd (cel i j) 3 2) (lcp (cel i j) x) (lcq (cel i j) y))) v291 v292 v293 v294 := (h82.sub h124 :)
  have h126 : En ((fZ r z)-(aff (fd (cel i j) 3 0) (fd (cel i j) 3 1) (fd (cel i j) 3 2) (lcp (cel i j) x) (lcq (cel i j) y))) v291 v295 := (h125.rad :)
  have h127 : F2 p1 p2 (a^2) (0:ℝ) (0:ℝ) (0:ℝ) v296 := ⟨by simpa [En] using K.ha⟩
  have h128 : En (z) v58 v297 := (h31.rad :)
  have h129 : F2 p1 p2 ((z)*(z)) v298 v299 v300 v301 := (h31.mul h31 h128 h128 :)
  have h130 : F2 p1 p2 ((r^2)+((z)*(z))) v302 v303 v304 v305 := (h34.add h129 :)
  have h131 : F2 p1 p2 (((r^2)+((z)*(z)))+(a^2)) v306 v307 v308 v309 := (h130.add h127 :)
  have h132 : F2 p1 p2 ((-(1:ℝ))*(((r^2)+((z)*(z)))+(a^2))) v310 v311 v312 v313 := (h131.sm (-(1:ℝ)) :)
  have h133 : F2 p1 p2 (((-(1:ℝ))*(((r^2)+((z)*(z)))+(a^2)))+(0.0016:ℝ)) v314 v311 v312 v313 := (h132.ac (0.0016:ℝ) :)
  have h134 : En (((-(1:ℝ))*(((r^2)+((z)*(z)))+(a^2)))+(0.0016:ℝ)) v314 v316 := (h133.rad :)
  have h135 : F2 p1 p2 (max (((-(1:ℝ))*(((r^2)+((z)*(z)))+(a^2)))+(0.0016:ℝ)) 0) v317 v318 v319 v320 := (h133.pos h134 :)
  have h136 : F2 p1 p2 ((max (((-(1:ℝ))*(((r^2)+((z)*(z)))+(a^2)))+(0.0016:ℝ)) 0)+(a^2)) v321 v322 v323 v324 := (h135.add h127 :)
  have h137 : F2 p1 p2 (max (r^2+z^2+a^2) 0.0016-(r^2+z^2)) v321 v322 v323 v324 := h136.cg (by exact wcl _ _ _)
  have h138 : F2 p1 p2 (((r^2)+((z)*(z)))+(max (r^2+z^2+a^2) 0.0016-(r^2+z^2))) v325 v326 v327 v328 := (h130.add h137 :)
  have h139 : F2 p1 p2 (max (r^2+z^2+a^2) 0.0016) v325 v326 v327 v328 := h138.cg (by ring1)
  have h140 : En (max (r^2+z^2+a^2) 0.0016) v325 v329 := (h139.rad :)
  have h141 : F2 p1 p2 (√(max (r^2+z^2+a^2) 0.0016)) v331 v332 v333 v334 := (h139.sqrt h140 (by positivity) :)
  have h142 : F2 p1 p2 (sT a r z) v331 v332 v333 v334 := h141.cg (by rfl)
  have h143 : F2 p1 p2 (((r^2)+((z)*(z)))+((0.15:ℝ) * (0.15:ℝ))) v335 v303 v304 v305 := (h130.ac ((0.15:ℝ) * (0.15:ℝ)) :)
  have h144 : F2 p1 p2 (r^2+z^2+0.15^2) v335 v303 v304 v305 := h143.cg (by ring1)
  have h145 : En (r^2+z^2+0.15^2) v335 v336 := (h144.rad :)
  have h146 : F2 p1 p2 (√(r^2+z^2+0.15^2)) v338 v339 v340 v341 := (h144.sqrt h145 (by positivity) :)
  have h147 : F2 p1 p2 (sA 0.15 r z) v338 v339 v340 v341 := h146.cg (by rfl)
  have h148 : En (sT a r z) v331 v343 := (h142.rad :)
  have h149 : F2 p1 p2 ((sT a r z)⁻¹) v344 v345 v346 v347 := (h142.inv h148 (0.04:ℝ) (by norm_num) (sTge _ _ _) :)
  have h150 : En (sA 0.15 r z) v338 v349 := (h147.rad :)
  have h151 : F2 p1 p2 ((sA 0.15 r z)⁻¹) v350 v351 v352 v353 := (h147.inv h150 (0.15:ℝ) (by norm_num) (sqge _ _ _) :)
  have h152 : F2 p1 p2 ((-(1:ℝ))*(max (r^2+z^2+a^2) 0.0016-(r^2+z^2))) v354 v355 v356 v357 := (h137.sm (-(1:ℝ)) :)
  have h153 : F2 p1 p2 (((-(1:ℝ))*(max (r^2+z^2+a^2) 0.0016-(r^2+z^2)))+(0.0225:ℝ)) v358 v355 v356 v357 := (h152.ac (0.0225:ℝ) :)
  have h154 : F2 p1 p2 ((sA 0.15 r z)+(sT a r z)) v359 v360 v361 v362 := (h147.add h142 :)
  have h155 : En ((sA 0.15 r z)+(sT a r z)) v359 v364 := (h154.rad :)
  have h156 : F2 p1 p2 (((sA 0.15 r z)+(sT a r z))⁻¹) v365 v366 v367 v368 := (h154.inv h155 (0.04:ℝ) (by norm_num) (le_add_of_nonneg_of_le (Real.sqrt_nonneg _) (sTge _ _ _)) :)
  have h157 : En (((-(1:ℝ))*(max (r^2+z^2+a^2) 0.0016-(r^2+z^2)))+(0.0225:ℝ)) v358 v369 := (h153.rad :)
  have h158 : En (((sA 0.15 r z)+(sT a r z))⁻¹) v365 v370 := (h156.rad :)
  have h159 : F2 p1 p2 ((((-(1:ℝ))*(max (r^2+z^2+a^2) 0.0016-(r^2+z^2)))+(0.0225:ℝ))*(((sA 0.15 r z)+(sT a r z))⁻¹)) v371 v372 v373 v374 := (h153.mul h156 h157 h158 :)
  have h160 : F2 p1 p2 (sA 0.15 r z-sT a r z) v371 v372 v373 v374 := h159.cg (by exact sdif _ _ _)
  have h161 : F2 p1 p2 ((2:ℝ)*((sT a r z)⁻¹)) v375 v376 v377 v378 := (h149.sm (2:ℝ) :)
  have h162 : F2 p1 p2 ((fG r z)+((2:ℝ)*((sT a r z)⁻¹))) v379 v380 v381 v382 := (h86.add h161 :)
  have h163 : F2 p1 p2 ((40:ℝ)*(sA 0.15 r z-sT a r z)) v383 v384 v385 v386 := (h160.sm (40:ℝ) :)
  have h164 : F2 p1 p2 (((fG r z)+((2:ℝ)*((sT a r z)⁻¹)))+((40:ℝ)*(sA 0.15 r z-sT a r z))) v387 v388 v389 v390 := (h162.add h163 :)
  have h165 : F2 p1 p2 ((((fG r z)+((2:ℝ)*((sT a r z)⁻¹)))+((40:ℝ)*(sA 0.15 r z-sT a r z)))+gz) v391 v388 v389 v390 := (h164.ac gz :)
  have h166 : F2 p1 p2 (gF (sT a r z) r z) v391 v388 v389 v390 := h165.cg (by unfold gF; ring1)
  have h167 : En (gF (sT a r z) r z) v391 v392 := (h166.rad :)
  have h168 : F2 p1 p2 ((fd (cel i j) 4 1)*(lcp (cel i j) x)) v393 v394 v395 v396 := (h90.sm (fd (cel i j) 4 1) :)
  have h169 : F2 p1 p2 ((fd (cel i j) 4 2)*(lcq (cel i j) y)) v397 v398 v399 v400 := (h93.sm (fd (cel i j) 4 2) :)
  have h170 : F2 p1 p2 (((fd (cel i j) 4 1)*(lcp (cel i j) x))+((fd (cel i j) 4 2)*(lcq (cel i j) y))) v401 v402 v403 v404 := (h168.add h169 :)
  have h171 : F2 p1 p2 ((((fd (cel i j) 4 1)*(lcp (cel i j) x))+((fd (cel i j) 4 2)*(lcq (cel i j) y)))+(fd (cel i j) 4 0)) v405 v402 v403 v404 := (h170.ac (fd (cel i j) 4 0) :)
  have h172 : F2 p1 p2 (aff (fd (cel i j) 4 0) (fd (cel i j) 4 1) (fd (cel i j) 4 2) (lcp (cel i j) x) (lcq (cel i j) y)) v405 v402 v403 v404 := h171.cg (by unfold aff; ring1)
  have h173 : F2 p1 p2 ((gF (sT a r z) r z)-(aff (fd (cel i j) 4 0) (fd (cel i j) 4 1) (fd (cel i j) 4 2) (lcp (cel i j) x) (lcq (cel i j) y))) v406 v407 v408 v409 := (h166.sub h172 :)
  have h174 : En ((gF (sT a r z) r z)-(aff (fd (cel i j) 4 0) (fd (cel i j) 4 1) (fd (cel i j) 4 2) (lcp (cel i j) x) (lcq (cel i j) y))) v406 v410 := (h173.rad :)
  have h175 : En (f1 r z) v186 v411 := (h83.rad :)
  have h176 : F2 p1 p2 ((r^2)*(f1 r z)) v412 v413 v414 v415 := (h34.mul h83 h35 h175 :)
  have h177 : F2 p1 p2 ((fP r z)-((r^2)*(f1 r z))) v416 v417 v418 v419 := (h81.sub h176 :)
  have h178 : F2 p1 p2 (Drr r z) v416 v417 v418 v419 := h177.cg (by unfold Drr; ring1)
  have h179 : En (f2 r z) v190 v420 := (h84.rad :)
  have h180 : F2 p1 p2 ((r)*(f2 r z)) v421 v422 v423 v424 := (h28.mul h84 h96 h179 :)
  have h181 : F2 p1 p2 ((-(1:ℝ))*((r)*(f2 r z))) v425 v426 v427 v428 := (h180.sm (-(1:ℝ)) :)
  have h182 : F2 p1 p2 (Drz r z) v425 v426 v427 v428 := h181.cg (by unfold Drz; ring1)
  have h183 : F2 p1 p2 ((fP r z)-(f3 r z)) v429 v430 v431 v432 := (h81.sub h85 :)
  have h184 : F2 p1 p2 (Dzz r z) v429 v430 v431 v432 := h183.cg (by unfold Dzz; ring1)
  have h185 : F2 p1 p2 ((fP r z)+(ck (cel i j) 0)) v433 v179 v180 v181 := (h81.ac (ck (cel i j) 0) :)
  have h186 : En ((fP r z)+(ck (cel i j) 0)) v433 v434 := (h185.rad :)
  have h187 : F2 p1 p2 ((Drr r z)+(ck (cel i j) 0)) v435 v417 v418 v419 := (h178.ac (ck (cel i j) 0) :)
  have h188 : F2 p1 p2 ((Dzz r z)+(ck (cel i j) 0)) v436 v430 v431 v432 := (h184.ac (ck (cel i j) 0) :)
  have h189 : En ((Drr r z)+(ck (cel i j) 0)) v435 v437 := (h187.rad :)
  have h190 : En (Drz r z) v425 v438 := (h182.rad :)
  have h191 : En ((Dzz r z)+(ck (cel i j) 0)) v436 v439 := (h188.rad :)
  have h192 : F2 p1 p2 ((x)-(y)) v440 v441 v442 v443 := (h6.sub h10 :)
  have h193 : F2 p1 p2 ((1.274:ℝ)*((x)-(y))) v444 v445 v446 v447 := (h192.sm (1.274:ℝ) :)
  have h194 : F2 p1 p2 (1.274*(x-y)) v444 v445 v446 v447 := h193.cg (by ring1)
  have h195 : F2 p1 p2 ((x)+(y)) v448 v449 v450 v451 := (h6.add h10 :)
  have h196 : F2 p1 p2 ((1.274:ℝ)*((x)+(y))) v452 v453 v454 v455 := (h195.sm (1.274:ℝ) :)
  have h197 : F2 p1 p2 (1.274*(x+y)) v452 v453 v454 v455 := h196.cg (by ring1)
  have h198 : En (1.274*(x-y)) v444 v456 := (h194.rad :)
  have h199 : En (1.274*(x+y)) v452 v457 := (h197.rad :)
  have h200 : F2 p1 p2 ((1.274*(x-y))*(1.274*(x+y))) v458 v459 v460 v461 := (h194.mul h197 h198 h199 :)
  have h201 : F2 p1 p2 (JJ x y) v458 v459 v460 v461 := h200.cg (by unfold JJ; ring1)
  have h202 : F2 p1 p2 ((x)*(√(om 1 y))) v462 v463 v464 v465 := (h6.mul h23 h11 h25 :)
  have h203 : F2 p1 p2 ((1.274:ℝ)*((x)*(√(om 1 y)))) v466 v467 v468 v469 := (h202.sm (1.274:ℝ) :)
  have h204 : F2 p1 p2 ((√(om 0 x))*(y)) v470 v471 v472 v473 := (h21.mul h10 h24 h15 :)
  have h205 : F2 p1 p2 ((1.274:ℝ)*((√(om 0 x))*(y))) v474 v475 v476 v477 := (h204.sm (1.274:ℝ) :)
  have h206 : F2 p1 p2 ((x)*(x)) v478 v479 v480 v481 := (h6.mul h6 h11 h11 :)
  have h207 : En ((x)*(x)) v478 v482 := (h206.rad :)
  have h208 : F2 p1 p2 (((x)*(x))*(om 1 y)) v483 v484 v485 v486 := (h206.mul h19 h207 h22 :)
  have h209 : F2 p1 p2 ((y)*(y)) v487 v488 v489 v490 := (h10.mul h10 h15 h15 :)
  have h210 : En ((y)*(y)) v487 v491 := (h209.rad :)
  have h211 : F2 p1 p2 (((y)*(y))*(om 0 x)) v492 v493 v494 v495 := (h209.mul h14 h210 h20 :)
  have h212 : F2 p1 p2 ((((x)*(x))*(om 1 y))-(((y)*(y))*(om 0 x))) v496 v497 v498 v499 := (h208.sub h211 :)
  have h213 : F2 p1 p2 (((1.274:ℝ) * (1.274:ℝ))*((((x)*(x))*(om 1 y))-(((y)*(y))*(om 0 x)))) v500 v501 v502 v503 := (h212.sm ((1.274:ℝ) * (1.274:ℝ)) :)
  have h214 : F2 p1 p2 (cA x y^2-cB x y^2) v500 v501 v502 v503 := h213.cg (by rw [K.ca,K.cb]; ring)
  have h215 : F2 p1 p2 ((JJ x y)+(-(qk4 v458))) v504 v459 v460 v461 := (h201.ac (-(qk4 v458)) :)
  have h216 : En ((JJ x y)+(-(qk4 v458))) v504 v506 := (h215.rad :)
  have h217 : F2 p1 p2 (max ((JJ x y)+(-(qk4 v458))) 0) v507 v508 v509 v510 := (h215.pos h216 :)
  have h218 : F2 p1 p2 ((max ((JJ x y)+(-(qk4 v458))) 0)+(qk4 v458)) v511 v508 v509 v510 := (h217.ac (qk4 v458) :)
  have h219 : F2 p1 p2 (max (JJ x y) (qk4 v458)) v511 v508 v509 v510 := h218.cg (by exact maxsh _ _)
  have h220 : En (max (JJ x y) (qk4 v458)) v511 v513 := (h219.rad :)
  have h221 : F2 p1 p2 ((max (JJ x y) (qk4 v458))⁻¹) v514 v515 v516 v517 := (h219.inv h220 (qk4 v458) (qk4p _) (le_max_right _ _) :)
  have h222 : En (cA x y^2-cB x y^2) v500 v518 := (h214.rad :)
  have h223 : En ((max (JJ x y) (qk4 v458))⁻¹) v514 v519 := (h221.rad :)
  have h224 : F2 p1 p2 ((cA x y^2-cB x y^2)*((max (JJ x y) (qk4 v458))⁻¹)) v520 v521 v522 v523 := (h214.mul h221 h222 h223 :)
  have h225 : En (JJ x y) v458 v524 := (h201.rad :)
  have h226 : F2 p1 p2 ((cA x y^2-cB x y^2)/(JJ x y)) v520 v521 v522 v525 := (h224.bdiv h225 (1:ℝ) (K.c2) :)
  have h227 : En ((1.274:ℝ)*((x)*(√(om 1 y)))) v466 v526 := (h203.rad :)
  have h228 : En ((1.274:ℝ)*((√(om 0 x))*(y))) v474 v527 := (h205.rad :)
  have h229 : F2 p1 p2 (((1.274:ℝ)*((x)*(√(om 1 y))))*((1.274:ℝ)*((√(om 0 x))*(y)))) v528 v529 v530 v531 := (h203.mul h205 h227 h228 :)
  have h230 : F2 p1 p2 ((2:ℝ)*(((1.274:ℝ)*((x)*(√(om 1 y))))*((1.274:ℝ)*((√(om 0 x))*(y))))) v532 v533 v534 v535 := (h229.sm (2:ℝ) :)
  have h231 : F2 p1 p2 (2*cA x y*cB x y) v532 v533 v534 v535 := h230.cg (by unfold cA cB; ring1)
  have h232 : F2 p1 p2 ((JJ x y)+(-(qk4 v458))) v536 v459 v460 v461 := (h201.ac (-(qk4 v458)) :)
  have h233 : En ((JJ x y)+(-(qk4 v458))) v536 v538 := (h232.rad :)
  have h234 : F2 p1 p2 (max ((JJ x y)+(-(qk4 v458))) 0) v539 v540 v541 v542 := (h232.pos h233 :)
  have h235 : F2 p1 p2 ((max ((JJ x y)+(-(qk4 v458))) 0)+(qk4 v458)) v543 v540 v541 v542 := (h234.ac (qk4 v458) :)
  have h236 : F2 p1 p2 (max (JJ x y) (qk4 v458)) v543 v540 v541 v542 := h235.cg (by exact maxsh _ _)
  have h237 : En (max (JJ x y) (qk4 v458)) v543 v545 := (h236.rad :)
  have h238 : F2 p1 p2 ((max (JJ x y) (qk4 v458))⁻¹) v546 v547 v548 v549 := (h236.inv h237 (qk4 v458) (qk4p _) (le_max_right _ _) :)
  have h239 : En (2*cA x y*cB x y) v532 v550 := (h231.rad :)
  have h240 : En ((max (JJ x y) (qk4 v458))⁻¹) v546 v551 := (h238.rad :)
  have h241 : F2 p1 p2 ((2*cA x y*cB x y)*((max (JJ x y) (qk4 v458))⁻¹)) v552 v553 v554 v555 := (h231.mul h238 h239 h240 :)
  have h242 : F2 p1 p2 ((2*cA x y*cB x y)/(JJ x y)) v552 v553 v554 v556 := (h241.bdiv h225 (1:ℝ) (K.s2) :)
  have h243 : F2 p1 p2 ((gF (sT a r z) r z)+lam) v557 v388 v389 v390 := (h166.ac lam :)
  have h244 : F2 p1 p2 (((gF (sT a r z) r z)+lam)+(Drr r z)) v558 v559 v560 v561 := (h243.add h178 :)
  have h245 : F2 p1 p2 ((((gF (sT a r z) r z)+lam)+(Drr r z))+(Dzz r z)) v562 v563 v564 v565 := (h244.add h184 :)
  have h246 : F2 p1 p2 ((0.5:ℝ)*((((gF (sT a r z) r z)+lam)+(Drr r z))+(Dzz r z))) v566 v567 v568 v569 := (h245.sm (0.5:ℝ) :)
  have h247 : F2 p1 p2 ((Drr r z)-(Dzz r z)) v570 v571 v572 v573 := (h178.sub h184 :)
  have h248 : F2 p1 p2 ((0.5:ℝ)*((Drr r z)-(Dzz r z))) v574 v575 v576 v577 := (h247.sm (0.5:ℝ) :)
  have h249 : En ((0.5:ℝ)*((Drr r z)-(Dzz r z))) v574 v578 := (h248.rad :)
  have h250 : En ((cA x y^2-cB x y^2)/(JJ x y)) v520 v579 := (h226.rad :)
  have h251 : F2 p1 p2 (((0.5:ℝ)*((Drr r z)-(Dzz r z)))*((cA x y^2-cB x y^2)/(JJ x y))) v580 v581 v582 v583 := (h248.mul h226 h249 h250 :)
  have h252 : En ((2*cA x y*cB x y)/(JJ x y)) v552 v584 := (h242.rad :)
  have h253 : F2 p1 p2 ((Drz r z)*((2*cA x y*cB x y)/(JJ x y))) v585 v586 v587 v588 := (h182.mul h242 h190 h252 :)
  have h254 : F2 p1 p2 ((((0.5:ℝ)*((Drr r z)-(Dzz r z)))*((cA x y^2-cB x y^2)/(JJ x y)))+((Drz r z)*((2*cA x y*cB x y)/(JJ x y)))) v589 v590 v591 v592 := (h251.add h253 :)
  have h255 : F2 p1 p2 (((0.5:ℝ)*((((gF (sT a r z) r z)+lam)+(Drr r z))+(Dzz r z)))+((((0.5:ℝ)*((Drr r z)-(Dzz r z)))*((cA x y^2-cB x y^2)/(JJ x y)))+((Drz r z)*((2*cA x y*cB x y)/(JJ x y))))) v593 v594 v595 v596 := (h246.add h254 :)
  have h256 : F2 p1 p2 ((((0.5:ℝ)*((((gF (sT a r z) r z)+lam)+(Drr r z))+(Dzz r z)))+((((0.5:ℝ)*((Drr r z)-(Dzz r z)))*((cA x y^2-cB x y^2)/(JJ x y)))+((Drz r z)*((2*cA x y*cB x y)/(JJ x y)))))+(-((fe i j 0) + (fe i j 2)))) v597 v594 v595 v596 := (h255.ac (-((fe i j 0) + (fe i j 2))) :)
  have h257 : F2 p1 p2 (A11 (gF (sT a r z) r z) x y r z-(fe i j 0+fe i j 2)) v597 v594 v595 v596 := h256.cg (by unfold A11; ring1)
  have h258 : F2 p1 p2 (((0.5:ℝ)*((((gF (sT a r z) r z)+lam)+(Drr r z))+(Dzz r z)))-((((0.5:ℝ)*((Drr r z)-(Dzz r z)))*((cA x y^2-cB x y^2)/(JJ x y)))+((Drz r z)*((2*cA x y*cB x y)/(JJ x y))))) v598 v599 v600 v601 := (h246.sub h254 :)
  have h259 : F2 p1 p2 ((((0.5:ℝ)*((((gF (sT a r z) r z)+lam)+(Drr r z))+(Dzz r z)))-((((0.5:ℝ)*((Drr r z)-(Dzz r z)))*((cA x y^2-cB x y^2)/(JJ x y)))+((Drz r z)*((2*cA x y*cB x y)/(JJ x y)))))+(-((fe i j 1) + (fe i j 3)))) v602 v599 v600 v601 := (h258.ac (-((fe i j 1) + (fe i j 3))) :)
  have h260 : F2 p1 p2 (A22 (gF (sT a r z) r z) x y r z-(fe i j 1+fe i j 3)) v602 v599 v600 v601 := h259.cg (by unfold A22; ring1)
  have h261 : F2 p1 p2 ((Drz r z)*((cA x y^2-cB x y^2)/(JJ x y))) v603 v604 v605 v606 := (h182.mul h226 h190 h250 :)
  have h262 : F2 p1 p2 (((0.5:ℝ)*((Drr r z)-(Dzz r z)))*((2*cA x y*cB x y)/(JJ x y))) v607 v608 v609 v610 := (h248.mul h242 h249 h252 :)
  have h263 : F2 p1 p2 (((Drz r z)*((cA x y^2-cB x y^2)/(JJ x y)))-(((0.5:ℝ)*((Drr r z)-(Dzz r z)))*((2*cA x y*cB x y)/(JJ x y)))) v611 v612 v613 v614 := (h261.sub h262 :)
  have h264 : F2 p1 p2 (A12 x y r z) v611 v612 v613 v614 := h263.cg (by unfold A12; ring1)
  have h265 : En (A11 (gF (sT a r z) r z) x y r z-(fe i j 0+fe i j 2)) v597 v615 := (h257.rad :)
  have h266 : En (A22 (gF (sT a r z) r z) x y r z-(fe i j 1+fe i j 3)) v602 v616 := (h260.rad :)
  have h267 : F2 p1 p2 ((A11 (gF (sT a r z) r z) x y r z-(fe i j 0+fe i j 2))*(A22 (gF (sT a r z) r z) x y r z-(fe i j 1+fe i j 3))) v617 v618 v619 v620 := (h257.mul h260 h265 h266 :)
  have h268 : En (A12 x y r z) v611 v621 := (h264.rad :)
  have h269 : F2 p1 p2 ((A12 x y r z)*(A12 x y r z)) v622 v623 v624 v625 := (h264.mul h264 h268 h268 :)
  have h270 : F2 p1 p2 (((A11 (gF (sT a r z) r z) x y r z-(fe i j 0+fe i j 2))*(A22 (gF (sT a r z) r z) x y r z-(fe i j 1+fe i j 3)))-((A12 x y r z)*(A12 x y r z))) v626 v627 v628 v629 := (h267.sub h269 :)
  have h271 : En (((A11 (gF (sT a r z) r z) x y r z-(fe i j 0+fe i j 2))*(A22 (gF (sT a r z) r z) x y r z-(fe i j 1+fe i j 3)))-((A12 x y r z)*(A12 x y r z))) v626 v630 := (h270.rad :)
  have h272 : F2 p1 p2 ((((A11 (gF (sT a r z) r z) x y r z-(fe i j 0+fe i j 2))*(A22 (gF (sT a r z) r z) x y r z-(fe i j 1+fe i j 3)))-((A12 x y r z)*(A12 x y r z)))⁻¹) v632 v633 v634 v635 := (h270.inv h271 (v626 - v630) (c11) (h271.lo) :)
  have h273 : F2 p1 p2 ((√(om 0 x))+(-(kmi 0 i))) v636 v35 v36 v37 := (h21.ac (-(kmi 0 i)) :)
  have h274 : En ((√(om 0 x))+(-(kmi 0 i))) v636 v638 := (h273.rad :)
  have h275 : F2 p1 p2 (max ((√(om 0 x))+(-(kmi 0 i))) 0) v639 v640 v641 v642 := (h273.pos h274 :)
  have h276 : F2 p1 p2 ((max ((√(om 0 x))+(-(kmi 0 i))) 0)+(kmi 0 i)) v643 v640 v641 v642 := (h275.ac (kmi 0 i) :)
  have h277 : F2 p1 p2 (max (√(om 0 x)) (kmi 0 i)) v643 v640 v641 v642 := h276.cg (by exact maxsh _ _)
  have h278 : En (max (√(om 0 x)) (kmi 0 i)) v643 v645 := (h277.rad :)
  have h279 : F2 p1 p2 ((max (√(om 0 x)) (kmi 0 i))⁻¹) v646 v647 v648 v649 := (h277.inv h278 (kmi 0 i) (kmip _ _) (le_max_right _ _) :)
  have h280 : F2 p1 p2 (((msk 0 i) * (hh 0 i))*((max (√(om 0 x)) (kmi 0 i))⁻¹)) v650 v651 v652 v653 := (h279.sm ((msk 0 i) * (hh 0 i)) :)
  have h281 : F2 p1 p2 (phi 0 i x) v650 v651 v652 v653 := h280.cg (by unfold phi; ring1)
  have h282 : F2 p1 p2 ((√(om 1 y))+(-(kmi 1 j))) v654 v41 v42 v43 := (h23.ac (-(kmi 1 j)) :)
  have h283 : En ((√(om 1 y))+(-(kmi 1 j))) v654 v656 := (h282.rad :)
  have h284 : F2 p1 p2 (max ((√(om 1 y))+(-(kmi 1 j))) 0) v657 v658 v659 v660 := (h282.pos h283 :)
  have h285 : F2 p1 p2 ((max ((√(om 1 y))+(-(kmi 1 j))) 0)+(kmi 1 j)) v661 v658 v659 v660 := (h284.ac (kmi 1 j) :)
  have h286 : F2 p1 p2 (max (√(om 1 y)) (kmi 1 j)) v661 v658 v659 v660 := h285.cg (by exact maxsh _ _)
  have h287 : En (max (√(om 1 y)) (kmi 1 j)) v661 v663 := (h286.rad :)
  have h288 : F2 p1 p2 ((max (√(om 1 y)) (kmi 1 j))⁻¹) v664 v665 v666 v667 := (h286.inv h287 (kmi 1 j) (kmip _ _) (le_max_right _ _) :)
  have h289 : F2 p1 p2 (((msk 1 j) * (hh 1 j))*((max (√(om 1 y)) (kmi 1 j))⁻¹)) v668 v669 v670 v671 := (h288.sm ((msk 1 j) * (hh 1 j)) :)
  have h290 : F2 p1 p2 (phi 1 j y) v668 v669 v670 v671 := h289.cg (by unfold phi; ring1)
  have h291 : En (phi 0 i x) v650 v672 := (h281.rad :)
  have h292 : F2 p1 p2 ((phi 0 i x)*(phi 0 i x)) v673 v674 v675 v676 := (h281.mul h281 h291 h291 :)
  have h293 : En ((((A11 (gF (sT a r z) r z) x y r z-(fe i j 0+fe i j 2))*(A22 (gF (sT a r z) r z) x y r z-(fe i j 1+fe i j 3)))-((A12 x y r z)*(A12 x y r z)))⁻¹) v632 v677 := (h272.rad :)
  have h294 : F2 p1 p2 ((A22 (gF (sT a r z) r z) x y r z-(fe i j 1+fe i j 3))*((((A11 (gF (sT a r z) r z) x y r z-(fe i j 0+fe i j 2))*(A22 (gF (sT a r z) r z) x y r z-(fe i j 1+fe i j 3)))-((A12 x y r z)*(A12 x y r z)))⁻¹)) v678 v679 v680 v681 := (h260.mul h272 h266 h293 :)
  have h295 : En ((phi 0 i x)*(phi 0 i x)) v673 v682 := (h292.rad :)
  have h296 : En ((A22 (gF (sT a r z) r z) x y r z-(fe i j 1+fe i j 3))*((((A11 (gF (sT a r z) r z) x y r z-(fe i j 0+fe i j 2))*(A22 (gF (sT a r z) r z) x y r z-(fe i j 1+fe i j 3)))-((A12 x y r z)*(A12 x y r z)))⁻¹)) v678 v683 := (h294.rad :)
  have h297 : F2 p1 p2 (((phi 0 i x)*(phi 0 i x))*((A22 (gF (sT a r z) r z) x y r z-(fe i j 1+fe i j 3))*((((A11 (gF (sT a r z) r z) x y r z-(fe i j 0+fe i j 2))*(A22 (gF (sT a r z) r z) x y r z-(fe i j 1+fe i j 3)))-((A12 x y r z)*(A12 x y r z)))⁻¹))) v684 v685 v686 v687 := (h292.mul h294 h295 h296 :)
  have h298 : En (phi 1 j y) v668 v688 := (h290.rad :)
  have h299 : F2 p1 p2 ((phi 0 i x)*(phi 1 j y)) v689 v690 v691 v692 := (h281.mul h290 h291 h298 :)
  have h300 : F2 p1 p2 ((A12 x y r z)*((((A11 (gF (sT a r z) r z) x y r z-(fe i j 0+fe i j 2))*(A22 (gF (sT a r z) r z) x y r z-(fe i j 1+fe i j 3)))-((A12 x y r z)*(A12 x y r z)))⁻¹)) v693 v694 v695 v696 := (h264.mul h272 h268 h293 :)
  have h301 : En ((phi 0 i x)*(phi 1 j y)) v689 v697 := (h299.rad :)
  have h302 : En ((A12 x y r z)*((((A11 (gF (sT a r z) r z) x y r z-(fe i j 0+fe i j 2))*(A22 (gF (sT a r z) r z) x y r z-(fe i j 1+fe i j 3)))-((A12 x y r z)*(A12 x y r z)))⁻¹)) v693 v698 := (h300.rad :)
  have h303 : F2 p1 p2 (((phi 0 i x)*(phi 1 j y))*((A12 x y r z)*((((A11 (gF (sT a r z) r z) x y r z-(fe i j 0+fe i j 2))*(A22 (gF (sT a r z) r z) x y r z-(fe i j 1+fe i j 3)))-((A12 x y r z)*(A12 x y r z)))⁻¹))) v699 v700 v701 v702 := (h299.mul h300 h301 h302 :)
  have h304 : F2 p1 p2 ((phi 1 j y)*(phi 1 j y)) v703 v704 v705 v706 := (h290.mul h290 h298 h298 :)
  have h305 : F2 p1 p2 ((A11 (gF (sT a r z) r z) x y r z-(fe i j 0+fe i j 2))*((((A11 (gF (sT a r z) r z) x y r z-(fe i j 0+fe i j 2))*(A22 (gF (sT a r z) r z) x y r z-(fe i j 1+fe i j 3)))-((A12 x y r z)*(A12 x y r z)))⁻¹)) v707 v708 v709 v710 := (h257.mul h272 h265 h293 :)
  have h306 : En ((phi 1 j y)*(phi 1 j y)) v703 v711 := (h304.rad :)
  have h307 : En ((A11 (gF (sT a r z) r z) x y r z-(fe i j 0+fe i j 2))*((((A11 (gF (sT a r z) r z) x y r z-(fe i j 0+fe i j 2))*(A22 (gF (sT a r z) r z) x y r z-(fe i j 1+fe i j 3)))-((A12 x y r z)*(A12 x y r z)))⁻¹)) v707 v712 := (h305.rad :)
  have h308 : F2 p1 p2 (((phi 1 j y)*(phi 1 j y))*((A11 (gF (sT a r z) r z) x y r z-(fe i j 0+fe i j 2))*((((A11 (gF (sT a r z) r z) x y r z-(fe i j 0+fe i j 2))*(A22 (gF (sT a r z) r z) x y r z-(fe i j 1+fe i j 3)))-((A12 x y r z)*(A12 x y r z)))⁻¹))) v713 v714 v715 v716 := (h304.mul h305 h306 h307 :)
  have h309 : F2 p1 p2 ((fe i j 5)*(P)) v717 v718 v719 v720 := (h1.sm (fe i j 5) :)
  have h310 : F2 p1 p2 ((fe i j 6)*(Q)) v721 v722 v723 v724 := (h2.sm (fe i j 6) :)
  have h311 : F2 p1 p2 (((fe i j 5)*(P))+((fe i j 6)*(Q))) v725 v726 v727 v728 := (h309.add h310 :)
  have h312 : F2 p1 p2 ((((fe i j 5)*(P))+((fe i j 6)*(Q)))+(fe i j 4)) v729 v726 v727 v728 := (h311.ac (fe i j 4) :)
  have h313 : F2 p1 p2 (aff (fe i j 4) (fe i j 5) (fe i j 6) (P) (Q)) v729 v726 v727 v728 := h312.cg (by unfold aff; ring1)
  have h314 : F2 p1 p2 ((aff (fe i j 4) (fe i j 5) (fe i j 6) (P) (Q))-(((phi 0 i x)*(phi 0 i x))*((A22 (gF (sT a r z) r z) x y r z-(fe i j 1+fe i j 3))*((((A11 (gF (sT a r z) r z) x y r z-(fe i j 0+fe i j 2))*(A22 (gF (sT a r z) r z) x y r z-(fe i j 1+fe i j 3)))-((A12 x y r z)*(A12 x y r z)))⁻¹)))) v730 v731 v732 v733 := (h313.sub h297 :)
  have h315 : F2 p1 p2 ((fe i j 8)*(P)) v734 v735 v736 v737 := (h1.sm (fe i j 8) :)
  have h316 : F2 p1 p2 ((fe i j 9)*(Q)) v738 v739 v740 v741 := (h2.sm (fe i j 9) :)
  have h317 : F2 p1 p2 (((fe i j 8)*(P))+((fe i j 9)*(Q))) v742 v743 v744 v745 := (h315.add h316 :)
  have h318 : F2 p1 p2 ((((fe i j 8)*(P))+((fe i j 9)*(Q)))+(fe i j 7)) v746 v743 v744 v745 := (h317.ac (fe i j 7) :)
  have h319 : F2 p1 p2 (aff (fe i j 7) (fe i j 8) (fe i j 9) (P) (Q)) v746 v743 v744 v745 := h318.cg (by unfold aff; ring1)
  have h320 : F2 p1 p2 ((aff (fe i j 7) (fe i j 8) (fe i j 9) (P) (Q))+(((phi 0 i x)*(phi 1 j y))*((A12 x y r z)*((((A11 (gF (sT a r z) r z) x y r z-(fe i j 0+fe i j 2))*(A22 (gF (sT a r z) r z) x y r z-(fe i j 1+fe i j 3)))-((A12 x y r z)*(A12 x y r z)))⁻¹)))) v747 v748 v749 v750 := (h319.add h303 :)
  have h321 : F2 p1 p2 ((fe i j 11)*(P)) v751 v752 v753 v754 := (h1.sm (fe i j 11) :)
  have h322 : F2 p1 p2 ((fe i j 12)*(Q)) v755 v756 v757 v758 := (h2.sm (fe i j 12) :)
  have h323 : F2 p1 p2 (((fe i j 11)*(P))+((fe i j 12)*(Q))) v759 v760 v761 v762 := (h321.add h322 :)
  have h324 : F2 p1 p2 ((((fe i j 11)*(P))+((fe i j 12)*(Q)))+(fe i j 10)) v763 v760 v761 v762 := (h323.ac (fe i j 10) :)
  have h325 : F2 p1 p2 (aff (fe i j 10) (fe i j 11) (fe i j 12) (P) (Q)) v763 v760 v761 v762 := h324.cg (by unfold aff; ring1)
  have h326 : F2 p1 p2 ((aff (fe i j 10) (fe i j 11) (fe i j 12) (P) (Q))-(((phi 1 j y)*(phi 1 j y))*((A11 (gF (sT a r z) r z) x y r z-(fe i j 0+fe i j 2))*((((A11 (gF (sT a r z) r z) x y r z-(fe i j 0+fe i j 2))*(A22 (gF (sT a r z) r z) x y r z-(fe i j 1+fe i j 3)))-((A12 x y r z)*(A12 x y r z)))⁻¹)))) v764 v765 v766 v767 := (h325.sub h308 :)
  have h327 : En ((aff (fe i j 4) (fe i j 5) (fe i j 6) (P) (Q))-(((phi 0 i x)*(phi 0 i x))*((A22 (gF (sT a r z) r z) x y r z-(fe i j 1+fe i j 3))*((((A11 (gF (sT a r z) r z) x y r z-(fe i j 0+fe i j 2))*(A22 (gF (sT a r z) r z) x y r z-(fe i j 1+fe i j 3)))-((A12 x y r z)*(A12 x y r z)))⁻¹)))) v730 v768 := (h314.rad :)
  have h328 : En ((aff (fe i j 7) (fe i j 8) (fe i j 9) (P) (Q))+(((phi 0 i x)*(phi 1 j y))*((A12 x y r z)*((((A11 (gF (sT a r z) r z) x y r z-(fe i j 0+fe i j 2))*(A22 (gF (sT a r z) r z) x y r z-(fe i j 1+fe i j 3)))-((A12 x y r z)*(A12 x y r z)))⁻¹)))) v747 v769 := (h320.rad :)
  have h329 : En ((aff (fe i j 10) (fe i j 11) (fe i j 12) (P) (Q))-(((phi 1 j y)*(phi 1 j y))*((A11 (gF (sT a r z) r z) x y r z-(fe i j 0+fe i j 2))*((((A11 (gF (sT a r z) r z) x y r z-(fe i j 0+fe i j 2))*(A22 (gF (sT a r z) r z) x y r z-(fe i j 1+fe i j 3)))-((A12 x y r z)*(A12 x y r z)))⁻¹)))) v764 v770 := (h326.rad :)
  have h330 : F2 p1 p2 ((r^2)*(fP r z)) v771 v772 v773 v774 := (h34.mul h81 h35 h97 :)
  have h331 : F2 p1 p2 ((z)+(-(1.274:ℝ))) v775 v59 v60 v61 := (h31.ac (-(1.274:ℝ)) :)
  have h332 : En (fZ r z) v182 v776 := (h82.rad :)
  have h333 : En ((z)+(-(1.274:ℝ))) v775 v777 := (h331.rad :)
  have h334 : F2 p1 p2 ((fZ r z)*((z)+(-(1.274:ℝ)))) v778 v779 v780 v781 := (h82.mul h331 h332 h333 :)
  have h335 : F2 p1 p2 (((r^2)*(fP r z))+((fZ r z)*((z)+(-(1.274:ℝ))))) v782 v783 v784 v785 := (h330.add h334 :)
  have h336 : F2 p1 p2 (fN 1.274 r z) v782 v783 v784 v785 := h335.cg (by unfold fN; ring1)
  have h337 : F2 p1 p2 ((1.274*(x-y))*(1.274*(x-y))) v786 v787 v788 v789 := (h194.mul h194 h198 h198 :)
  have h338 : F2 p1 p2 ((1.274*(x-y))^2) v786 v787 v788 v789 := h337.cg (by ring1)
  have h339 : F2 p1 p2 (((1.274*(x-y))^2)+(-(qk4 v786))) v790 v787 v788 v789 := (h338.ac (-(qk4 v786)) :)
  have h340 : En (((1.274*(x-y))^2)+(-(qk4 v786))) v790 v792 := (h339.rad :)
  have h341 : F2 p1 p2 (max (((1.274*(x-y))^2)+(-(qk4 v786))) 0) v793 v794 v795 v796 := (h339.pos h340 :)
  have h342 : F2 p1 p2 ((max (((1.274*(x-y))^2)+(-(qk4 v786))) 0)+(qk4 v786)) v797 v794 v795 v796 := (h341.ac (qk4 v786) :)
  have h343 : F2 p1 p2 (max ((1.274*(x-y))^2) (qk4 v786)) v797 v794 v795 v796 := h342.cg (by exact maxsh _ _)
  have h344 : En (max ((1.274*(x-y))^2) (qk4 v786)) v797 v799 := (h343.rad :)
  have h345 : F2 p1 p2 ((max ((1.274*(x-y))^2) (qk4 v786))⁻¹) v800 v801 v802 v803 := (h343.inv h344 (qk4 v786) (qk4p _) (le_max_right _ _) :)
  have h346 : En (fN 1.274 r z) v782 v804 := (h336.rad :)
  have h347 : En ((max ((1.274*(x-y))^2) (qk4 v786))⁻¹) v800 v805 := (h345.rad :)
  have h348 : F2 p1 p2 ((fN 1.274 r z)*((max ((1.274*(x-y))^2) (qk4 v786))⁻¹)) v806 v807 v808 v809 := (h336.mul h345 h346 h347 :)
  have h349 : En ((1.274*(x-y))^2) v786 v810 := (h338.rad :)
  have h350 : F2 p1 p2 ((fN 1.274 r z)/((1.274*(x-y))^2)) v806 v807 v808 v811 := (h348.bdiv h349 LG (K.n1) :)
  have h351 : F2 p1 p2 ((z)+(1.274:ℝ)) v812 v59 v60 v61 := (h31.ac (1.274:ℝ) :)
  have h352 : En ((z)+(1.274:ℝ)) v812 v813 := (h351.rad :)
  have h353 : F2 p1 p2 ((fZ r z)*((z)+(1.274:ℝ))) v814 v815 v816 v817 := (h82.mul h351 h332 h352 :)
  have h354 : F2 p1 p2 (((r^2)*(fP r z))+((fZ r z)*((z)+(1.274:ℝ)))) v818 v819 v820 v821 := (h330.add h353 :)
  have h355 : F2 p1 p2 (fN (-1.274) r z) v818 v819 v820 v821 := h354.cg (by unfold fN; ring1)
  have h356 : F2 p1 p2 ((1.274*(x+y))*(1.274*(x+y))) v822 v823 v824 v825 := (h197.mul h197 h199 h199 :)
  have h357 : F2 p1 p2 ((1.274*(x+y))^2) v822 v823 v824 v825 := h356.cg (by ring1)
  have h358 : F2 p1 p2 (((1.274*(x+y))^2)+(-(qk4 v822))) v826 v823 v824 v825 := (h357.ac (-(qk4 v822)) :)
  have h359 : En (((1.274*(x+y))^2)+(-(qk4 v822))) v826 v828 := (h358.rad :)
  have h360 : F2 p1 p2 (max (((1.274*(x+y))^2)+(-(qk4 v822))) 0) v829 v830 v831 v832 := (h358.pos h359 :)
  have h361 : F2 p1 p2 ((max (((1.274*(x+y))^2)+(-(qk4 v822))) 0)+(qk4 v822)) v833 v830 v831 v832 := (h360.ac (qk4 v822) :)
  have h362 : F2 p1 p2 (max ((1.274*(x+y))^2) (qk4 v822)) v833 v830 v831 v832 := h361.cg (by exact maxsh _ _)
  have h363 : En (max ((1.274*(x+y))^2) (qk4 v822)) v833 v835 := (h362.rad :)
  have h364 : F2 p1 p2 ((max ((1.274*(x+y))^2) (qk4 v822))⁻¹) v836 v837 v838 v839 := (h362.inv h363 (qk4 v822) (qk4p _) (le_max_right _ _) :)
  have h365 : En (fN (-1.274) r z) v818 v840 := (h355.rad :)
  have h366 : En ((max ((1.274*(x+y))^2) (qk4 v822))⁻¹) v836 v841 := (h364.rad :)
  have h367 : F2 p1 p2 ((fN (-1.274) r z)*((max ((1.274*(x+y))^2) (qk4 v822))⁻¹)) v842 v843 v844 v845 := (h355.mul h364 h365 h366 :)
  have h368 : En ((1.274*(x+y))^2) v822 v846 := (h357.rad :)
  have h369 : F2 p1 p2 ((fN (-1.274) r z)/((1.274*(x+y))^2)) v842 v843 v844 v847 := (h367.bdiv h368 LG (K.n2) :)
  have h370 : En ((gF (sT a r z) r z)+lam) v557 v848 := (h243.rad :)
  have h371 : F2 p1 p2 (((gF (sT a r z) r z)+lam)*(x)) v849 v850 v851 v852 := (h243.mul h6 h370 h11 :)
  have h372 : F2 p1 p2 ((-((12:ℝ) * (1.274:ℝ)))*(((gF (sT a r z) r z)+lam)*(x))) v853 v854 v855 v856 := (h371.sm (-((12:ℝ) * (1.274:ℝ))) :)
  have h373 : En ((fN 1.274 r z)/((1.274*(x-y))^2)) v806 v857 := (h350.rad :)
  have h374 : F2 p1 p2 (((fN 1.274 r z)/((1.274*(x-y))^2))*(1.274*(x+y))) v858 v859 v860 v861 := (h350.mul h197 h373 h199 :)
  have h375 : En ((fN (-1.274) r z)/((1.274*(x+y))^2)) v842 v862 := (h369.rad :)
  have h376 : F2 p1 p2 (((fN (-1.274) r z)/((1.274*(x+y))^2))*(1.274*(x-y))) v863 v864 v865 v866 := (h369.mul h194 h375 h198 :)
  have h377 : F2 p1 p2 ((((fN 1.274 r z)/((1.274*(x-y))^2))*(1.274*(x+y)))+(((fN (-1.274) r z)/((1.274*(x+y))^2))*(1.274*(x-y)))) v867 v868 v869 v870 := (h374.add h376 :)
  have h378 : F2 p1 p2 ((6:ℝ)*((((fN 1.274 r z)/((1.274*(x-y))^2))*(1.274*(x+y)))+(((fN (-1.274) r z)/((1.274*(x+y))^2))*(1.274*(x-y))))) v871 v872 v873 v874 := (h377.sm (6:ℝ) :)
  have h379 : F2 p1 p2 (((-((12:ℝ) * (1.274:ℝ)))*(((gF (sT a r z) r z)+lam)*(x)))-((6:ℝ)*((((fN 1.274 r z)/((1.274*(x-y))^2))*(1.274*(x+y)))+(((fN (-1.274) r z)/((1.274*(x+y))^2))*(1.274*(x-y)))))) v875 v876 v877 v878 := (h372.sub h378 :)
  have h380 : F2 p1 p2 ((20:ℝ)*((sT a r z)⁻¹)) v879 v880 v881 v882 := (h149.sm (20:ℝ) :)
  have h381 : F2 p1 p2 ((20:ℝ)*((sA 0.15 r z)⁻¹)) v883 v884 v885 v886 := (h151.sm (20:ℝ) :)
  have h382 : F2 p1 p2 (((20:ℝ)*((sT a r z)⁻¹))-((20:ℝ)*((sA 0.15 r z)⁻¹))) v887 v888 v889 v890 := (h380.sub h381 :)
  have h383 : En ((sA 0.15 r z)⁻¹) v350 v891 := (h151.rad :)
  have h384 : F2 p1 p2 (((sA 0.15 r z)⁻¹)*((sA 0.15 r z)⁻¹)) v892 v893 v894 v895 := (h151.mul h151 h383 h383 :)
  have h385 : En (((sA 0.15 r z)⁻¹)*((sA 0.15 r z)⁻¹)) v892 v896 := (h384.rad :)
  have h386 : F2 p1 p2 ((((sA 0.15 r z)⁻¹)*((sA 0.15 r z)⁻¹))*((sA 0.15 r z)⁻¹)) v897 v898 v899 v900 := (h384.mul h151 h385 h383 :)
  have h387 : F2 p1 p2 ((0.225:ℝ)*((((sA 0.15 r z)⁻¹)*((sA 0.15 r z)⁻¹))*((sA 0.15 r z)⁻¹))) v901 v902 v903 v904 := (h386.sm (0.225:ℝ) :)
  have h388 : F2 p1 p2 ((((20:ℝ)*((sT a r z)⁻¹))-((20:ℝ)*((sA 0.15 r z)⁻¹)))-((0.225:ℝ)*((((sA 0.15 r z)⁻¹)*((sA 0.15 r z)⁻¹))*((sA 0.15 r z)⁻¹)))) v905 v906 v907 v908 := (h382.sub h387 :)
  have h389 : F2 p1 p2 ((0.25:ℝ)*(fL r z)) v909 v910 v911 v912 := (h87.sm (0.25:ℝ) :)
  have h390 : F2 p1 p2 (((((20:ℝ)*((sT a r z)⁻¹))-((20:ℝ)*((sA 0.15 r z)⁻¹)))-((0.225:ℝ)*((((sA 0.15 r z)⁻¹)*((sA 0.15 r z)⁻¹))*((sA 0.15 r z)⁻¹))))-((0.25:ℝ)*(fL r z))) v913 v914 v915 v916 := (h388.sub h389 :)
  have h391 : F2 p1 p2 ((ue (cel i j) 1)*(lcp (cel i j) x)) v917 v918 v919 v920 := (h90.sm (ue (cel i j) 1) :)
  have h392 : F2 p1 p2 ((ue (cel i j) 2)*(lcq (cel i j) y)) v921 v922 v923 v924 := (h93.sm (ue (cel i j) 2) :)
  have h393 : F2 p1 p2 (((ue (cel i j) 1)*(lcp (cel i j) x))+((ue (cel i j) 2)*(lcq (cel i j) y))) v925 v926 v927 v928 := (h391.add h392 :)
  have h394 : F2 p1 p2 ((((ue (cel i j) 1)*(lcp (cel i j) x))+((ue (cel i j) 2)*(lcq (cel i j) y)))+(ue (cel i j) 0)) v929 v926 v927 v928 := (h393.ac (ue (cel i j) 0) :)
  have h395 : F2 p1 p2 (aff (ue (cel i j) 0) (ue (cel i j) 1) (ue (cel i j) 2) (lcp (cel i j) x) (lcq (cel i j) y)) v929 v926 v927 v928 := h394.cg (by unfold aff; ring1)
  have h396 : F2 p1 p2 ((((((20:ℝ)*((sT a r z)⁻¹))-((20:ℝ)*((sA 0.15 r z)⁻¹)))-((0.225:ℝ)*((((sA 0.15 r z)⁻¹)*((sA 0.15 r z)⁻¹))*((sA 0.15 r z)⁻¹))))-((0.25:ℝ)*(fL r z)))+(aff (ue (cel i j) 0) (ue (cel i j) 1) (ue (cel i j) 2) (lcp (cel i j) x) (lcq (cel i j) y))) v930 v931 v932 v933 := (h390.add h395 :)
  have h397 : F2 p1 p2 (((((((20:ℝ)*((sT a r z)⁻¹))-((20:ℝ)*((sA 0.15 r z)⁻¹)))-((0.225:ℝ)*((((sA 0.15 r z)⁻¹)*((sA 0.15 r z)⁻¹))*((sA 0.15 r z)⁻¹))))-((0.25:ℝ)*(fL r z)))+(aff (ue (cel i j) 0) (ue (cel i j) 1) (ue (cel i j) 2) (lcp (cel i j) x) (lcq (cel i j) y)))+(-mu)) v934 v931 v932 v933 := (h396.ac (-mu) :)
  have h398 : En (((((((20:ℝ)*((sT a r z)⁻¹))-((20:ℝ)*((sA 0.15 r z)⁻¹)))-((0.225:ℝ)*((((sA 0.15 r z)⁻¹)*((sA 0.15 r z)⁻¹))*((sA 0.15 r z)⁻¹))))-((0.25:ℝ)*(fL r z)))+(aff (ue (cel i j) 0) (ue (cel i j) 1) (ue (cel i j) 2) (lcp (cel i j) x) (lcq (cel i j) y)))+(-mu)) v934 v935 := (h397.rad :)
  have h399 : F2 p1 p2 ((JJ x y)*(((((((20:ℝ)*((sT a r z)⁻¹))-((20:ℝ)*((sA 0.15 r z)⁻¹)))-((0.225:ℝ)*((((sA 0.15 r z)⁻¹)*((sA 0.15 r z)⁻¹))*((sA 0.15 r z)⁻¹))))-((0.25:ℝ)*(fL r z)))+(aff (ue (cel i j) 0) (ue (cel i j) 1) (ue (cel i j) 2) (lcp (cel i j) x) (lcq (cel i j) y)))+(-mu))) v936 v937 v938 v939 := (h201.mul h397 h225 h398 :)
  have h400 : F2 p1 p2 ((((-((12:ℝ) * (1.274:ℝ)))*(((gF (sT a r z) r z)+lam)*(x)))-((6:ℝ)*((((fN 1.274 r z)/((1.274*(x-y))^2))*(1.274*(x+y)))+(((fN (-1.274) r z)/((1.274*(x+y))^2))*(1.274*(x-y))))))+((JJ x y)*(((((((20:ℝ)*((sT a r z)⁻¹))-((20:ℝ)*((sA 0.15 r z)⁻¹)))-((0.225:ℝ)*((((sA 0.15 r z)⁻¹)*((sA 0.15 r z)⁻¹))*((sA 0.15 r z)⁻¹))))-((0.25:ℝ)*(fL r z)))+(aff (ue (cel i j) 0) (ue (cel i j) 1) (ue (cel i j) 2) (lcp (cel i j) x) (lcq (cel i j) y)))+(-mu)))) v940 v941 v942 v943 := (h379.add h399 :)
  have h401 : F2 p1 p2 (JU (sT a r z) x y r z+JJ x y*(uE (cel i j) x y-mu)) v940 v941 v942 v943 := h400.cg (by unfold JU uR uE; ring1)
  have h402 : F2 p1 p2 ((fe i j 14)*(P)) v944 v945 v946 v947 := (h1.sm (fe i j 14) :)
  have h403 : F2 p1 p2 ((fe i j 15)*(Q)) v948 v949 v950 v951 := (h2.sm (fe i j 15) :)
  have h404 : F2 p1 p2 (((fe i j 14)*(P))+((fe i j 15)*(Q))) v952 v953 v954 v955 := (h402.add h403 :)
  have h405 : F2 p1 p2 ((((fe i j 14)*(P))+((fe i j 15)*(Q)))+(fe i j 13)) v956 v953 v954 v955 := (h404.ac (fe i j 13) :)
  have h406 : F2 p1 p2 (aff (fe i j 13) (fe i j 14) (fe i j 15) (P) (Q)) v956 v953 v954 v955 := h405.cg (by unfold aff; ring1)
  have h407 : F2 p1 p2 ((JU (sT a r z) x y r z+JJ x y*(uE (cel i j) x y-mu))-(aff (fe i j 13) (fe i j 14) (fe i j 15) (P) (Q))) v957 v958 v959 v960 := (h401.sub h406 :)
  have h408 : En ((JU (sT a r z) x y r z+JJ x y*(uE (cel i j) x y-mu))-(aff (fe i j 13) (fe i j 14) (fe i j 15) (P) (Q))) v957 v961 := (h407.rad :)
  have h409 : F2 p1 p2 ((0.5:ℝ)*((gF (sT a r z) r z)+lam)) v962 v963 v964 v965 := (h243.sm (0.5:ℝ) :)
  have h410 : F2 p1 p2 (((0.5:ℝ)*((gF (sT a r z) r z)+lam))+(fP r z)) v966 v967 v968 v969 := (h409.add h81 :)
  have h411 : F2 p1 p2 ((lam+(gF (sT a r z) r z))/2+fP r z) v966 v967 v968 v969 := h410.cg (by ring1)
  have h412 : En ((lam+(gF (sT a r z) r z))/2+fP r z) v966 v970 := (h411.rad :)
  have h413 : F2 p1 p2 ((om 0 x)+(-(qk4 (fe i j 22)))) v971 v18 v19 v20 := (h14.ac (-(qk4 (fe i j 22))) :)
  have h414 : En ((om 0 x)+(-(qk4 (fe i j 22)))) v971 v973 := (h413.rad :)
  have h415 : F2 p1 p2 (max ((om 0 x)+(-(qk4 (fe i j 22)))) 0) v974 v975 v976 v977 := (h413.pos h414 :)
  have h416 : F2 p1 p2 ((max ((om 0 x)+(-(qk4 (fe i j 22)))) 0)+(qk4 (fe i j 22))) v978 v975 v976 v977 := (h415.ac (qk4 (fe i j 22)) :)
  have h417 : F2 p1 p2 (max (om 0 x) (qk4 (fe i j 22))) v978 v975 v976 v977 := h416.cg (by exact maxsh _ _)
  have h418 : En (max (om 0 x) (qk4 (fe i j 22))) v978 v980 := (h417.rad :)
  have h419 : F2 p1 p2 ((max (om 0 x) (qk4 (fe i j 22)))⁻¹) v981 v982 v983 v984 := (h417.inv h418 (qk4 (fe i j 22)) (qk4p _) (le_max_right _ _) :)
  have h420 : F2 p1 p2 ((om 1 y)+(-(qk4 (fe i j 23)))) v985 v28 v29 v30 := (h19.ac (-(qk4 (fe i j 23))) :)
  have h421 : En ((om 1 y)+(-(qk4 (fe i j 23)))) v985 v987 := (h420.rad :)
  have h422 : F2 p1 p2 (max ((om 1 y)+(-(qk4 (fe i j 23)))) 0) v988 v989 v990 v991 := (h420.pos h421 :)
  have h423 : F2 p1 p2 ((max ((om 1 y)+(-(qk4 (fe i j 23)))) 0)+(qk4 (fe i j 23))) v992 v989 v990 v991 := (h422.ac (qk4 (fe i j 23)) :)
  have h424 : F2 p1 p2 (max (om 1 y) (qk4 (fe i j 23))) v992 v989 v990 v991 := h423.cg (by exact maxsh _ _)
  have h425 : En (max (om 1 y) (qk4 (fe i j 23))) v992 v994 := (h424.rad :)
  have h426 : F2 p1 p2 ((max (om 1 y) (qk4 (fe i j 23)))⁻¹) v995 v996 v997 v998 := (h424.inv h425 (qk4 (fe i j 23)) (qk4p _) (le_max_right _ _) :)
  have h427 : F2 p1 p2 (((max (om 0 x) (qk4 (fe i j 22)))⁻¹)+((max (om 1 y) (qk4 (fe i j 23)))⁻¹)) v999 v1000 v1001 v1002 := (h419.add h426 :)
  have h428 : En (((max (om 0 x) (qk4 (fe i j 22)))⁻¹)+((max (om 1 y) (qk4 (fe i j 23)))⁻¹)) v999 v1003 := (h427.rad :)
  have h429 : F2 p1 p2 (((lam+(gF (sT a r z) r z))/2+fP r z)*(((max (om 0 x) (qk4 (fe i j 22)))⁻¹)+((max (om 1 y) (qk4 (fe i j 23)))⁻¹))) v1004 v1005 v1006 v1007 := (h411.mul h427 h412 h428 :)
  have h430 : F2 p1 p2 ((JU (sT a r z) x y r z+JJ x y*(uE (cel i j) x y-mu))+(((lam+(gF (sT a r z) r z))/2+fP r z)*(((max (om 0 x) (qk4 (fe i j 22)))⁻¹)+((max (om 1 y) (qk4 (fe i j 23)))⁻¹)))) v1008 v1009 v1010 v1011 := (h401.add h429 :)
  have h431 : F2 p1 p2 ((fe i j 17)*(P)) v1012 v1013 v1014 v1015 := (h1.sm (fe i j 17) :)
  have h432 : F2 p1 p2 ((fe i j 18)*(Q)) v1016 v1017 v1018 v1019 := (h2.sm (fe i j 18) :)
  have h433 : F2 p1 p2 (((fe i j 17)*(P))+((fe i j 18)*(Q))) v1020 v1021 v1022 v1023 := (h431.add h432 :)
  have h434 : F2 p1 p2 ((((fe i j 17)*(P))+((fe i j 18)*(Q)))+(fe i j 16)) v1024 v1021 v1022 v1023 := (h433.ac (fe i j 16) :)
  have h435 : F2 p1 p2 (aff (fe i j 16) (fe i j 17) (fe i j 18) (P) (Q)) v1024 v1021 v1022 v1023 := h434.cg (by unfold aff; ring1)
  have h436 : F2 p1 p2 (((JU (sT a r z) x y r z+JJ x y*(uE (cel i j) x y-mu))+(((lam+(gF (sT a r z) r z))/2+fP r z)*(((max (om 0 x) (qk4 (fe i j 22)))⁻¹)+((max (om 1 y) (qk4 (fe i j 23)))⁻¹))))-(aff (fe i j 16) (fe i j 17) (fe i j 18) (P) (Q))) v1025 v1026 v1027 v1028 := (h430.sub h435 :)
  have h437 : En (((JU (sT a r z) x y r z+JJ x y*(uE (cel i j) x y-mu))+(((lam+(gF (sT a r z) r z))/2+fP r z)*(((max (om 0 x) (qk4 (fe i j 22)))⁻¹)+((max (om 1 y) (qk4 (fe i j 23)))⁻¹))))-(aff (fe i j 16) (fe i j 17) (fe i j 18) (P) (Q))) v1025 v1029 := (h436.rad :)
  exact ⟨le_trans h94.ab c0,
    le_trans h95.ab c1,
    le_trans h105.ab c2,
    le_trans h112.ab c3,
    le_trans h119.ab c4,
    le_trans h126.ab c5,
    le_trans c6 h167.lo,
    le_trans c7 h174.lo,
    le_trans c8 h186.lo,
    pdof h189.lo h190.ab h191.lo c9 c10,
    dualof (lt_of_lt_of_le c12 h265.lo) (lt_of_lt_of_le c11 h271.lo) (pdof h327.lo h328.ab h329.lo c13 c14),
    le_trans c15 h408.lo,
    le_trans c16 h412.lo,
    le_trans c17 h437.lo⟩
end
end F_G1
section F_G2
open MeasureTheory Filter Topology Function Numerics
noncomputable section
set_option maxHeartbeats 20000000 in
set_option maxRecDepth 100000 in
lemma ang_ok {p1 p2 p3 p4 : Sy} (p5 : Sy) {tm tr kap de tl r N K w A B C D G K0 K1 K2 K3 xA0 xA1 xA2 xA3 xA4 xA5 xB0 xB1 xB2 xB3 xB4 xB5 xC0 xC1 xC2 xC3 xC4 xC5 xD0 xD1 xD2 xD3 xD4 xD5 xG0 xG1 xG2 xG3 xG4 xG5 xK00 xK01 xK02 xK03 xK04 xK05 xK10 xK11 xK12 xK13 xK14 xK15 xK20 xK21 xK22 xK23 xK24 xK25 xK30 xK31 xK32 xK33 xK34 xK35 : ℝ} (hA : F4 p1 p2 p3 p4 (A) xA0 xA1 xA2 xA3 xA4 xA5) (hB : F4 p1 p2 p3 p4 (B) xB0 xB1 xB2 xB3 xB4 xB5) (hC : F4 p1 p2 p3 p4 (C) xC0 xC1 xC2 xC3 xC4 xC5) (hD : F4 p1 p2 p3 p4 (D) xD0 xD1 xD2 xD3 xD4 xD5) (hG : F4 p1 p2 p3 p4 (G) xG0 xG1 xG2 xG3 xG4 xG5) (hK0 : F4 p1 p2 p3 p4 (K0) xK00 xK01 xK02 xK03 xK04 xK05) (hK1 : F4 p1 p2 p3 p4 (K1) xK10 xK11 xK12 xK13 xK14 xK15) (hK2 : F4 p1 p2 p3 p4 (K2) xK20 xK21 xK22 xK23 xK24 xK25) (hK3 : F4 p1 p2 p3 p4 (K3) xK30 xK31 xK32 xK33 xK34 xK35)
    (ht : A+B*(tm+tr*p5.v) = r^2) (hN : C+D*(tm+tr*p5.v) = N) (hK : K0+(K1+(K2+K3*(tm+tr*p5.v))*(tm+tr*p5.v))*(tm+tr*p5.v) = K) (H : WB r G N kap de w) (TL : tl ≤ r^2) : SL (ang tm tr kap de tl xA0 xA1 xA2 xA3 xA4 xA5 xB0 xB1 xB2 xB3 xB4 xB5 xC0 xC1 xC2 xC3 xC4 xC5 xD0 xD1 xD2 xD3 xD4 xD5 xG0 xG1 xG2 xG3 xG4 xG5 xK00 xK01 xK02 xK03 xK04 xK05 xK10 xK11 xK12 xK13 xK14 xK15 xK20 xK21 xK22 xK23 xK24 xK25 xK30 xK31 xK32 xK33 xK34 xK35) (w-K) := by
  unfold ang
  extract_lets -merge v0 v1 v2 v3 v4 v5 v6 v7 v8 v9 v10 v11 v12 v13 v14 v15 v16 v17 v18 v19 v20 v21 v22 v23 v24 v25 v26 v27 v28 v29 v30 v31 v32 v33 v34 v35 v36 v37 v38 v39 v40 v41 v42 v43 v44 v45 v46 v47 v48 v49 v50 v51 v52 v53 v54 v55 v56 v57 v58 v59 v60 v61 v62 v63 v64 v65 v66 v67 v68 v69 v70 v71 v72 v73 v74 v75 v76 v77 v78 v79 v80 v81 v82 v83 v84 v85 v86 v87 v88 v89 v90 v91 v92 v93 v94 v95 v96 v97 v98 v99 v100 v101 v102 v103 v104 v105 v106 v107 v108 v109 v110 v111 v112 v113 v114 v115 v116 v117 v118 v119 v120 v121 v122 v123 v124 v125 v126 v127 v128 v129 v130 v131
  --> v0 v1 v2 v3 v4 v5 v6 v7 v8 v9 v10 v11 v12 v13 v14 v15 v16 v17 v18 v19 v20 v21 v22 v23 v24 v25 v26 v27 v28 v29 v30 v31 v32 v33 v34 v35 v36 v37 v38 v39 v40 v41 v42 v43 v44 v45 v46 v47 v48 v49 v50 v51 v52 v53 v54 v55 v56 v57 v58 v59 v60 v61 v62 v63 v64 v65 v66 v67 v68 v69 v70 v71 v72 v73 v74 v75 v76 v77 v78 v79 v80 v81 v82 v83 v84 v85 v86 v87 v88 v89 v90 v91 v92 v93 v94 v95 v96 v97 v98 v99 v100 v101 v102 v103 v104 v105 v106 v107 v108 v109 v110 v111 v112 v113 v114 v115 v116 v117 v118 v119 v120 v121 v122 v123 v124 v125 v126 v127 v128 v129 v130 v131 : ℝ
  --> ⊢ SL (fin (v121 - v128) (max (-(v52 - v129)) 0 * 1.875 * ((v40 + |v1 - v41|) / v41) ^ 2) v41 (max (v1 - v40) tl) (v1 + v40) (v44 - v130 - (kap + v43)) (v33 + v131) de (v44 - v130) (max (-(v52 - v129)) 0)) (w - K)
  have h1 : F5 p1 p2 p3 p4 p5 (A) xA0 xA1 xA2 xA3 xA4 (0:ℝ) xA5 := (hA.up p5 :)
  have h2 : F5 p1 p2 p3 p4 p5 (B) xB0 xB1 xB2 xB3 xB4 (0:ℝ) xB5 := (hB.up p5 :)
  have h3 : F5 p1 p2 p3 p4 p5 (C) xC0 xC1 xC2 xC3 xC4 (0:ℝ) xC5 := (hC.up p5 :)
  have h4 : F5 p1 p2 p3 p4 p5 (D) xD0 xD1 xD2 xD3 xD4 (0:ℝ) xD5 := (hD.up p5 :)
  have h5 : F5 p1 p2 p3 p4 p5 (G) xG0 xG1 xG2 xG3 xG4 (0:ℝ) xG5 := (hG.up p5 :)
  have h6 : F5 p1 p2 p3 p4 p5 (K0) xK00 xK01 xK02 xK03 xK04 (0:ℝ) xK05 := (hK0.up p5 :)
  have h7 : F5 p1 p2 p3 p4 p5 (K1) xK10 xK11 xK12 xK13 xK14 (0:ℝ) xK15 := (hK1.up p5 :)
  have h8 : F5 p1 p2 p3 p4 p5 (K2) xK20 xK21 xK22 xK23 xK24 (0:ℝ) xK25 := (hK2.up p5 :)
  have h9 : F5 p1 p2 p3 p4 p5 (K3) xK30 xK31 xK32 xK33 xK34 (0:ℝ) xK35 := (hK3.up p5 :)
  have h10 : En (B) xB0 v0 := (h2.rad :)
  have h11 : F5 p1 p2 p3 p4 p5 ((A)+(B)*(tm+tr*p5.v)) v1 v2 v3 v4 v5 v6 v7 := (h1.tau h2 h10 tm tr :)
  have h12 : F5 p1 p2 p3 p4 p5 (r^2) v1 v2 v3 v4 v5 v6 v7 := h11.cg (by exact ht)
  have h13 : En (D) xD0 v8 := (h4.rad :)
  have h14 : F5 p1 p2 p3 p4 p5 ((C)+(D)*(tm+tr*p5.v)) v9 v10 v11 v12 v13 v14 v15 := (h3.tau h4 h13 tm tr :)
  have h15 : F5 p1 p2 p3 p4 p5 (N) v9 v10 v11 v12 v13 v14 v15 := h14.cg (by exact hN)
  have h16 : En (K3) xK30 v16 := (h9.rad :)
  have h17 : F5 p1 p2 p3 p4 p5 ((K2)+(K3)*(tm+tr*p5.v)) v17 v18 v19 v20 v21 v22 v23 := (h8.tau h9 h16 tm tr :)
  have h18 : En ((K2)+(K3)*(tm+tr*p5.v)) v17 v24 := (h17.rad :)
  have h19 : F5 p1 p2 p3 p4 p5 ((K1)+((K2)+(K3)*(tm+tr*p5.v))*(tm+tr*p5.v)) v25 v26 v27 v28 v29 v30 v31 := (h7.tau h17 h18 tm tr :)
  have h20 : En ((K1)+((K2)+(K3)*(tm+tr*p5.v))*(tm+tr*p5.v)) v25 v32 := (h19.rad :)
  have h21 : F5 p1 p2 p3 p4 p5 ((K0)+((K1)+((K2)+(K3)*(tm+tr*p5.v))*(tm+tr*p5.v))*(tm+tr*p5.v)) v33 v34 v35 v36 v37 v38 v39 := (h6.tau h19 h20 tm tr :)
  have h22 : F5 p1 p2 p3 p4 p5 (K) v33 v34 v35 v36 v37 v38 v39 := h21.cg (by exact hK)
  have h23 : En (r^2) v1 v40 := (h12.rad :)
  have h24 : En (G) xG0 v42 := (h5.rad :)
  have h25 : F5 p1 p2 p3 p4 p5 ((G)+v43) v44 xG1 xG2 xG3 xG4 (0:ℝ) xG5 := (h5.ac v43 :)
  have h26 : F5 p1 p2 p3 p4 p5 (v43*(r^2)) v45 v46 v47 v48 v49 v50 v51 := (h12.sm v43 :)
  have h27 : F5 p1 p2 p3 p4 p5 ((N)-(v43*(r^2))) v52 v53 v54 v55 v56 v57 v58 := (h15.sub h26 :)
  have h28 : F5 p1 p2 p3 p4 p5 (v59*((G)+v43)) v61 v62 v63 v64 v65 v66 v67 := (h25.sm v59 :)
  have h29 : F5 p1 p2 p3 p4 p5 (v60*((N)-(v43*(r^2)))) v68 v69 v70 v71 v72 v73 v74 := (h27.sm v60 :)
  have h30 : F5 p1 p2 p3 p4 p5 ((v59*((G)+v43))+(v60*((N)-(v43*(r^2))))) v76 v77 v78 v79 v80 v81 v82 := (h28.add h29 :)
  have h31 : F5 p1 p2 p3 p4 p5 (((v59*((G)+v43))+(v60*((N)-(v43*(r^2)))))-(K)) v83 v84 v85 v86 v87 v88 v89 := (h30.sub h22 :)
  have h32 : F5 p1 p2 p3 p4 p5 ((3:ℝ)*(v60*((N)-(v43*(r^2))))) v90 v91 v92 v93 v94 v95 v96 := (h29.sm (3:ℝ) :)
  have h33 : F5 p1 p2 p3 p4 p5 ((v59*((G)+v43))+((3:ℝ)*(v60*((N)-(v43*(r^2)))))) v97 v98 v99 v100 v101 v102 v103 := (h28.add h32 :)
  have h34 : F5 p1 p2 p3 p4 p5 ((r^2)+(-v41)) v104 v2 v3 v4 v5 v6 v7 := (h12.ac (-v41) :)
  have h35 : F5 p1 p2 p3 p4 p5 (v75*((r^2)+(-v41))) v105 v106 v107 v108 v109 v110 v111 := (h34.sm v75 :)
  have h36 : En ((v59*((G)+v43))+((3:ℝ)*(v60*((N)-(v43*(r^2)))))) v97 v112 := (h33.rad :)
  have h37 : En (v75*((r^2)+(-v41))) v105 v113 := (h35.rad :)
  have h38 : F5 p1 p2 p3 p4 p5 (((v59*((G)+v43))+((3:ℝ)*(v60*((N)-(v43*(r^2))))))*(v75*((r^2)+(-v41)))) v114 v115 v116 v117 v118 v119 v120 := (h33.mul h35 h36 h37 :)
  have h39 : F5 p1 p2 p3 p4 p5 ((((v59*((G)+v43))+(v60*((N)-(v43*(r^2)))))-(K))-(((v59*((G)+v43))+((3:ℝ)*(v60*((N)-(v43*(r^2))))))*(v75*((r^2)+(-v41))))) v121 v122 v123 v124 v125 v126 v127 := (h31.sub h38 :)
  have h40 : En ((((v59*((G)+v43))+(v60*((N)-(v43*(r^2)))))-(K))-(((v59*((G)+v43))+((3:ℝ)*(v60*((N)-(v43*(r^2))))))*(v75*((r^2)+(-v41))))) v121 v128 := (h39.rad :)
  have h41 : En ((N)-(v43*(r^2))) v52 v129 := (h27.rad :)
  have h42 : En ((G)+v43) v44 v130 := (h25.rad :)
  have h43 : En (K) v33 v131 := (h22.rad :)
  exact fin_ok (H.shift v43 h24.lo (le_max_right _ _)) (tzp _ _) h23 (max_le h23.lo TL) h41.lo h42.lo h43.up h40.lo
def BK (k00 k01 k02 k03 k04 k05 k06 k07 k08 p q u v : ℝ) : ℝ := aff (aff k00 k01 k02 u v) (aff k03 k04 k05 u v) (aff k06 k07 k08 u v) p q
lemma bk_ok (k00 k01 k02 k03 k04 k05 k06 k07 k08 c0 c1 c2 c3 r0 r1 r2 r3 : ℝ) (p1 p2 p3 p4 : Sy) : F4 p1 p2 p3 p4 ((BK k00 k01 k02 k03 k04 k05 k06 k07 k08 (c0+r0*p1.v) (c1+r1*p2.v) (c2+r2*p3.v) (c3+r3*p4.v))) ((((k00 + (k01 * c2)) + (k02 * c3)) + (((k03 + (k04 * c2)) + (k05 * c3)) * c0)) + (((k06 + (k07 * c2)) + (k08 * c3)) * c1)) (((k03 + (k04 * c2)) + (k05 * c3)) * r0) (((k06 + (k07 * c2)) + (k08 * c3)) * r1) (((k01 + (k04 * c0)) + (k07 * c1)) * r2) (((k02 + (k05 * c0)) + (k08 * c1)) * r3) ((((|((k04 * r0) * r2)|) + (|((k05 * r0) * r3)|)) + (|((k07 * r1) * r2)|)) + (|((k08 * r1) * r3)|)) := by
  have m (p q : Sy) : En (p.v*q.v) 0 1 := by rw [En,sub_zero,abs_mul]; /-> ⊢ |p.v| * |q.v| ≤ 1 -/ exact mul_le_one₀ p.b (abs_nonneg _) q.b
  have h := ((((m p1 p3).sm (k04*r0*r2)).add ((m p1 p4).sm (k05*r0*r3))).add ((m p2 p3).sm (k07*r1*r2))).add ((m p2 p4).sm (k08*r1*r3))
  --> h : En (k04 * r0 * r2 * (p1.v * p3.v) + k05 * r0 * r3 * (p1.v * p4.v) + k07 * r1 * r2 * (p2.v * p3.v) + k08 * r1 * r3 * (p2.v * p4.v)) (k04 * r0 * r2 * 0 + k05 * r0 * r3 * 0 + k07 * r1 * r2 * 0 + k08 * r1 * r3 * 0) (|k04 * r0 * r2| * 1 + |k05 * r0 * r3| * 1 + |k07 * r1 * r2| * 1 + |k08 * r1 * r3| * 1)
  simp only [mul_one] at h
  --> h : En … … (|k04 * r0 * r2| + |k05 * r0 * r3| + |k07 * r1 * r2| + |k08 * r1 * r3|)
  exact ⟨le_trans (le_of_eq (congrArg abs (by unfold BK aff; ring))) h⟩
lemma En.sy {x c r} (h : En x c r) : ∃ p : Sy, x = c+r*p.v := by
  have r0 := (abs_nonneg _).trans h
  --> r0 : 0 ≤ r
  refine ⟨⟨(x-c)/r,by rw [abs_div,abs_of_nonneg r0]; exact div_le_one_of_le₀ h r0⟩,?_⟩
  --> ⊢ x = c + r * { v := (x - c) / r, b := ⋯ }.v
  by_cases e : r = 0
  --> e : r = 0
  · subst e; /-> h : En x c 0;  r0 : 0 ≤ 0  ⊢ x = c + 0 * { v := (x - c) / 0, b := ⋯ }.v -/ linarith [h.lo,h.up]
  --> e : ¬r = 0
  · field_simp; /-> ⊢ x = c + (x - c) -/ ring
lemma En.bi {x c r} (h : En x c r) : En x (c-r/2) (r-r/2) ∨ En x (c+r/2) (r-r/2) :=
  (le_total x c).imp (fun _ => abs_le.2 ⟨by linarith [h.lo],by linarith⟩) fun _ => abs_le.2 ⟨by linarith,by linarith [h.up]⟩
set_option maxHeartbeats 20000000 in
set_option maxRecDepth 100000 in
lemma box_ok {a b : ℕ} {P1 P2 P3 P4 a0 a1 a2 a3 a4 a5 b0 b1 b2 b3 b4 b5 r w c : ℝ} (Ha : InC a P1 P2 a0 a1 a2 a3 a4 a5) (Hb : InC b P3 P4 b0 b1 b2 b3 b4 b5) 
    (hr : r^2 = a0^2+b0^2-2*a0*b0*c+(a1-b1)^2) (H : WB r (a4+b4+lam) (a2*a0+b2*b0-(a2*b0+b2*a0)*c+(a3-b3)*(a1-b1)) (ck a 1) (ck a 2^2) w) (z1 : 0 ≤ a0) (z2 : 0 ≤ b0) (z3 : c ≤ 1) (k00 k01 k02 k03 k04 k05 k06 k07 k08 k10 k11 k12 k13 k14 k15 k16 k17 k18 k20 k21 k22 k23 k24 k25 k26 k27 k28 k30 k31 k32 k33 k34 k35 k36 k37 k38 c0 c1 c2 c3 c4 r0 r1 r2 r3 r4 : ℝ) (e0 : En P1 c0 r0) (e1 : En P2 c1 r1) (e2 : En P3 c2 r2) (e3 : En P4 c3 r3) (e4 : En (1-c) c4 r4) : SL (box a b k00 k01 k02 k03 k04 k05 k06 k07 k08 k10 k11 k12 k13 k14 k15 k16 k17 k18 k20 k21 k22 k23 k24 k25 k26 k27 k28 k30 k31 k32 k33 k34 k35 k36 k37 k38 c0 c1 c2 c3 c4 r0 r1 r2 r3 r4) (w-(a5+b5+BK k00 k01 k02 k03 k04 k05 k06 k07 k08 P1 P2 P3 P4+BK k10 k11 k12 k13 k14 k15 k16 k17 k18 P1 P2 P3 P4*c+BK k20 k21 k22 k23 k24 k25 k26 k27 k28 P1 P2 P3 P4*(2*c^2-1)+BK k30 k31 k32 k33 k34 k35 k36 k37 k38 P1 P2 P3 P4*(4*c^3-3*c))) := by
  obtain ⟨p1,rfl⟩ := e0.sy; obtain ⟨p2,rfl⟩ := e1.sy; obtain ⟨p3,rfl⟩ := e2.sy; obtain ⟨p4,rfl⟩ := e3.sy; obtain ⟨p5,hc⟩ := e4.sy
  --> p1 : Sy;  e0 : En (c0 + r0 * p1.v) c0 r0;  p2 : Sy;  e1 : En (c1 + r1 * p2.v) c1 r1
  --> Ha : InC a (c0 + r0 * p1.v) (c1 + r1 * p2.v) a0 a1 a2 a3 a4 a5;  p3 : Sy
  --> e2 : En (c2 + r2 * p3.v) c2 r2;  p4 : Sy;  e3 : En (c3 + r3 * p4.v) c3 r3
  --> Hb : InC b (c2 + r2 * p3.v) (c3 + r3 * p4.v) b0 b1 b2 b3 b4 b5;  p5 : Sy;  hc : 1 - c = c4 + r4 * p5.v
  --> ⊢ (long)
  replace hc := hc.symm
  --> hc : c4 + r4 * p5.v = 1 - c  ⊢ (long)
  unfold box
  extract_lets -merge v0 v1 v2 v3 v4 v5 v6 v7 v8 v9 v10 v11 v12 v13 v14 v15 v16 v17 v18 v19 v20 v21 v22 v23 v24 v25 v26 v27 v28 v29 v30 v31 v32 v33 v34 v35 v36 v37 v38 v39 v40 v41 v42 v43 v44 v45 v46 v47 v48 v49 v50 v51 v52 v53 v54 v55 v56 v57 v58 v59 v60 v61 v62 v63 v64 v65 v66 v67 v68 v69 v70 v71 v72 v73 v74 v75 v76 v77 v78 v79 v80 v81 v82 v83 v84 v85 v86 v87 v88 v89 v90 v91 v92 v93 v94 v95 v96 v97 v98 v99 v100 v101 v102 v103 v104 v105 v106 v107 v108 v109 v110 v111 v112 v113 v114 v115 v116 v117 v118 v119 v120 v121 v122 v123 v124 v125 v126 v127 v128 v129 v130 v131 v132 v133 v134 v135 v136 v137 v138 v139 v140 v141 v142 v143 v144 v145 v146 v147 v148 v149 v150 v151 v152 v153 v154 v155 v156 v157 v158 v159 v160 v161 v162 v163 v164 v165 v166 v167 v168 v169 v170 v171 v172 v173 v174 v175 v176 v177 v178 v179 v180 v181 v182 v183 v184 v185 v186 v187 v188 v189 v190 v191 v192 v193 v194 v195 v196 v197 v198 v199 v200 v201 v202 v203 v204 v205 v206 v207 v208 v209 v210 v211 v212 v213 v214 v215 v216 v217 v218 v219 v220 v221 v222 v223 v224 v225 v226 v227 v228 v229 v230 v231 v232 v233 v234 v235 v236 v237 v238 v239 v240 v241 v242 v243 v244 v245 v246 v247 v248 v249 v250 v251 v252 v253 v254 v255 v256 v257 v258 v259 v260 v261 v262 v263 v264 v265 v266 v267
  --> v0 v1 v2 v3 v4 v5 v6 v7 v8 v9 v10 v11 v12 v13 v14 v15 v16 v17 v18 v19 v20 v21 v22 v23 v24 v25 v26 v27 v28 v29 v30 v31 v32 v33 v34 v35 v36 v37 v38 v39 v40 v41 v42 v43 v44 v45 v46 v47 v48 v49 v50 v51 v52 v53 v54 v55 v56 v57 v58 v59 v60 v61 v62 v63 v64 v65 v66 v67 v68 v69 v70 v71 v72 v73 v74 v75 v76 v77 v78 v79 v80 v81 v82 v83 v84 v85 v86 v87 v88 v89 v90 v91 v92 v93 v94 v95 v96 v97 v98 v99 v100 v101 v102 v103 v104 v105 v106 v107 v108 v109 v110 v111 v112 v113 v114 v115 v116 v117 v118 v119 v120 v121 v122 v123 v124 v125 v126 v127 v128 v129 v130 v131 v132 v133 v134 v135 v136 v137 v138 v139 v140 v141 v142 v143 v144 v145 v146 v147 v148 v149 v150 v151 v152 v153 v154 v155 v156 v157 v158 v159 v160 v161 v162 v163 v164 v165 v166 v167 v168 v169 v170 v171 v172 v173 v174 v175 v176 v177 v178 v179 v180 v181 v182 v183 v184 v185 v186 v187 v188 v189 v190 v191 v192 v193 v194 v195 v196 v197 v198 v199 v200 v201 v202 v203 v204 v205 v206 v207 v208 v209 v210 v211 v212 v213 v214 v215 v216 v217 v218 v219 v220 v221 v222 v223 v224 v225 v226 v227 v228 v229 v230 v231 v232 v233 v234 v235 v236 v237 v238 v239 v240 v241 v242 v243 v244 v245 v246 v247 v248 v249 v250 v251 v252 v253 v254 v255 v256 v257 v258 v259 v260 v261 v262 v263 v264 v265 v266 v267 : ℝ
  --> ⊢ (long)
  have h1 : F4 p1 p2 p3 p4 (a0) v0 v1 v2 (0:ℝ) (0:ℝ) v3 := ⟨Ha.e0.cv (by unfold aff; ring) rfl⟩
  have h2 : F4 p1 p2 p3 p4 (a1) v4 v5 v6 (0:ℝ) (0:ℝ) v7 := ⟨Ha.e1.cv (by unfold aff; ring) rfl⟩
  have h3 : F4 p1 p2 p3 p4 (a2) v8 v9 v10 (0:ℝ) (0:ℝ) v11 := ⟨Ha.e2.cv (by unfold aff; ring) rfl⟩
  have h4 : F4 p1 p2 p3 p4 (a3) v12 v13 v14 (0:ℝ) (0:ℝ) v15 := ⟨Ha.e3.cv (by unfold aff; ring) rfl⟩
  have h5 : F4 p1 p2 p3 p4 (a4) v16 v17 v18 (0:ℝ) (0:ℝ) (0:ℝ) := ⟨Ha.e4.cv (by unfold aff; ring) rfl⟩
  have h6 : F4 p1 p2 p3 p4 (a5) v19 v20 v21 (0:ℝ) (0:ℝ) (0:ℝ) := ⟨Ha.e5.cv (by unfold aff; ring) rfl⟩
  have h7 : F4 p1 p2 p3 p4 (b0) v22 (0:ℝ) (0:ℝ) v23 v24 v25 := ⟨Hb.e0.cv (by unfold aff; ring) rfl⟩
  have h8 : F4 p1 p2 p3 p4 (b1) v26 (0:ℝ) (0:ℝ) v27 v28 v29 := ⟨Hb.e1.cv (by unfold aff; ring) rfl⟩
  have h9 : F4 p1 p2 p3 p4 (b2) v30 (0:ℝ) (0:ℝ) v31 v32 v33 := ⟨Hb.e2.cv (by unfold aff; ring) rfl⟩
  have h10 : F4 p1 p2 p3 p4 (b3) v34 (0:ℝ) (0:ℝ) v35 v36 v37 := ⟨Hb.e3.cv (by unfold aff; ring) rfl⟩
  have h11 : F4 p1 p2 p3 p4 (b4) v38 (0:ℝ) (0:ℝ) v39 v40 (0:ℝ) := ⟨Hb.e4.cv (by unfold aff; ring) rfl⟩
  have h12 : F4 p1 p2 p3 p4 (b5) v41 (0:ℝ) (0:ℝ) v42 v43 (0:ℝ) := ⟨Hb.e5.cv (by unfold aff; ring) rfl⟩
  have h13 : F4 p1 p2 p3 p4 ((a0)-(b0)) v44 v45 v46 v47 v48 v49 := (h1.sub h7 :)
  have h14 : F4 p1 p2 p3 p4 ((a1)-(b1)) v50 v51 v52 v53 v54 v55 := (h2.sub h8 :)
  have h15 : F4 p1 p2 p3 p4 (BK k00 k01 k02 k03 k04 k05 k06 k07 k08 (c0+r0*p1.v) (c1+r1*p2.v) (c2+r2*p3.v) (c3+r3*p4.v)) v59 v60 v61 v62 v63 v64 := (bk_ok k00 k01 k02 k03 k04 k05 k06 k07 k08 c0 c1 c2 c3 r0 r1 r2 r3 p1 p2 p3 p4 :)
  have h16 : F4 p1 p2 p3 p4 (BK k10 k11 k12 k13 k14 k15 k16 k17 k18 (c0+r0*p1.v) (c1+r1*p2.v) (c2+r2*p3.v) (c3+r3*p4.v)) v68 v69 v70 v71 v72 v73 := (bk_ok k10 k11 k12 k13 k14 k15 k16 k17 k18 c0 c1 c2 c3 r0 r1 r2 r3 p1 p2 p3 p4 :)
  have h17 : F4 p1 p2 p3 p4 (BK k20 k21 k22 k23 k24 k25 k26 k27 k28 (c0+r0*p1.v) (c1+r1*p2.v) (c2+r2*p3.v) (c3+r3*p4.v)) v77 v78 v79 v80 v81 v82 := (bk_ok k20 k21 k22 k23 k24 k25 k26 k27 k28 c0 c1 c2 c3 r0 r1 r2 r3 p1 p2 p3 p4 :)
  have h18 : F4 p1 p2 p3 p4 (BK k30 k31 k32 k33 k34 k35 k36 k37 k38 (c0+r0*p1.v) (c1+r1*p2.v) (c2+r2*p3.v) (c3+r3*p4.v)) v86 v87 v88 v89 v90 v91 := (bk_ok k30 k31 k32 k33 k34 k35 k36 k37 k38 c0 c1 c2 c3 r0 r1 r2 r3 p1 p2 p3 p4 :)
  have h19 : En ((a0)-(b0)) v44 v92 := (h13.rad :)
  have h20 : F4 p1 p2 p3 p4 (((a0)-(b0))*((a0)-(b0))) v93 v94 v95 v96 v97 v98 := (h13.mul h13 h19 h19 :)
  have h21 : En ((a1)-(b1)) v50 v99 := (h14.rad :)
  have h22 : F4 p1 p2 p3 p4 (((a1)-(b1))*((a1)-(b1))) v100 v101 v102 v103 v104 v105 := (h14.mul h14 h21 h21 :)
  have h23 : F4 p1 p2 p3 p4 ((((a0)-(b0))*((a0)-(b0)))+(((a1)-(b1))*((a1)-(b1)))) v106 v107 v108 v109 v110 v111 := (h20.add h22 :)
  have h24 : En (a0) v0 v112 := (h1.rad :)
  have h25 : En (b0) v22 v113 := (h7.rad :)
  have h26 : F4 p1 p2 p3 p4 ((a0)*(b0)) v114 v115 v116 v117 v118 v119 := (h1.mul h7 h24 h25 :)
  have h27 : F4 p1 p2 p3 p4 ((2:ℝ)*((a0)*(b0))) v120 v121 v122 v123 v124 v125 := (h26.sm (2:ℝ) :)
  have h28 : F4 p1 p2 p3 p4 ((a2)-(b2)) v126 v127 v128 v129 v130 v131 := (h3.sub h9 :)
  have h29 : En ((a2)-(b2)) v126 v132 := (h28.rad :)
  have h30 : F4 p1 p2 p3 p4 (((a2)-(b2))*((a0)-(b0))) v133 v134 v135 v136 v137 v138 := (h28.mul h13 h29 h19 :)
  have h31 : F4 p1 p2 p3 p4 ((a3)-(b3)) v139 v140 v141 v142 v143 v144 := (h4.sub h10 :)
  have h32 : En ((a3)-(b3)) v139 v145 := (h31.rad :)
  have h33 : F4 p1 p2 p3 p4 (((a3)-(b3))*((a1)-(b1))) v146 v147 v148 v149 v150 v151 := (h31.mul h14 h32 h21 :)
  have h34 : F4 p1 p2 p3 p4 ((((a2)-(b2))*((a0)-(b0)))+(((a3)-(b3))*((a1)-(b1)))) v152 v153 v154 v155 v156 v157 := (h30.add h33 :)
  have h35 : En (a2) v8 v158 := (h3.rad :)
  have h36 : F4 p1 p2 p3 p4 ((a2)*(b0)) v159 v160 v161 v162 v163 v164 := (h3.mul h7 h35 h25 :)
  have h37 : En (b2) v30 v165 := (h9.rad :)
  have h38 : F4 p1 p2 p3 p4 ((b2)*(a0)) v166 v167 v168 v169 v170 v171 := (h9.mul h1 h37 h24 :)
  have h39 : F4 p1 p2 p3 p4 (((a2)*(b0))+((b2)*(a0))) v172 v173 v174 v175 v176 v177 := (h36.add h38 :)
  have h40 : F4 p1 p2 p3 p4 ((a4)+(b4)) v178 v179 v180 v181 v182 v183 := (h5.add h11 :)
  have h41 : F4 p1 p2 p3 p4 (((a4)+(b4))+lam) v184 v179 v180 v181 v182 v183 := (h40.ac lam :)
  have h42 : F4 p1 p2 p3 p4 ((BK k00 k01 k02 k03 k04 k05 k06 k07 k08 (c0+r0*p1.v) (c1+r1*p2.v) (c2+r2*p3.v) (c3+r3*p4.v))+(BK k10 k11 k12 k13 k14 k15 k16 k17 k18 (c0+r0*p1.v) (c1+r1*p2.v) (c2+r2*p3.v) (c3+r3*p4.v))) v185 v186 v187 v188 v189 v190 := (h15.add h16 :)
  have h43 : F4 p1 p2 p3 p4 (((BK k00 k01 k02 k03 k04 k05 k06 k07 k08 (c0+r0*p1.v) (c1+r1*p2.v) (c2+r2*p3.v) (c3+r3*p4.v))+(BK k10 k11 k12 k13 k14 k15 k16 k17 k18 (c0+r0*p1.v) (c1+r1*p2.v) (c2+r2*p3.v) (c3+r3*p4.v)))+(BK k20 k21 k22 k23 k24 k25 k26 k27 k28 (c0+r0*p1.v) (c1+r1*p2.v) (c2+r2*p3.v) (c3+r3*p4.v))) v191 v192 v193 v194 v195 v196 := (h42.add h17 :)
  have h44 : F4 p1 p2 p3 p4 ((((BK k00 k01 k02 k03 k04 k05 k06 k07 k08 (c0+r0*p1.v) (c1+r1*p2.v) (c2+r2*p3.v) (c3+r3*p4.v))+(BK k10 k11 k12 k13 k14 k15 k16 k17 k18 (c0+r0*p1.v) (c1+r1*p2.v) (c2+r2*p3.v) (c3+r3*p4.v)))+(BK k20 k21 k22 k23 k24 k25 k26 k27 k28 (c0+r0*p1.v) (c1+r1*p2.v) (c2+r2*p3.v) (c3+r3*p4.v)))+(BK k30 k31 k32 k33 k34 k35 k36 k37 k38 (c0+r0*p1.v) (c1+r1*p2.v) (c2+r2*p3.v) (c3+r3*p4.v))) v197 v198 v199 v200 v201 v202 := (h43.add h18 :)
  have h45 : F4 p1 p2 p3 p4 (((((BK k00 k01 k02 k03 k04 k05 k06 k07 k08 (c0+r0*p1.v) (c1+r1*p2.v) (c2+r2*p3.v) (c3+r3*p4.v))+(BK k10 k11 k12 k13 k14 k15 k16 k17 k18 (c0+r0*p1.v) (c1+r1*p2.v) (c2+r2*p3.v) (c3+r3*p4.v)))+(BK k20 k21 k22 k23 k24 k25 k26 k27 k28 (c0+r0*p1.v) (c1+r1*p2.v) (c2+r2*p3.v) (c3+r3*p4.v)))+(BK k30 k31 k32 k33 k34 k35 k36 k37 k38 (c0+r0*p1.v) (c1+r1*p2.v) (c2+r2*p3.v) (c3+r3*p4.v)))+(a5)) v203 v204 v205 v206 v207 v208 := (h44.add h6 :)
  have h46 : F4 p1 p2 p3 p4 ((((((BK k00 k01 k02 k03 k04 k05 k06 k07 k08 (c0+r0*p1.v) (c1+r1*p2.v) (c2+r2*p3.v) (c3+r3*p4.v))+(BK k10 k11 k12 k13 k14 k15 k16 k17 k18 (c0+r0*p1.v) (c1+r1*p2.v) (c2+r2*p3.v) (c3+r3*p4.v)))+(BK k20 k21 k22 k23 k24 k25 k26 k27 k28 (c0+r0*p1.v) (c1+r1*p2.v) (c2+r2*p3.v) (c3+r3*p4.v)))+(BK k30 k31 k32 k33 k34 k35 k36 k37 k38 (c0+r0*p1.v) (c1+r1*p2.v) (c2+r2*p3.v) (c3+r3*p4.v)))+(a5))+(b5)) v209 v210 v211 v212 v213 v214 := (h45.add h12 :)
  have h47 : F4 p1 p2 p3 p4 ((-(4:ℝ))*(BK k20 k21 k22 k23 k24 k25 k26 k27 k28 (c0+r0*p1.v) (c1+r1*p2.v) (c2+r2*p3.v) (c3+r3*p4.v))) v215 v216 v217 v218 v219 v220 := (h17.sm (-(4:ℝ)) :)
  have h48 : F4 p1 p2 p3 p4 (((-(4:ℝ))*(BK k20 k21 k22 k23 k24 k25 k26 k27 k28 (c0+r0*p1.v) (c1+r1*p2.v) (c2+r2*p3.v) (c3+r3*p4.v)))-(BK k10 k11 k12 k13 k14 k15 k16 k17 k18 (c0+r0*p1.v) (c1+r1*p2.v) (c2+r2*p3.v) (c3+r3*p4.v))) v221 v222 v223 v224 v225 v226 := (h47.sub h16 :)
  have h49 : F4 p1 p2 p3 p4 ((9:ℝ)*(BK k30 k31 k32 k33 k34 k35 k36 k37 k38 (c0+r0*p1.v) (c1+r1*p2.v) (c2+r2*p3.v) (c3+r3*p4.v))) v227 v228 v229 v230 v231 v232 := (h18.sm (9:ℝ) :)
  have h50 : F4 p1 p2 p3 p4 ((((-(4:ℝ))*(BK k20 k21 k22 k23 k24 k25 k26 k27 k28 (c0+r0*p1.v) (c1+r1*p2.v) (c2+r2*p3.v) (c3+r3*p4.v)))-(BK k10 k11 k12 k13 k14 k15 k16 k17 k18 (c0+r0*p1.v) (c1+r1*p2.v) (c2+r2*p3.v) (c3+r3*p4.v)))-((9:ℝ)*(BK k30 k31 k32 k33 k34 k35 k36 k37 k38 (c0+r0*p1.v) (c1+r1*p2.v) (c2+r2*p3.v) (c3+r3*p4.v)))) v233 v234 v235 v236 v237 v238 := (h48.sub h49 :)
  have h51 : F4 p1 p2 p3 p4 ((2:ℝ)*(BK k20 k21 k22 k23 k24 k25 k26 k27 k28 (c0+r0*p1.v) (c1+r1*p2.v) (c2+r2*p3.v) (c3+r3*p4.v))) v239 v240 v241 v242 v243 v244 := (h17.sm (2:ℝ) :)
  have h52 : F4 p1 p2 p3 p4 ((12:ℝ)*(BK k30 k31 k32 k33 k34 k35 k36 k37 k38 (c0+r0*p1.v) (c1+r1*p2.v) (c2+r2*p3.v) (c3+r3*p4.v))) v245 v246 v247 v248 v249 v250 := (h18.sm (12:ℝ) :)
  have h53 : F4 p1 p2 p3 p4 (((2:ℝ)*(BK k20 k21 k22 k23 k24 k25 k26 k27 k28 (c0+r0*p1.v) (c1+r1*p2.v) (c2+r2*p3.v) (c3+r3*p4.v)))+((12:ℝ)*(BK k30 k31 k32 k33 k34 k35 k36 k37 k38 (c0+r0*p1.v) (c1+r1*p2.v) (c2+r2*p3.v) (c3+r3*p4.v)))) v251 v252 v253 v254 v255 v256 := (h51.add h52 :)
  have h54 : F4 p1 p2 p3 p4 ((-(4:ℝ))*(BK k30 k31 k32 k33 k34 k35 k36 k37 k38 (c0+r0*p1.v) (c1+r1*p2.v) (c2+r2*p3.v) (c3+r3*p4.v))) v257 v258 v259 v260 v261 v262 := (h18.sm (-(4:ℝ)) :)
  have h55 : En ((2:ℝ)*((a0)*(b0))) v120 v263 := (h27.rad :)
  exact ang_ok p5 h23 h27 h34 h39 h41 h46 h50 h53 h54 (by rw [hc,hr]; ring) (by rw [hc]; ring) (by rw [hc]; ring) H (tl_ok p5 h19 h21 h55.lo hc hr z1 z2 z3)
set_option maxHeartbeats 20000000 in
set_option maxRecDepth 100000 in
lemma bis_ok {a b : ℕ} {P1 P2 P3 P4 a0 a1 a2 a3 a4 a5 b0 b1 b2 b3 b4 b5 r w c : ℝ} (Ha : InC a P1 P2 a0 a1 a2 a3 a4 a5) (Hb : InC b P3 P4 b0 b1 b2 b3 b4 b5) 
    (hr : r^2 = a0^2+b0^2-2*a0*b0*c+(a1-b1)^2) (H : WB r (a4+b4+lam) (a2*a0+b2*b0-(a2*b0+b2*a0)*c+(a3-b3)*(a1-b1)) (ck a 1) (ck a 2^2) w) (z1 : 0 ≤ a0) (z2 : 0 ≤ b0) (z3 : c ≤ 1) (n : ℕ) (k00 k01 k02 k03 k04 k05 k06 k07 k08 k10 k11 k12 k13 k14 k15 k16 k17 k18 k20 k21 k22 k23 k24 k25 k26 k27 k28 k30 k31 k32 k33 k34 k35 k36 k37 k38 c0 c1 c2 c3 c4 r0 r1 r2 r3 r4 : ℝ) (e0 : En P1 c0 r0) (e1 : En P2 c1 r1) (e2 : En P3 c2 r2) (e3 : En P4 c3 r3) (e4 : En (1-c) c4 r4) : SL (bis n a b k00 k01 k02 k03 k04 k05 k06 k07 k08 k10 k11 k12 k13 k14 k15 k16 k17 k18 k20 k21 k22 k23 k24 k25 k26 k27 k28 k30 k31 k32 k33 k34 k35 k36 k37 k38 c0 c1 c2 c3 c4 r0 r1 r2 r3 r4) (w-(a5+b5+BK k00 k01 k02 k03 k04 k05 k06 k07 k08 P1 P2 P3 P4+BK k10 k11 k12 k13 k14 k15 k16 k17 k18 P1 P2 P3 P4*c+BK k20 k21 k22 k23 k24 k25 k26 k27 k28 P1 P2 P3 P4*(2*c^2-1)+BK k30 k31 k32 k33 k34 k35 k36 k37 k38 P1 P2 P3 P4*(4*c^3-3*c))) := by
  induction n using Nat.strong_induction_on generalizing c0 c1 c2 c3 c4 r0 r1 r2 r3 r4 with | _ n ih => ?_
  have B := box_ok Ha Hb hr H z1 z2 z3 k00 k01 k02 k03 k04 k05 k06 k07 k08 k10 k11 k12 k13 k14 k15 k16 k17 k18 k20 k21 k22 k23 k24 k25 k26 k27 k28 k30 k31 k32 k33 k34 k35 k36 k37 k38 c0 c1 c2 c3 c4 r0 r1 r2 r3 r4 e0 e1 e2 e3 e4
  rw [bis]; generalize box a b k00 k01 k02 k03 k04 k05 k06 k07 k08 k10 k11 k12 k13 k14 k15 k16 k17 k18 k20 k21 k22 k23 k24 k25 k26 k27 k28 k30 k31 k32 k33 k34 k35 k36 k37 k38 c0 c1 c2 c3 c4 r0 r1 r2 r3 r4 = s at B ⊢
  --> s : ℝ
  --> B : SL s (w - (a5 + b5 + BK k00 k01 k02 k03 k04 k05 k06 k07 k08 P1 P2 P3 P4 + BK k10 k11 k12 k13 k14 k15 k16 k17 k18 P1 P2 P3 P4 * c + BK k20 k21 k22 k23 k24 k25 k26 k27 k28 P1 P2 P3 P4 * (2 * c ^ 2 - 1) + BK k30 k31 k32 k33 k34 k35 k36 k37 k38 P1 P2 P3 P4 * (4 * c ^ 3 - 3 * c)))
  --> ⊢ (long)
  by_cases n0 : n = 0
  --> n0 : n = 0  ⊢ (long)
  · rw [if_pos n0]; /-> ⊢ SL s (w - (a5 + b5 + BK k00 k01 k02 k03 k04 k05 k06 k07 k08 P1 P2 P3 P4 + BK k10 k11 k12 k13 k14 k15 k16 k17 k18 P1 P2 P3 P4 * c + BK k20 k21 k22 k23 k24 k25 k26 k27 k28 P1 P2 P3 P4 * (2 * c ^ 2 - 1) + BK k30 k31 k32 k33 k34 k35 k36 k37 k38 P1 P2 P3 P4 * (4 * c ^ 3 - 3 * c))) -/ exact B
  --> n0 : ¬n = 0  ⊢ (long)
  by_cases s0 : 0 < s
  --> s0 : 0 < s  ⊢ (long)
  · rw [if_neg n0,if_pos s0]; exact B
  --> s0 : ¬0 < s  ⊢ (long)
  simp only [if_neg n0,if_neg s0]; generalize pick _ _ _ _ _ = k
  --> k : ℕ  ⊢ (long)
  have mn {x y w} (h : SL x w ∨ SL y w) : SL (min x y) w := fun p => min_le_iff.2 (h.imp (· (lt_min_iff.1 p).1) (· (lt_min_iff.1 p).2))
  have D : (En P1 (c0-dl k 0*r0/2) (r0-dl k 0*r0/2) ∧ En P2 (c1-dl k 1*r1/2) (r1-dl k 1*r1/2) ∧ En P3 (c2-dl k 2*r2/2) (r2-dl k 2*r2/2) ∧ En P4 (c3-dl k 3*r3/2) (r3-dl k 3*r3/2) ∧ En (1-c) (c4-dl k 4*r4/2) (r4-dl k 4*r4/2)) ∨ (En P1 (c0+dl k 0*r0/2) (r0-dl k 0*r0/2) ∧ En P2 (c1+dl k 1*r1/2) (r1-dl k 1*r1/2) ∧ En P3 (c2+dl k 2*r2/2) (r2-dl k 2*r2/2) ∧ En P4 (c3+dl k 3*r3/2) (r3-dl k 3*r3/2) ∧ En (1-c) (c4+dl k 4*r4/2) (r4-dl k 4*r4/2)) := by
    rcases k with _|_|_|_|_|k <;> simp [dl,e0,e1,e2,e3,e4,e0.bi,e1.bi,e2.bi,e3.bi,e4.bi]
  exact mn (D.imp (fun ⟨f0,f1,f2,f3,f4⟩ => ih (n-1) (by omega) _ _ _ _ _ _ _ _ _ _  f0 f1 f2 f3 f4) fun ⟨f0,f1,f2,f3,f4⟩ => ih (n-1) (by omega) _ _ _ _ _ _ _ _ _ _  f0 f1 f2 f3 f4)
set_option maxHeartbeats 20000000 in
set_option maxRecDepth 100000 in
lemma slk_ok {p1 p2 p3 p4 : Sy} {l k : ℕ} (p5 : Sy) {a b : ℕ} { a0 a1 a2 a3 a4 a5 b0 b1 b2 b3 b4 b5 r w c : ℝ} (Ha : InC a p1.v p2.v a0 a1 a2 a3 a4 a5) (Hb : InC b p3.v p4.v b0 b1 b2 b3 b4 b5) (hc : tmid l k+trad l k*p5.v = 1-c)
    (hr : r^2 = a0^2+b0^2-2*a0*b0*c+(a1-b1)^2) (H : WB r (a4+b4+lam) (a2*a0+b2*b0-(a2*b0+b2*a0)*c+(a3-b3)*(a1-b1)) (ck a 1) (ck a 2^2) w) (z1 : 0 ≤ a0) (z2 : 0 ≤ b0) (z3 : c ≤ 1) : SL (slk a b l k) (w-(a5+b5+KM 0 a b p1.v p2.v p3.v p4.v+KM 1 a b p1.v p2.v p3.v p4.v*c+KM 2 a b p1.v p2.v p3.v p4.v*(2*c^2-1)+KM 3 a b p1.v p2.v p3.v p4.v*(4*c^3-3*c))) := by
  have e (m p q u v) : KM m a b p q u v = BK (kd m a b 0 0) (kd m a b 0 1) (kd m a b 0 2) (kd m a b 1 0) (kd m a b 1 1) (kd m a b 1 2) (kd m a b 2 0) (kd m a b 2 1) (kd m a b 2 2) p q u v := by
    simp only [KM,BK,aff,kd,Finset.sum_mul,← Finset.sum_add_distrib]; exact Finset.sum_congr rfl fun _ _ => by unfold Ft aff Fc; /-> x✝ : x✝¹ ∈ Finset.range (rk m)  ⊢ (long) -/ ring
  have s (p : Sy) : En p.v 0 1 := by rw [En,sub_zero]; /-> ⊢ |p.v| ≤ 1 -/ exact p.b
  simp only [e]; unfold slk
  exact bis_ok Ha Hb hr H z1 z2 z3 _ _ _ _ _ _ _ _ _ _ _ _ _ _ _ _ _ _ _ _ _ _ _ _ _ _ _ _ _ _ _ _ _ _ _ _ _ _ _ _ _ _ _ _ _ _ _  (s p1) (s p2) (s p3) (s p4) (by rw [← hc]; /-> ⊢ En (tmid l k + trad l k * p5.v) (tmid l k) |trad l k| -/ exact ((En.rf _).dr p5.b).cv rfl (zero_add _))
set_option maxHeartbeats 20000000 in
set_option maxRecDepth 100000 in
lemma psu_eq (a b l m c) : psu a b l m c = ∑ k ∈ Finset.range (nk l), (tk l (k+1)-tk l k)*hm m c (slk a b l k) := by
  unfold psu; refine Finset.sum_congr rfl fun k _ => congrArg (fun s => (tk l (k+1)-tk l k)*hm m c s) ?_
  --> k : ℕ;  x✝ : k ∈ Finset.range (nk l)  ⊢ (long)
  split_ifs with h
  --> h : (b ≤ a ∧ cls a = cls b ∧ cls a < 3 ∧ a % 2 = 1 ∧ k < nk (lev a b)) ∧ lev a b = l
  --> ⊢ Numerics.ST a b k = slk a b l k
  · rw [Numerics.ST,if_pos h.1,h.2]
  --> h : ¬((b ≤ a ∧ cls a = cls b ∧ cls a < 3 ∧ a % 2 = 1 ∧ k < nk (lev a b)) ∧ lev a b = l)  ⊢ (long)
  · unfold slk; with_reducible rfl
end
end F_G2
section F_D
open MeasureTheory Filter Topology Function Numerics
noncomputable section
def I1 : Measure ℝ := volume.restrict (Set.Ioo 0 1)
instance : IsProbabilityMeasure I1 := ⟨by simp [I1]⟩
abbrev I2 : Measure (ℝ × ℝ) := I1.prod I1
lemma I1c : I1 = volume.restrict (Set.Icc 0 1) := Measure.restrict_congr_set Ioo_ae_eq_Icc
lemma I1i (f : ℝ → ℝ) : ∫ t in (0:ℝ)..1, f t = ∫ t, f t ∂I1 := by rw [intervalIntegral.integral_of_le zero_le_one,integral_Ioc_eq_integral_Ioo,I1]
lemma hi1 {f : ℝ → ℝ} (h : Continuous f) : HI I1 f (∫ t, f t ∂I1) := Integrable.hi (by rw [I1c]; /-> ⊢ Integrable f (volume.restrict (Set.Icc 0 1)) -/ exact h.integrableOn_Icc)
lemma hi2 {f : ℝ × ℝ → ℝ} (h : Continuous f) : HI I2 f (∫ t, f t ∂I2) := Integrable.hi (by rw [I2,I1c,Measure.prod_restrict]; /-> ⊢ Integrable f ((volume.prod volume).restrict (Set.Icc 0 1 ×ˢ Set.Icc 0 1)) -/ exact h.continuousOn.integrableOn_compact (isCompact_Icc.prod isCompact_Icc))
lemma hic {α : Type*} [MeasurableSpace α] {μ : Measure α} [IsProbabilityMeasure μ] (c : ℝ) : HI μ (fun _ => c) c := ⟨integrable_const c,by simp⟩
@[fun_prop] lemma cI1 {X : Type} [TopologicalSpace X] {f : X → ℝ → ℝ} (h : Continuous fun p : X × ℝ => f p.1 p.2) : Continuous fun x => ∫ t, f x t ∂I1 := by
  simp only [← I1i]; /-> ⊢ Continuous[inst✝, _] fun x => ∫ (t : ℝ) in 0..1, f x t -/ exact intervalIntegral.continuous_parametric_intervalIntegral_of_continuous' h _ _
@[fun_prop] lemma cI2 {X : Type} [TopologicalSpace X] {f : X → ℝ × ℝ → ℝ} (h : Continuous fun p : X × ℝ × ℝ => f p.1 p.2) : Continuous fun x => ∫ t, f x t ∂I2 := by
  have this (x) : ∫ t, f x t ∂I2 = _ := integral_prod (f x) (hi2 (h.comp (Continuous.prodMk_right x))).1
  --> this : ∀ (x : X), ∫ (t : ℝ × ℝ), f x t ∂I2 = ∫ (x_1 : ℝ), ∫ (y : ℝ), f x (x_1, y) ∂I1 ∂I1
  simp only [this]; /-> ⊢ Continuous[inst✝, _] fun x => ∫ (x_1 : ℝ), ∫ (y : ℝ), f x (x_1, y) ∂I1 ∂I1 -/ exact cI1 (cI1 (h.comp (f := fun p : (X × ℝ) × ℝ => (p.1.1,p.1.2,p.2)) (by fun_prop)))
lemma cub (a b c d : ℝ) : HI I1 (fun t => a+b*(2*t-1)+c*(2*t-1)^2+d*(2*t-1)^3) (a+c/3) := by
  have m (n : ℕ) : HI I1 (fun t => t^n) (1/(n+1)) := (hi1 (continuous_pow n)).cg (fun _ => rfl) (by rw [← I1i]; /-> n : ℕ  ⊢ ∫ (t : ℝ) in 0..1, t ^ n = 1 / (↑n + 1) -/ simp)
  exact (((((m 0).mul (a-b+c-d)).add ((m 1).mul (2*b-4*c+6*d))).add ((m 2).mul (4*c-12*d))).add ((m 3).mul (8*d))).cg (fun _ => by ring) (by push_cast; /-> ⊢ (a - b + c - d) * (1 / (0 + 1)) + (2 * b - 4 * c + 6 * d) * (1 / (1 + 1)) + (4 * c - 12 * d) * (1 / (2 + 1)) + 8 * d * (1 / (3 + 1)) = a + c / 3 -/ ring)
lemma qua (a b c : ℝ) : HI I1 (fun t => a+b*t+c*t^2) (a+b/2+c/3) := (cub (a+b/2+c/4) (b/2+c/2) (c/4) 0).cg (fun _ => by ring) (by ring)
def af (a b c : ℝ) (p : ℝ × ℝ) : ℝ := aff a b c (2*p.1-1) (2*p.2-1)
lemma htri (c0 c1 c2 a0 a1 a2 b0 b1 b2) : HI I2 (fun p => af c0 c1 c2 p*af a0 a1 a2 p*af b0 b1 b2 p) (tri3 c0 c1 c2 a0 a1 a2 b0 b1 b2) :=
  (((((cub 1 0 0 0).pr (cub (c0*a0*b0) (c2*a0*b0+c0*a2*b0+c0*a0*b2) (c0*a2*b2+c2*a0*b2+c2*a2*b0) (c2*a2*b2))).add
  ((cub 0 1 0 0).pr (cub (c1*a0*b0+c0*a1*b0+c0*a0*b1) (c1*(a0*b2+a2*b0)+a1*(c0*b2+c2*b0)+b1*(a0*c2+a2*c0)) (c1*a2*b2+c2*a1*b2+c2*a2*b1) 0))).add
  ((cub 0 0 1 0).pr (cub (c0*a1*b1+c1*a0*b1+c1*a1*b0) (c2*a1*b1+c1*a2*b1+c1*a1*b2) 0 0))).add ((cub 0 0 0 1).pr (hic (c1*a1*b1)))).cg (fun _ => by unfold af aff; ring) (by unfold tri3; /-> ⊢ (1 + 0 / 3) * (c0 * a0 * b0 + (c0 * a2 * b2 + c2 * a0 * b2 + c2 * a2 * b0) / 3) + (0 + 0 / 3) * (c1 * a0 * b0 + c0 * a1 * b0 + c0 * a0 * b1 + (c1 * a2 * b2 + c2 * a1 * b2 + c2 * a2 * b1) / 3) + (0 + 1 / 3) * (c0 * a1 * b1 + c1 * a0 * b1 + c1 * a1 * b0 + 0 / 3) + (0 + 0 / 3) * (c1 * a1 * b1) = c0 * a0 * b0 + (c0 * (a1 * b1 + a2 * b2) + c1 * (a0 * b1 + a1 * b0) + c2 * (a0 * b2 + a2 * b0)) / 3 -/ ring)
structure Dir (e i : ℕ) : Prop where
  h : 0 < hh e i
  l : 0 ≤ ol e i
  r : 0 ≤ orr e i
def gp (e i : ℕ) (t : ℝ) : ℝ := gr e i+hh e i*t
@[fun_prop] lemma gpc (e i) : Continuous (gp e i) := by unfold gp; /-> ⊢ Continuous fun t => gr e i + hh e i * t -/ fun_prop
@[fun_prop] lemma omc (e) : Continuous (om e) := by unfold om; /-> ⊢ Continuous fun x => if e = 0 then x ^ 2 - 1 else 1 - x ^ 2 -/ split_ifs <;> fun_prop
@[fun_prop] lemma phic (e i) : Continuous (phi e i) := continuous_const.mul (Continuous.inv₀ (by fun_prop) fun _ => (lt_max_of_lt_right (kmip _ _)).ne')
structure Ln (e i : ℕ) (f g : ℝ → ℝ) : Prop where
  cf : Continuous f
  cg : Continuous g
  d : ∀ t ∈ Set.Ioo (0:ℝ) 1, ∃ x, HasDerivAt f x t ∧ (ol e i/hh e i^2*(1-t)+orr e i/hh e i^2*t)*x^2 ≤ g t^2 ∧ phi e i (gp e i t)*g t = msk e i*x
lemma ftcle {F B : ℝ → ℝ} {b} (h : HI I1 B b) (c : Continuous F) (d : ∀ t ∈ Set.Ioo (0:ℝ) 1, ∃ x, HasDerivAt F x t ∧ x ≤ B t) : F 1-F 0 ≤ b := by
  choose! x d l using d
  --> x : ℝ → ℝ;  d : ∀ t ∈ Set.Ioo 0 1, HasDerivAt F (x t) t;  l : ∀ t ∈ Set.Ioo 0 1, x t ≤ B t
  rw [← h.2,← I1i]
  --> ⊢ F 1 - F 0 ≤ ∫ (t : ℝ) in 0..1, B t
  exact intervalIntegral.sub_le_integral_of_hasDeriv_right_of_le zero_le_one c.continuousOn (fun t h => (d t h).hasDerivWithinAt) (by rw [IntegrableOn,← I1c]; exact h.1) l
lemma Ln.poin {e i f g} (L : Ln e i f g) (D : Dir e i) : pcc e i*∫ t, (f t-∫ s, f s ∂I1)^2 ∂I1 ≤ ∫ t, g t^2 ∂I1 := by
  have cf := L.cf; have cg := L.cg
  --> cf : Continuous f;  cg : Continuous g
  have m0 := ((hi1 cf).sub (hic (∫ s, f s ∂I1))).2
  --> m0 : ∫ (x : ℝ), (fun x => f x - ∫ (s : ℝ), f s ∂I1) x ∂I1 = ∫ (t : ℝ), f t ∂I1 - ∫ (s : ℝ), f s ∂I1
  rw [sub_self,← I1i] at m0
  --> m0 : ∫ (t : ℝ) in 0..1, f t - ∫ (s : ℝ), f s ∂I1 = 0
  generalize ∫ s, f s ∂I1 = m at *
  --> m : ℝ;  m0 : ∫ (t : ℝ) in 0..1, f t - m = 0
  --> ⊢ pcc e i * ∫ (t : ℝ), (f t - m) ^ 2 ∂I1 ≤ ∫ (t : ℝ), g t ^ 2 ∂I1
  have ce : Continuous fun t => f t-m := by fun_prop
  have ce2 : Continuous fun t => (f t-m)^2 := by fun_prop
  let Q (t : ℝ) := ∫ s in (0:ℝ)..t, (f s-m)
  have dQ (t) : HasDerivAt Q (f t-m) t := (ce.integral_hasStrictDerivAt 0 t).hasDerivAt
  have HV := hi1 ce2
  --> HV : HI I1 (fun t => (f t - m) ^ 2) (∫ (t : ℝ), (f t - m) ^ 2 ∂I1)
  have V0 := HV.pos fun _ => sq_nonneg _
  --> V0 : 0 ≤ ∫ (t : ℝ), (f t - m) ^ 2 ∂I1
  generalize ∫ t, (f t-m)^2 ∂I1 = V at *
  --> V : ℝ;  HV : HI I1 (fun t => (f t - m) ^ 2) V;  V0 : 0 ≤ V  ⊢ pcc e i * V ≤ ∫ (t : ℝ), g t ^ 2 ∂I1
  have qb (t) (ht : t ∈ Set.Ioo (0:ℝ) 1) : Q t^2 ≤ t*(1-t)*V := by
    have k (a b c : ℝ) (h : a ≤ b) : 2*c*(∫ s in a..b, (f s-m)) ≤ (∫ s in a..b, (f s-m)^2)+(b-a)*c^2 := by
      rw [← intervalIntegral.integral_const_mul,← smul_eq_mul (b-a),← intervalIntegral.integral_const,← intervalIntegral.integral_add (ce2.intervalIntegrable _ _) (by simp)]
      --> ⊢ ∫ (x : ℝ) in a..b, 2 * c * (f x - m) ≤ ∫ (x : ℝ) in a..b, (f x - m) ^ 2 + c ^ 2
      exact intervalIntegral.integral_mono h (Continuous.intervalIntegrable (by fun_prop) _ _) (Continuous.intervalIntegrable (by fun_prop) _ _) fun s => by linarith [sq_nonneg (f s-m-c)]
    have a := intervalIntegral.integral_add_adjacent_intervals (μ := volume) (ce.intervalIntegrable 0 t) (ce.intervalIntegrable t 1)
    --> a : (∫ (x : ℝ) in 0..t, f x - m) + ∫ (x : ℝ) in t..1, f x - m = ∫ (x : ℝ) in 0..1, f x - m
    have b := intervalIntegral.integral_add_adjacent_intervals (μ := volume) (ce2.intervalIntegrable 0 t) (ce2.intervalIntegrable t 1)
    --> b : (∫ (x : ℝ) in 0..t, (f x - m) ^ 2) + ∫ (x : ℝ) in t..1, (f x - m) ^ 2 = ∫ (x : ℝ) in 0..1, (f x - m) ^ 2
    rw [m0] at a; rw [I1i,HV.2] at b
    --> a : (∫ (x : ℝ) in 0..t, f x - m) + ∫ (x : ℝ) in t..1, f x - m = 0
    --> b : (∫ (x : ℝ) in 0..t, (f x - m) ^ 2) + ∫ (x : ℝ) in t..1, (f x - m) ^ 2 = V
    have u := k 0 t (Q t/t) ht.1.le; have v := k t 1 (-Q t/(1-t)) ht.2.le
    --> u : 2 * (Q t / t) * ∫ (s : ℝ) in 0..t, f s - m ≤ (∫ (s : ℝ) in 0..t, (f s - m) ^ 2) + (t - 0) * (Q t / t) ^ 2
    --> v : 2 * (-Q t / (1 - t)) * ∫ (s : ℝ) in t..1, f s - m ≤ (∫ (s : ℝ) in t..1, (f s - m) ^ 2) + (1 - t) * (-Q t / (1 - t)) ^ 2
    rw [eq_neg_of_add_eq_zero_right a] at v
    --> v : 2 * (-Q t / (1 - t)) * -∫ (x : ℝ) in 0..t, f x - m ≤ …
    have t0 := ht.1; have t1 := sub_pos.2 ht.2
    --> t0 : 0 < t;  t1 : 0 < 1 - t
    rw [← div_le_iff₀' (by positivity),show Q t^2/(t*(1-t)) = 2*(Q t/t)*Q t+2*(-Q t/(1-t))*(-Q t)-t*(Q t/t)^2-(1-t)*(-Q t/(1-t))^2 by field_simp; /-> ⊢ Q t ^ 2 = Q t ^ 2 * (2 * (1 - t + t) - (1 - t) - t) -/ ring]
    --> ⊢ 2 * (Q t / t) * Q t + 2 * (-Q t / (1 - t)) * -Q t - t * (Q t / t) ^ 2 - (1 - t) * (-Q t / (1 - t)) ^ 2 ≤ V
    simp only [Q] at u v ⊢; linarith
  have hp := D.h; have l0 := D.l; have r0 := D.r
  --> hp : 0 < hh e i;  l0 : 0 ≤ ol e i;  r0 : 0 ≤ orr e i
  have p0 : 0 ≤ pcc e i := by unfold pcc; /-> ⊢ 0 ≤ max (6 * min (ol e i) (orr e i)) (2 * max (ol e i) (orr e i)) / hh e i ^ 2 -/ positivity
  obtain ⟨β,hb,B⟩ : ∃ β : ℝ → ℝ, HI I1 β 1 ∧ ∀ t, 0 < t → 0 < 1-t → 0 ≤ β t ∧ (pcc e i*hh e i^2)*(t*(1-t)) ≤ (ol e i*(1-t)+orr e i*t)*β t := by
    rw [pcc,div_mul_cancel₀ _ (by positivity)]
    --> ⊢ ∃ β, HI I1 β 1 ∧ ∀ (t : ℝ), 0 < t → 0 < 1 - t → 0 ≤ β t ∧ max (6 * min (ol e i) (orr e i)) (2 * max (ol e i) (orr e i)) * (t * (1 - t)) ≤ …
    rcases max_choice (6*min (ol e i) (orr e i)) (2*max (ol e i) (orr e i)) with h|h <;> rw [h]
    --> h : max (6 * min (ol e i) (orr e i)) (2 * max (ol e i) (orr e i)) = 6 * min (ol e i) (orr e i)
    --> ⊢ ∃ β, HI I1 β 1 ∧ ∀ (t : ℝ), 0 < t → 0 < 1 - t → 0 ≤ β t ∧ 6 * min (ol e i) (orr e i) * (t * (1 - t)) ≤ …
    · refine ⟨fun t => 6*(t*(1-t)),(qua 0 6 (-6)).cg (fun _ => by ring) (by ring),fun t a b => ⟨by positivity,?_⟩⟩
      --> t : ℝ;  a : 0 < t;  b : 0 < 1 - t
      --> ⊢ 6 * min (ol e i) (orr e i) * (t * (1 - t)) ≤ (ol e i * (1 - t) + orr e i * t) * (fun t => 6 * (t * (1 - t))) t
      calc _ = (min (ol e i) (orr e i)*(1-t)+min (ol e i) (orr e i)*t)*(6*(t*(1-t))) := by ring
        _ ≤ _ := by beta_reduce; /-> ⊢ … ≤ (ol e i * (1 - t) + orr e i * t) * (6 * (t * (1 - t))) -/ gcongr <;> simp
    --> h : max (6 * min (ol e i) (orr e i)) (2 * max (ol e i) (orr e i)) = 2 * max (ol e i) (orr e i)
    --> ⊢ ∃ β, HI I1 β 1 ∧ ∀ (t : ℝ), 0 < t → 0 < 1 - t → 0 ≤ β t ∧ 2 * max (ol e i) (orr e i) * (t * (1 - t)) ≤ …
    rcases max_choice (ol e i) (orr e i) with h|h <;> rw [h]
    --> h : max (ol e i) (orr e i) = ol e i
    --> ⊢ ∃ β, HI I1 β 1 ∧ ∀ (t : ℝ), 0 < t → 0 < 1 - t → 0 ≤ β t ∧ 2 * ol e i * (t * (1 - t)) ≤ …
    · exact ⟨fun t => 2*t,(qua 0 2 0).cg (fun _ => by ring) (by ring),fun t a b => ⟨by positivity,by linarith [mul_nonneg r0 (sq_nonneg t)]⟩⟩
    --> h : max (ol e i) (orr e i) = orr e i
    --> ⊢ ∃ β, HI I1 β 1 ∧ ∀ (t : ℝ), 0 < t → 0 < 1 - t → 0 ≤ β t ∧ 2 * orr e i * (t * (1 - t)) ≤ …
    · exact ⟨fun t => 2*(1-t),(qua 2 (-2) 0).cg (fun _ => by ring) (by ring),fun t a b => ⟨by positivity,by linarith [mul_nonneg l0 (sq_nonneg (1-t))]⟩⟩
  have := ftcle (F := fun t => 2*pcc e i*(Q t*(m-f t))) (((hi1 (cg.fun_pow 2)).add (hb.mul (pcc e i*V))).sub (HV.mul (2*pcc e i)))
    (by have : Continuous Q := continuous_iff_continuousAt.2 fun t => (dQ t).continuousAt
        --> ⊢ Continuous fun t => 2 * pcc e i * (Q t * (m - f t))
        fun_prop) fun t ht => by
    --> t : ℝ;  ht : t ∈ Set.Ioo 0 1
    --> ⊢ ∃ x, HasDerivAt (fun t => 2 * pcc e i * (Q t * (m - f t))) x t ∧ x ≤ g t ^ 2 + pcc e i * V * β t - 2 * pcc e i * (f t - m) ^ 2
    obtain ⟨x,d,w,_⟩ := L.d t ht
    --> x : ℝ;  d : HasDerivAt f x t
    --> w : (ol e i / hh e i ^ 2 * (1 - t) + orr e i / hh e i ^ 2 * t) * x ^ 2 ≤ g t ^ 2
    --> right✝ : phi e i (gp e i t) * g t = msk e i * x
    refine ⟨_,((dQ t).mul (d.const_sub m)).const_mul _,?_⟩
    --> ⊢ 2 * pcc e i * ((f t - m) * (m - f t) + Q t * -x) ≤ g t ^ 2 + pcc e i * V * β t - 2 * pcc e i * (f t - m) ^ 2
    have t0 := ht.1; have t1 := sub_pos.2 ht.2
    --> t0 : 0 < t;  t1 : 0 < 1 - t
    obtain ⟨b0,b⟩ := B t t0 t1
    --> b0 : 0 ≤ β t;  b : pcc e i * hh e i ^ 2 * (t * (1 - t)) ≤ (ol e i * (1 - t) + orr e i * t) * β t
    have := two_mul_le_add_of_sq_le_mul (r := -(pcc e i*Q t*x)) (sq_nonneg (g t)) (show 0 ≤ pcc e i*V*β t by positivity) (calc
      _ = pcc e i^2*x^2*Q t^2 := by ring
      _ ≤ pcc e i^2*x^2*(t*(1-t)*V) := by gcongr; /-> ⊢ Q t ^ 2 ≤ t * (1 - t) * V -/ exact qb t ht
      _ = (pcc e i*V*x^2/hh e i^2)*((pcc e i*hh e i^2)*(t*(1-t))) := by field_simp
      _ ≤ _ := mul_le_mul_of_nonneg_left b (by positivity)
      _ ≤ _ := le_trans (le_of_eq (by ring)) (mul_le_mul_of_nonneg_right w (by positivity)))
    --> this : 2 * -(pcc e i * Q t * x) ≤ g t ^ 2 + pcc e i * V * β t
    linarith
  --> this : 2 * pcc e i * (Q 1 * (m - f 1)) - 2 * pcc e i * (Q 0 * (m - f 0)) ≤ ∫ (t : ℝ), g t ^ 2 ∂I1 + pcc e i * V * 1 - 2 * pcc e i * V
  simp only [Q,m0,intervalIntegral.integral_same] at this; /-> this : 2 * pcc e i * (0 * (m - f 1)) - 2 * pcc e i * (0 * (m - f 0)) ≤ … -/ linarith
def ld (e i : ℕ) (k l x0 x1 t g : ℝ) : ℝ := (k+l)*g^2+2*(x0+x1*(2*t-1))*(phi e i (gp e i t)*g)
lemma Ln.all {e i f g} (L : Ln e i f g) (D : Dir e i) {k l : ℝ} (k0 : 0 ≤ k) (l0 : 0 ≤ l) (x0 x1 a b : ℝ) :
    k*pcc e i*(∫ t, (f t-∫ s, f s ∂I1)^2 ∂I1)+(4*l*(orr e i/hh e i^2)*b+2*msk e i*(x0+x1))*(f 1-∫ s, f s ∂I1)+(4*l*(ol e i/hh e i^2)*a+2*msk e i*(x1-x0))*(f 0-∫ s, f s ∂I1)-2*l*(ol e i/hh e i^2*a^2+orr e i/hh e i^2*b^2) ≤ ∫ t, ld e i k l x0 x1 t (g t) ∂I1 := by
  have P := mul_le_mul_of_nonneg_left (L.poin D) k0
  --> P : k * (pcc e i * ∫ (t : ℝ), (f t - ∫ (s : ℝ), f s ∂I1) ^ 2 ∂I1) ≤ k * ∫ (t : ℝ), g t ^ 2 ∂I1
  obtain ⟨cf,cg,d⟩ := L
  --> cf : Continuous f;  cg : Continuous g
  --> d : ∀ t ∈ Set.Ioo 0 1, ∃ x, HasDerivAt f x t ∧ (ol e i / hh e i ^ 2 * (1 - t) + orr e i / hh e i ^ 2 * t) * x ^ 2 ≤ g t ^ 2 ∧ phi e i (gp e i t) * g t = msk e i * x
  have u0 := div_nonneg D.l (sq_nonneg (hh e i)); have v0 := div_nonneg D.r (sq_nonneg (hh e i))
  --> u0 : 0 ≤ ol e i / hh e i ^ 2;  v0 : 0 ≤ orr e i / hh e i ^ 2
  generalize ol e i/hh e i^2 = u at *; generalize orr e i/hh e i^2 = v at *
  --> u : ℝ;  u0 : 0 ≤ u;  v : ℝ;  v0 : 0 ≤ v
  --> d : ∀ t ∈ Set.Ioo 0 1, ∃ x, HasDerivAt f x t ∧ (u * (1 - t) + v * t) * x ^ 2 ≤ g t ^ 2 ∧ …
  --> ⊢ … + (4 * l * v * b + 2 * msk e i * (x0 + x1)) * (f 1 - ∫ (s : ℝ), f s ∂I1) + (4 * l * u * a + 2 * msk e i * (x1 - x0)) * (f 0 - ∫ (s : ℝ), f s ∂I1) - 2 * l * (u * a ^ 2 + v * b ^ 2) ≤ …
  have := ftcle (F := fun t => ((2*msk e i*(x0-x1)-4*l*u*a)+(4*msk e i*x1+4*l*(u*a+v*b))*t)*f t)
    ((((hi1 (f := fun t => ld e i k l x0 x1 t (g t)) (by unfold ld; fun_prop)).sub ((hi1 (cg.fun_pow 2)).mul k)).add ((hi1 cf).mul (4*msk e i*x1+4*l*(u*a+v*b)))).add ((qua (u*a^2) (v*b^2-u*a^2) 0).mul (4*l))) (by fun_prop) fun t ht => by
    --> t : ℝ;  ht : t ∈ Set.Ioo 0 1
    --> ⊢ ∃ x, HasDerivAt (fun t => (2 * msk e i * (x0 - x1) - 4 * l * u * a + (4 * msk e i * x1 + 4 * l * (u * a + v * b)) * t) * f t) x t ∧ x ≤ ld e i k l x0 x1 t (g t) - k * g t ^ 2 + (4 * msk e i * x1 + 4 * l * (u * a + v * b)) * f t + 4 * l * (u * a ^ 2 + (v * b ^ 2 - u * a ^ 2) * t + 0 * t ^ 2)
    obtain ⟨x,d,w,p⟩ := d t ht
    --> x : ℝ;  d : HasDerivAt f x t;  w : (u * (1 - t) + v * t) * x ^ 2 ≤ g t ^ 2
    --> p : phi e i (gp e i t) * g t = msk e i * x
    refine ⟨_,(((hasDerivAt_id' t).const_mul _).const_add _).mul d,?_⟩
    --> ⊢ … * 1 * f t + (2 * msk e i * (x0 - x1) - 4 * l * u * a + … * t) * x ≤ ld e i k l x0 x1 t (g t) - k * g t ^ 2 + (4 * msk e i * x1 + 4 * l * (u * a + v * b)) * f t + …
    have t0 := ht.1; have t1 := sub_pos.2 ht.2
    --> t0 : 0 < t;  t1 : 0 < 1 - t
    have : 0 ≤ l*(u*(1-t)*(x+2*a)^2+v*t*(x-2*b)^2) := by positivity
    simp only [ld,p]; /-> ⊢ … ≤ (k + l) * g t ^ 2 + 2 * (x0 + x1 * (2 * t - 1)) * (msk e i * x) - k * g t ^ 2 + … + … -/ linarith [mul_le_mul_of_nonneg_left w l0]
  --> this : (2 * msk e i * (x0 - x1) - 4 * l * u * a + (4 * msk e i * x1 + 4 * l * (u * a + v * b)) * 1) * f 1 - (2 * msk e i * (x0 - x1) - 4 * l * u * a + (4 * msk e i * x1 + 4 * l * (u * a + v * b)) * 0) * f 0 ≤ ∫ (t : ℝ), ld e i k l x0 x1 t (g t) ∂I1 - k * ∫ (t : ℝ), g t ^ 2 ∂I1 + (4 * msk e i * x1 + 4 * l * (u * a + v * b)) * ∫ (t : ℝ), f t ∂I1 + 4 * l * (u * a ^ 2 + (v * b ^ 2 - u * a ^ 2) / 2 + 0 / 3)
  linarith
def Jp (i j : ℕ) (p : ℝ × ℝ) : ℝ := JJ (gp 0 i p.1) (gp 1 j p.2)
@[fun_prop] lemma Jpc (i j) : Continuous (Jp i j) := by unfold Jp JJ; /-> ⊢ Continuous fun p => 1.274 ^ 2 * (gp 0 i p.1 ^ 2 - gp 1 j p.2 ^ 2) -/ fun_prop
lemma hJ (i j) : HI I2 (Jp i j) (Jb i j) := by
  have this (e i) : HI I1 (fun t => gp e i t^2) (msq e i) := (qua (gr e i^2) (2*gr e i*hh e i) (hh e i^2)).cg (fun _ => by unfold gp; ring) (by unfold msq; /-> e : ℕ  ⊢ gr e i ^ 2 + 2 * gr e i * hh e i / 2 + hh e i ^ 2 / 3 = gr e i ^ 2 + gr e i * hh e i + hh e i ^ 2 / 3 -/ ring)
  exact ((((this 0 i).pr (hic 1)).sub ((hic 1).pr (this 1 j))).mul (1.274^2)).cg (fun _ => by unfold Jp JJ; ring) (by unfold Jb; /-> ⊢ 1.274 ^ 2 * (msq 0 i * 1 - 1 * msq 1 j) = 1.274 ^ 2 * (msq 0 i - msq 1 j) -/ ring)
def vv (i j : ℕ) (f : ℝ × ℝ → ℝ) : ℕ → ℝ
  | 0 => ∫ s, f (0,s) ∂I1
  | 1 => ∫ p, f p ∂I2
  | 2 => ∫ t, f (t,0) ∂I1
  | 3 => ∫ t, f (t,1) ∂I1
  | 4 => (∫ p, Jp i j p*f p ∂I2)-Jb i j*∫ p, f p ∂I2
  | _ => ∫ s, f (1,s) ∂I1
def Ld (m i j : ℕ) (x : ℕ → ℝ) (p : ℝ × ℝ) (f g h : ℝ) : ℝ :=
  ld 0 i (fe i j 0) (fe i j 2) (x 0) (x 1) p.1 g+ld 1 j (fe i j 1) (fe i j 3) (x 2) (x 3) p.2 h
  -(af (fe i j 4) (fe i j 5) (fe i j 6) p*af (x 0) (x 1) 0 p*af (x 0) (x 1) 0 p+2*(af (fe i j 7) (fe i j 8) (fe i j 9) p*af (x 0) (x 1) 0 p*af (x 2) 0 (x 3) p)+af (fe i j 10) (fe i j 11) (fe i j 12) p*af (x 2) 0 (x 3) p*af (x 2) 0 (x 3) p)
  +af (fe i j (13+3*m)) (fe i j (14+3*m)) (fe i j (15+3*m)) p*f^2
def xx (i j : ℕ) (v : ℕ → ℝ) (r : ℕ) : ℝ := ∑ a ∈ .range 6, XA i j r a*v a
def QF (n : ℕ) (M : ℕ → ℕ → ℝ) (x : ℕ → ℝ) : ℝ := ∑ a ∈ .range n, ∑ b ∈ .range n, x a*M a b*x b
set_option maxHeartbeats 4000000 in
set_option maxRecDepth 10000 in
lemma CMq (m i j) (v : ℕ → ℝ) : QF 6 (CM m i j) v = WW i j*(edg 0 i (fe i j 2) (xx i j v 0) (xx i j v 1) (v 0) (v 5) (v 1) (v 0) (v 5) (v 1)+edg 1 j (fe i j 3) (xx i j v 2) (xx i j v 3) (v 2) (v 3) (v 1) (v 2) (v 3) (v 1)-cpoly i j (xx i j v 0) (xx i j v 1) (xx i j v 2) (xx i j v 3) (xx i j v 0) (xx i j v 1) (xx i j v 2) (xx i j v 3)+ueff m i j*v 1^2+fe i j 21/DJ i j^2*v 4^2) := by
  simp only [QF,xx,Finset.sum_range_succ,Finset.sum_range_zero,CM,dl,Nat.reduceEqDiff,if_true,if_false,edg,cpoly,tri3,mul_zero,zero_mul,add_zero,zero_add,sub_zero,OfNat.ofNat_ne_zero,OfNat.ofNat_ne_one,one_ne_zero,zero_ne_one]
  ring
lemma aeI2 : ∀ᵐ p ∂I2, p.1 ∈ Set.Ioo (0:ℝ) 1 ∧ p.2 ∈ Set.Ioo (0:ℝ) 1 := by
  rw [I2,I1,Measure.prod_restrict]; /-> ⊢ ∀ᵐ (p : ℝ × ℝ) ∂(volume.prod volume).restrict (Set.Ioo 0 1 ×ˢ Set.Ioo 0 1), … -/ exact ae_restrict_mem (measurableSet_Ioo.prod measurableSet_Ioo)
lemma HI.lea {α : Type*} [MeasurableSpace α] {μ : Measure α} {f g a b} (h : HI μ f a) (k : HI μ g b) (e : ∀ᵐ x ∂μ, f x ≤ g x) : a ≤ b := by rw [← h.2,← k.2]; exact integral_mono_ae h.1 k.1 e
macro "fact% " h:term:max n:num : term => do
  let mut t := h
  for _ in [0:n.getNat] do t ← `(And.right $t)
  `(And.left $t)
lemma grm {e n} (h : ∀ i, i < n → 0 < hh e i) {a b} (l : a ≤ b) (k : b ≤ n) : gr e a ≤ gr e b := by
  induction b,l using Nat.le_induction with
  --> k : a ≤ n  ⊢ gr e a ≤ gr e a
  | base => rfl
  --> ih : b ≤ n → gr e a ≤ gr e b;  k : b + 1 ≤ n  ⊢ gr e a ≤ gr e (b + 1)
  | succ b l ih => exact (ih (by omega)).trans (sub_pos.1 (h b k)).le
lemma gx_ (H : Facts) {i} (h : i < nx) : 1 ≤ gr 0 i ∧ gr 0 i < gr 0 (i+1) ∧ gr 0 (i+1) ≤ gr 0 nx := by
  obtain ⟨a,_,_,_,b,_⟩ := fact% H 2
  --> a : gr 0 0 = 1;  left✝² : 100000000 ≤ gr 0 nx;  left✝¹ : gr 1 0 = -1;  left✝ : gr 1 ny = 1
  --> b : ∀ i < nx, 0 < hh 0 i
  --> right✝ : (∀ i < ny, 0 < hh 1 i) ∧ (∀ i < nx, ∀ j < ny, 0 < nsc i j) ∧ ∀ i < nx, ∀ j < ny, cel i j < na
  exact ⟨a ▸ grm b (by omega) h.le,sub_pos.1 (b i h),grm b h le_rfl⟩
lemma gy_ (H : Facts) {i} (h : i < ny) : -1 ≤ gr 1 i ∧ gr 1 i < gr 1 (i+1) ∧ gr 1 (i+1) ≤ 1 := by
  obtain ⟨_,_,a,c,_,b,_⟩ := fact% H 2
  --> left✝² : gr 0 0 = 1;  left✝¹ : 100000000 ≤ gr 0 nx;  a : gr 1 0 = -1;  c : gr 1 ny = 1
  --> left✝ : ∀ i < nx, 0 < hh 0 i;  b : ∀ i < ny, 0 < hh 1 i
  --> right✝ : (∀ i < nx, ∀ j < ny, 0 < nsc i j) ∧ ∀ i < nx, ∀ j < ny, cel i j < na
  exact ⟨a ▸ grm b (by omega) h.le,sub_pos.1 (b i h),c ▸ grm b h le_rfl⟩
lemma dirx (H : Facts) {i} (h : i < nx) : Dir 0 i := by
  obtain ⟨a,b,_⟩ := gx_ H h
  --> a : 1 ≤ gr 0 i;  b : gr 0 i < gr 0 (i + 1);  right✝ : gr 0 (i + 1) ≤ gr 0 nx
  exact ⟨sub_pos.2 b,by rw [ol,om0]; nlinarith,by rw [orr,if_pos rfl]; /-> ⊢ 0 ≤ (gr 0 (i + 1) - 1) * (gr 0 i + 1) -/ nlinarith⟩
lemma diry (H : Facts) {i} (h : i < ny) : Dir 1 i := by
  obtain ⟨a,b,_⟩ := gy_ H h
  --> a : -1 ≤ gr 1 i;  b : gr 1 i < gr 1 (i + 1);  right✝ : gr 1 (i + 1) ≤ 1
  exact ⟨sub_pos.2 b,by rw [ol,om1]; nlinarith,by rw [orr,if_neg (by simp),om1]; /-> ⊢ 0 ≤ 1 - gr 1 (i + 1) ^ 2 -/ nlinarith⟩
set_option maxHeartbeats 2000000 in
lemma cellb (H : Facts) {m i j} (hm : m < 2) (hi : i < nx) (hj : j < ny) {f g h : ℝ × ℝ → ℝ} (cf : Continuous f) (cg : Continuous g) (ch : Continuous h)
    (L1 : ∀ s, Ln 0 i (fun t => f (t,s)) fun t => g (t,s)) (L2 : ∀ t, Ln 1 j (fun s => f (t,s)) fun s => h (t,s)) :
    QF 6 (CM m i j) (vv i j f) ≤ WW i j*∫ p, Ld m i j (xx i j (vv i j f)) p (f p) (g p) (h p) ∂I2 := by
  have D1 := dirx H hi; have D2 := diry H hj; have p1 := D1.h; have p2 := D2.h
  --> D1 : Dir 0 i;  D2 : Dir 1 j;  p1 : 0 < hh 0 i;  p2 : 0 < hh 1 j
  obtain ⟨k1,k2,l1,l2,q0,q⟩ := (fact% H 7) i hi j hj
  --> k1 : 0 ≤ fe i j 0;  k2 : 0 ≤ fe i j 1;  l1 : 0 ≤ fe i j 2;  l2 : 0 ≤ fe i j 3;  q0 : 0 ≤ fe i j 21
  --> q : ∀ m < 2, 0 < fe i j (19 + m) ∧ fe i j (19 + m) + fe i j 21 + |fe i j (14 + 3 * m)| + |fe i j (15 + 3 * m)| - fe i j (13 + 3 * m) ≤ min (fe i j 0 * pcc 0 i) (fe i j 1 * pcc 1 j)
  obtain ⟨γ0,q⟩ := q m hm
  --> γ0 : 0 < fe i j (19 + m)
  --> q : fe i j (19 + m) + fe i j 21 + |fe i j (14 + 3 * m)| + |fe i j (15 + 3 * m)| - fe i j (13 + 3 * m) ≤ min (fe i j 0 * pcc 0 i) (fe i j 1 * pcc 1 j)
  rw [CMq]; refine mul_le_mul_of_nonneg_left ?_ (by unfold WW; /-> ⊢ 0 ≤ 2 * Real.pi * 1.274 * hh 0 i * hh 1 j -/ positivity)
  generalize xx i j (vv i j f) = x
  --> x : ℕ → ℝ
  --> ⊢ edg 0 i (fe i j 2) (x 0) (x 1) (vv i j f 0) (vv i j f 5) (vv i j f 1) (vv i j f 0) (vv i j f 5) (vv i j f 1) + edg 1 j (fe i j 3) (x 2) (x 3) (vv i j f 2) (vv i j f 3) (vv i j f 1) (vv i j f 2) (vv i j f 3) (vv i j f 1) - cpoly i j (x 0) (x 1) (x 2) (x 3) (x 0) (x 1) (x 2) (x 3) + ueff m i j * vv i j f 1 ^ 2 + fe i j 21 / DJ i j ^ 2 * vv i j f 4 ^ 2 ≤ ∫ (p : ℝ × ℝ), Ld m i j x p (f p) (g p) (h p) ∂I2
  have sw {F c} (h : HI I2 F c) : HI I1 (fun s => ∫ t, F (t,s) ∂I1) c := (h.mp Measure.measurePreserving_swap).it
  have h0 : HI I1 (fun s => f (0,s)) (vv i j f 0) := hi1 (by fun_prop)
  have h1 : HI I2 f (vv i j f 1) := hi2 cf
  have h2 : HI I1 (fun s => f (s,0)) (vv i j f 2) := hi1 (by fun_prop)
  have h3 : HI I1 (fun s => f (s,1)) (vv i j f 3) := hi1 (by fun_prop)
  have h4 : HI I2 (fun p => Jp i j p*(f p-vv i j f 1)) (vv i j f 4) := ((hi2 ((Jpc i j).fun_mul cf)).sub ((hJ i j).mul (vv i j f 1))).cg (fun _ => by ring) (by simp only [vv]; /-> ⊢ ∫ (t : ℝ × ℝ), Jp i j t * f t ∂I2 - (∫ (p : ℝ × ℝ), f p ∂I2) * Jb i j = ∫ (t : ℝ × ℝ), Jp i j t * f t ∂I2 - Jb i j * ∫ (p : ℝ × ℝ), f p ∂I2 -/ ring)
  have h5 : HI I1 (fun s => f (1,s)) (vv i j f 5) := hi1 (by fun_prop)
  generalize vv i j f = v at *
  --> v : ℕ → ℝ;  h0 : HI I1 (fun s => f (0, s)) (v 0);  h1 : HI I2 f (v 1)
  --> h2 : HI I1 (fun s => f (s, 0)) (v 2);  h3 : HI I1 (fun s => f (s, 1)) (v 3)
  --> h4 : HI I2 (fun p => Jp i j p * (f p - v 1)) (v 4);  h5 : HI I1 (fun s => f (1, s)) (v 5)
  --> ⊢ edg 0 i (fe i j 2) (x 0) (x 1) (v 0) (v 5) (v 1) (v 0) (v 5) (v 1) + edg 1 j (fe i j 3) (x 2) (x 3) (v 2) (v 3) (v 1) (v 2) (v 3) (v 1) - … + ueff m i j * v 1 ^ 2 + fe i j 21 / DJ i j ^ 2 * v 4 ^ 2 ≤ …
  have V1 := hi2 (f := fun p => (f p-∫ t, f (t,p.2) ∂I1)^2) (by fun_prop)
  --> V1 : HI I2 (fun p => (f p - ∫ (t : ℝ), f (t, p.2) ∂I1) ^ 2) (∫ (t : ℝ × ℝ), (f t - ∫ (t_1 : ℝ), f (t_1, t.2) ∂I1) ^ 2 ∂I2)
  have V2 := hi2 (f := fun p => (f p-∫ t, f (p.1,t) ∂I1)^2) (by fun_prop)
  --> V2 : HI I2 (fun p => (f p - ∫ (t : ℝ), f (p.1, t) ∂I1) ^ 2) (∫ (t : ℝ × ℝ), (f t - ∫ (t_1 : ℝ), f (t.1, t_1) ∂I1) ^ 2 ∂I2)
  have V := hi2 (f := fun p => (f p-v 1)^2) (by fun_prop)
  --> V : HI I2 (fun p => (f p - v 1) ^ 2) (∫ (t : ℝ × ℝ), (f t - v 1) ^ 2 ∂I2)
  have K1 := hi2 (f := fun p => ld 0 i (fe i j 0) (fe i j 2) (x 0) (x 1) p.1 (g p)) (by unfold ld; /-> ⊢ Continuous fun p => (fe i j 0 + fe i j 2) * g p ^ 2 + 2 * (x 0 + x 1 * (2 * p.1 - 1)) * (phi 0 i (gp 0 i p.1) * g p) -/ fun_prop)
  --> K1 : HI I2 (fun p => ld 0 i (fe i j 0) (fe i j 2) (x 0) (x 1) p.1 (g p)) (∫ (t : ℝ × ℝ), ld 0 i (fe i j 0) (fe i j 2) (x 0) (x 1) t.1 (g t) ∂I2)
  have K2 := hi2 (f := fun p => ld 1 j (fe i j 1) (fe i j 3) (x 2) (x 3) p.2 (h p)) (by unfold ld; /-> ⊢ Continuous fun p => (fe i j 1 + fe i j 3) * h p ^ 2 + 2 * (x 2 + x 3 * (2 * p.2 - 1)) * (phi 1 j (gp 1 j p.2) * h p) -/ fun_prop)
  --> K2 : HI I2 (fun p => ld 1 j (fe i j 1) (fe i j 3) (x 2) (x 3) p.2 (h p)) (∫ (t : ℝ × ℝ), ld 1 j (fe i j 1) (fe i j 3) (x 2) (x 3) t.2 (h t) ∂I2)
  have U := hi2 (f := fun p => af (fe i j (13+3*m)) (fe i j (14+3*m)) (fe i j (15+3*m)) p*f p^2) (by unfold af aff; /-> ⊢ Continuous fun p => (fe i j (13 + 3 * m) + fe i j (14 + 3 * m) * (2 * p.1 - 1) + fe i j (15 + 3 * m) * (2 * p.2 - 1)) * f p ^ 2 -/ fun_prop)
  --> U : HI I2 (fun p => af (fe i j (13 + 3 * m)) (fe i j (14 + 3 * m)) (fe i j (15 + 3 * m)) p * f p ^ 2) (∫ (t : ℝ × ℝ), af (fe i j (13 + 3 * m)) (fe i j (14 + 3 * m)) (fe i j (15 + 3 * m)) t * f t ^ 2 ∂I2)
  have a1 := (((((sw V1).mul _).add ((h5.sub (sw h1)).mul _)).add ((h0.sub (sw h1)).mul _)).sub (hic _)).le (sw K1) fun s => (L1 s).all D1 k1 l1 (x 0) (x 1) (v 0-v 1) (v 5-v 1)
  have a2 := ((((V2.it.mul _).add ((h3.sub h1.it).mul _)).add ((h2.sub h1.it).mul _)).sub (hic _)).le K2.it fun s => (L2 s).all D2 k2 l2 (x 2) (x 3) (v 2-v 1) (v 3-v 1)
  have es := (sw V).le ((sw V1).add (sw V2)) fun s => by
    --> s : ℝ
    --> ⊢ ∫ (t : ℝ), (f (t, s) - v 1) ^ 2 ∂I1 ≤ ∫ (t : ℝ), (f (t, s) - ∫ (t_1 : ℝ), f (t_1, (t, s).2) ∂I1) ^ 2 ∂I1 + ∫ (t : ℝ), (f (t, s) - ∫ (t_1 : ℝ), f ((t, s).1, t_1) ∂I1) ^ 2 ∂I1
    have M := hi1 (f := fun t => f (t,s)) (by fun_prop)
    --> M : HI I1 (fun t => f (t, s)) (∫ (t : ℝ), f (t, s) ∂I1)
    dsimp only; generalize ∫ t, f (t,s) ∂I1 = c at *
    --> c : ℝ;  M : HI I1 (fun t => f (t, s)) c
    --> ⊢ ∫ (t : ℝ), (f (t, s) - v 1) ^ 2 ∂I1 ≤ ∫ (t : ℝ), (f (t, s) - c) ^ 2 ∂I1 + ∫ (t : ℝ), (f (t, s) - ∫ (t_1 : ℝ), f (t, t_1) ∂I1) ^ 2 ∂I1
    have := (hi1 (f := fun t => (f (t,s)-v 1)^2) (by fun_prop)).le (((hi1 (f := fun t => (f (t,s)-c)^2) (by fun_prop)).add (hi1 (f := fun t => (f (t,s)-∫ u, f (t,u) ∂I1)^2) (by fun_prop))).add ((h1.it.sub (hic (v 1))).mul (2*(c-v 1)))) fun t => by
      --> t : ℝ
      --> ⊢ (f (t, s) - v 1) ^ 2 ≤ (f (t, s) - c) ^ 2 + (f (t, s) - ∫ (u : ℝ), f (t, u) ∂I1) ^ 2 + 2 * (c - v 1) * (∫ (y : ℝ), f (t, y) ∂I1 - v 1)
      linarith [sq_nonneg (f (t,s)-(∫ u, f (t,u) ∂I1)-(c-v 1))]
    --> this : ∫ (t : ℝ), (f (t, s) - v 1) ^ 2 ∂I1 ≤ ∫ (t : ℝ), (f (t, s) - c) ^ 2 ∂I1 + ∫ (t : ℝ), (f (t, s) - ∫ (u : ℝ), f (t, u) ∂I1) ^ 2 ∂I1 + 2 * (c - v 1) * (v 1 - v 1)
    linarith
  --> es : ∫ (t : ℝ × ℝ), (f t - v 1) ^ 2 ∂I2 ≤ ∫ (t : ℝ × ℝ), (f t - ∫ (t_1 : ℝ), f (t_1, t.2) ∂I1) ^ 2 ∂I2 + ∫ (t : ℝ × ℝ), (f t - ∫ (t_1 : ℝ), f (t.1, t_1) ∂I1) ^ 2 ∂I2
  have a3 := ((h4.sub ((h1.sub (hic (v 1))).mul (Jp i j (1/2,1/2)))).mul (2*(v 4/DJ i j^2))).lea (V.add (hic ((v 4/DJ i j^2)^2*DJ i j^2))) (by
    --> ⊢ ∀ᵐ (x : ℝ × ℝ) ∂I2, 2 * (v 4 / DJ i j ^ 2) * (Jp i j x * (f x - v 1) - Jp i j (1 / 2, 1 / 2) * (f x - v 1)) ≤ (f x - v 1) ^ 2 + (v 4 / DJ i j ^ 2) ^ 2 * DJ i j ^ 2
    filter_upwards [aeI2] with p hp
    --> p : ℝ × ℝ;  hp : p.1 ∈ Set.Ioo 0 1 ∧ p.2 ∈ Set.Ioo 0 1
    --> ⊢ 2 * (v 4 / DJ i j ^ 2) * (Jp i j p * (f p - v 1) - Jp i j (1 / 2, 1 / 2) * (f p - v 1)) ≤ (f p - v 1) ^ 2 + (v 4 / DJ i j ^ 2) ^ 2 * DJ i j ^ 2
    have d (e i t) (h : 0 < hh e i) (ht : t ∈ Set.Ioo (0:ℝ) 1) : En (gp e i t^2) (gp e i (1/2)^2) (dsq e i) := by
      have : En (gp e i t) (gr e i+hh e i/2) (hh e i/2) := abs_le.2 (by unfold gp; /-> ⊢ -(hh e i / 2) ≤ gr e i + hh e i * t - (gr e i + hh e i / 2) ∧ gr e i + hh e i * t - (gr e i + hh e i / 2) ≤ hh e i / 2 -/ constructor <;> nlinarith [ht.1,ht.2])
      exact le_trans (le_of_eq (congrArg abs (by unfold gp; ring))) ((((En.rf _).mul (.rf _) this this).tr (((this.sm _).add (this.sm _)).sub (.rf _))).cv rfl (by unfold dsq; /-> ⊢ |gr e i + hh e i / 2| * (hh e i / 2) + |gr e i + hh e i / 2| * (hh e i / 2) + 0 + (|gr e i + hh e i / 2| * 0 + |gr e i + hh e i / 2| * 0 + hh e i / 2 * (hh e i / 2)) = hh e i * (|gr e i + hh e i / 2| + hh e i / 4) -/ ring))
    have : |Jp i j p-Jp i j (1/2,1/2)| ≤ DJ i j := (((d 0 i _ p1 hp.1).sub (d 1 j _ p2 hp.2)).sm (1.274^2)).cv rfl (by rw [abs_sq]; /-> ⊢ 1.274 ^ 2 * (dsq 0 i + dsq 1 j) = DJ i j -/ rfl)
    have := mul_le_mul_of_nonneg_left (sq_le_sq' (abs_le.1 this).1 (abs_le.1 this).2) (sq_nonneg (v 4/DJ i j^2))
    --> this : (v 4 / DJ i j ^ 2) ^ 2 * (Jp i j p - Jp i j (1 / 2, 1 / 2)) ^ 2 ≤ (v 4 / DJ i j ^ 2) ^ 2 * DJ i j ^ 2
    linarith [sq_nonneg (f p-v 1-v 4/DJ i j^2*(Jp i j p-Jp i j (1/2,1/2)))])
  --> a3 : 2 * (v 4 / DJ i j ^ 2) * (v 4 - Jp i j (1 / 2, 1 / 2) * (v 1 - v 1)) ≤ ∫ (t : ℝ × ℝ), (f t - v 1) ^ 2 ∂I2 + (v 4 / DJ i j ^ 2) ^ 2 * DJ i j ^ 2
  have dj : 0 < DJ i j := by unfold DJ dsq; /-> ⊢ 0 < 1.274 ^ 2 * (hh 0 i * (|gr 0 i + hh 0 i / 2| + hh 0 i / 4) + hh 1 j * (|gr 1 j + hh 1 j / 2| + hh 1 j / 4)) -/ positivity
  rw [show (v 4/DJ i j^2)^2*DJ i j^2 = v 4^2/DJ i j^2 by field_simp] at a3
  --> a3 : … ≤ ∫ (t : ℝ × ℝ), (f t - v 1) ^ 2 ∂I2 + v 4 ^ 2 / DJ i j ^ 2
  refine le_trans ?_ (((K1.add K2).sub (((htri ..).add ((htri ..).mul 2)).add (htri ..))).add U).2.ge
  unfold cpoly ueff
  generalize fe i j (13+3*m) = u0 at *; generalize fe i j (14+3*m) = u1 at *; generalize fe i j (15+3*m) = u2 at *; generalize fe i j (19+m) = γ at *
  --> u0 u1 u2 : ℝ
  --> U : HI I2 (fun p => af u0 u1 u2 p * f p ^ 2) (∫ (t : ℝ × ℝ), af u0 u1 u2 t * f t ^ 2 ∂I2);  γ : ℝ
  --> γ0 : 0 < γ;  q : γ + fe i j 21 + |u1| + |u2| - u0 ≤ min (fe i j 0 * pcc 0 i) (fe i j 1 * pcc 1 j)
  --> ⊢ (long)
  have a4 := ((((V.mul (u0-|u1|-|u2|-γ)).add ((h1.sub (hic (v 1))).mul (2*u0*v 1))).add (htri u0 u1 u2 (v 1) 0 0 (v 1) 0 0)).sub (htri (v 1^2/γ) 0 0 0 u1 u2 0 u1 u2)).lea U (by
    --> ⊢ ∀ᵐ (x : ℝ × ℝ) ∂I2, (u0 - |u1| - |u2| - γ) * (f x - v 1) ^ 2 + 2 * u0 * v 1 * (f x - v 1) + af u0 u1 u2 x * af (v 1) 0 0 x * af (v 1) 0 0 x - af (v 1 ^ 2 / γ) 0 0 x * af 0 u1 u2 x * af 0 u1 u2 x ≤ af u0 u1 u2 x * f x ^ 2
    filter_upwards [aeI2] with p ⟨⟨a,b⟩,c,d⟩
    --> p : ℝ × ℝ;  a : 0 < p.1;  b : p.1 < 1;  c : 0 < p.2;  d : p.2 < 1
    --> ⊢ (u0 - |u1| - |u2| - γ) * (f p - v 1) ^ 2 + 2 * u0 * v 1 * (f p - v 1) + af u0 u1 u2 p * af (v 1) 0 0 p * af (v 1) 0 0 p - af (v 1 ^ 2 / γ) 0 0 p * af 0 u1 u2 p * af 0 u1 u2 p ≤ af u0 u1 u2 p * f p ^ 2
    have : En (af u0 u1 u2 p) u0 _ := ((En.rf _).dr (abs_le.2 ⟨by linarith,by linarith⟩)).dr (abs_le.2 ⟨by linarith,by linarith⟩)
    --> this : En (af u0 u1 u2 p) u0 (0 + |u2| + |u1|)
    have A := mul_le_mul_of_nonneg_right this.lo (sq_nonneg (f p-v 1))
    --> A : (u0 - (0 + |u2| + |u1|)) * (f p - v 1) ^ 2 ≤ af u0 u1 u2 p * (f p - v 1) ^ 2
    have B (x y : ℝ) : 0 ≤ γ*x^2+2*x*y+y^2/γ := (show 0 ≤ (γ*x+y)^2/γ by positivity).trans_eq (by field_simp; /-> K1 : HI I2 (fun p => ld 0 i (fe i j 0) (fe i j 2) (x✝ 0) (x✝ 1) p.1 (g p)) (∫ (t : ℝ × ℝ), ld 0 i (fe i j 0) (fe i j 2) (x✝ 0) (x✝ 1) t.1 (g t) ∂I2);  K2 : HI I2 (fun p => ld 1 j (fe i j 1) (fe i j 3) (x✝ 2) (x✝ 3) p.2 (h p)) (∫ (t : ℝ × ℝ), ld 1 j (fe i j 1) (fe i j 3) (x✝ 2) (x✝ 3) t.2 (h t) ∂I2);  x y : ℝ  ⊢ (γ * x + y) ^ 2 = γ * x * (γ * x + y * 2) + y ^ 2 -/ ring)
    have B := B (f p-v 1) (v 1*af 0 u1 u2 p)
    --> B : 0 ≤ γ * (f p - v 1) ^ 2 + 2 * (f p - v 1) * (v 1 * af 0 u1 u2 p) + (v 1 * af 0 u1 u2 p) ^ 2 / γ
    unfold af aff at A B ⊢; linear_combination A+B)
  --> a4 : (u0 - |u1| - |u2| - γ) * ∫ (t : ℝ × ℝ), (f t - v 1) ^ 2 ∂I2 + 2 * u0 * v 1 * (v 1 - v 1) + tri3 u0 u1 u2 (v 1) 0 0 (v 1) 0 0 - tri3 (v 1 ^ 2 / γ) 0 0 0 u1 u2 0 u1 u2 ≤ ∫ (t : ℝ × ℝ), af u0 u1 u2 t * f t ^ 2 ∂I2
  --> ⊢ (long)
  have b1 := mul_le_mul_of_nonneg_right (min_le_left (fe i j 0*pcc 0 i) (fe i j 1*pcc 1 j)) (V1.pos fun _ => sq_nonneg _)
  --> b1 : min (fe i j 0 * pcc 0 i) (fe i j 1 * pcc 1 j) * ∫ (t : ℝ × ℝ), (f t - ∫ (t_1 : ℝ), f (t_1, t.2) ∂I1) ^ 2 ∂I2 ≤ fe i j 0 * pcc 0 i * ∫ (t : ℝ × ℝ), (f t - ∫ (t_1 : ℝ), f (t_1, t.2) ∂I1) ^ 2 ∂I2
  --> ⊢ (long)
  have b2 := mul_le_mul_of_nonneg_right (min_le_right (fe i j 0*pcc 0 i) (fe i j 1*pcc 1 j)) (V2.pos fun _ => sq_nonneg _)
  --> b2 : min (fe i j 0 * pcc 0 i) (fe i j 1 * pcc 1 j) * ∫ (t : ℝ × ℝ), (f t - ∫ (t_1 : ℝ), f (t.1, t_1) ∂I1) ^ 2 ∂I2 ≤ fe i j 1 * pcc 1 j * ∫ (t : ℝ × ℝ), (f t - ∫ (t_1 : ℝ), f (t.1, t_1) ∂I1) ^ 2 ∂I2
  --> ⊢ (long)
  have b3 := mul_le_mul_of_nonneg_left es (show 0 ≤ min (fe i j 0*pcc 0 i) (fe i j 1*pcc 1 j) by have := D1.l; have := D2.l; unfold pcc; /-> this✝ : 0 ≤ ol 0 i;  this : 0 ≤ ol 1 j  ⊢ 0 ≤ min (fe i j 0 * (max (6 * min (ol 0 i) (orr 0 i)) (2 * max (ol 0 i) (orr 0 i)) / hh 0 i ^ 2)) (fe i j 1 * (max (6 * min (ol 1 j) (orr 1 j)) (2 * max (ol 1 j) (orr 1 j)) / hh 1 j ^ 2)) -/ positivity)
  --> b3 : min (fe i j 0 * pcc 0 i) (fe i j 1 * pcc 1 j) * ∫ (t : ℝ × ℝ), (f t - v 1) ^ 2 ∂I2 ≤ min (fe i j 0 * pcc 0 i) (fe i j 1 * pcc 1 j) * (∫ (t : ℝ × ℝ), (f t - ∫ (t_1 : ℝ), f (t_1, t.2) ∂I1) ^ 2 ∂I2 + ∫ (t : ℝ × ℝ), (f t - ∫ (t_1 : ℝ), f (t.1, t_1) ∂I1) ^ 2 ∂I2)
  --> ⊢ (long)
  have b4 := mul_le_mul_of_nonneg_right q (V.pos fun _ => sq_nonneg _)
  --> b4 : (γ + fe i j 21 + |u1| + |u2| - u0) * ∫ (t : ℝ × ℝ), (f t - v 1) ^ 2 ∂I2 ≤ min (fe i j 0 * pcc 0 i) (fe i j 1 * pcc 1 j) * ∫ (t : ℝ × ℝ), (f t - v 1) ^ 2 ∂I2
  --> ⊢ (long)
  have b5 := mul_le_mul_of_nonneg_left a3 q0
  --> b5 : fe i j 21 * (2 * (v 4 / DJ i j ^ 2) * (v 4 - Jp i j (1 / 2, 1 / 2) * (v 1 - v 1))) ≤ fe i j 21 * (∫ (t : ℝ × ℝ), (f t - v 1) ^ 2 ∂I2 + v 4 ^ 2 / DJ i j ^ 2)
  --> ⊢ (long)
  unfold tri3 at a4; unfold edg
  --> a4 : … + (u0 * v 1 * v 1 + (u0 * (0 * 0 + 0 * 0) + u1 * (v 1 * 0 + 0 * v 1) + u2 * (v 1 * 0 + 0 * v 1)) / 3) - (v 1 ^ 2 / γ * 0 * 0 + (v 1 ^ 2 / γ * (u1 * u1 + u2 * u2) + 0 * (0 * u1 + u1 * 0) + 0 * (0 * u2 + u2 * 0)) / 3) ≤ …
  --> ⊢ (long)
  linear_combination a1+a2+a4+b1+b2+b3+b4+b5
def rz (x y : ℝ) : ℝ × ℝ := (1.274*√(om 0 x)*√(om 1 y),1.274*x*y)
def rzp (i j : ℕ) (p : ℝ × ℝ) : ℝ × ℝ := rz (gp 0 i p.1) (gp 1 j p.2)
@[fun_prop] lemma rzpc (i j) : Continuous (rzp i j) := by unfold rzp rz; /-> ⊢ Continuous fun p => (1.274 * √(om 0 (gp 0 i p.1)) * √(om 1 (gp 1 j p.2)), 1.274 * gp 0 i p.1 * gp 1 j p.2) -/ fun_prop
def cAp (i j : ℕ) (p : ℝ × ℝ) : ℝ := cA (gp 0 i p.1) (gp 1 j p.2)
def cBp (i j : ℕ) (p : ℝ × ℝ) : ℝ := cB (gp 0 i p.1) (gp 1 j p.2)
@[fun_prop] lemma cApc (i j) : Continuous (cAp i j) := by unfold cAp cA; /-> ⊢ Continuous fun p => 1.274 * gp 0 i p.1 * √(om 1 (gp 1 j p.2)) -/ fun_prop
@[fun_prop] lemma cBpc (i j) : Continuous (cBp i j) := by unfold cBp cB; /-> ⊢ Continuous fun p => 1.274 * gp 1 j p.2 * √(om 0 (gp 0 i p.1)) -/ fun_prop
structure C1 (F R Z : ℝ × ℝ → ℝ) : Prop where
  f : Continuous F
  r : Continuous R
  z : Continuous Z
  d : ∀ p, HasFDerivAt F (R p • ContinuousLinearMap.fst ℝ ℝ ℝ+Z p • ContinuousLinearMap.snd ℝ ℝ ℝ) p
def LD (m i j : ℕ) (F R Z : ℝ × ℝ → ℝ) (p : ℝ × ℝ) : ℝ := Ld m i j (xx i j (vv i j fun p => F (rzp i j p))) p (F (rzp i j p)) (cAp i j p*R (rzp i j p)+cBp i j p*Z (rzp i j p)) (cAp i j p*Z (rzp i j p)-cBp i j p*R (rzp i j p))
lemma gpm {e i t} (h : gr e i < gr e (i+1)) (ht : t ∈ Set.Ioo (0:ℝ) 1) : gr e i < gp e i t ∧ gp e i t < gr e (i+1) := by
  unfold gp hh; /-> ⊢ gr e i < gr e i + (gr e (i + 1) - gr e i) * t ∧ gr e i + (gr e (i + 1) - gr e i) * t < gr e (i + 1) -/ constructor <;> nlinarith [ht.1,ht.2]
lemma omx (H : Facts) {i t} (h : i < nx) (ht : t ∈ Set.Ioo (0:ℝ) 1) : 0 < om 0 (gp 0 i t) := by
  obtain ⟨a,b,_⟩ := gx_ H h; obtain ⟨c,d⟩ := gpm b ht; rw [om0]; /-> a : 1 ≤ gr 0 i;  b : gr 0 i < gr 0 (i + 1);  right✝ : gr 0 (i + 1) ≤ gr 0 nx;  c : gr 0 i < gp 0 i t;  d : gp 0 i t < gr 0 (i + 1)  ⊢ 0 < gp 0 i t ^ 2 - 1 -/ nlinarith
lemma omy (H : Facts) {i t} (h : i < ny) (ht : t ∈ Set.Ioo (0:ℝ) 1) : 0 < om 1 (gp 1 i t) := by
  obtain ⟨a,b,_⟩ := gy_ H h; obtain ⟨c,d⟩ := gpm b ht; rw [om1]; /-> a : -1 ≤ gr 1 i;  b : gr 1 i < gr 1 (i + 1);  right✝ : gr 1 (i + 1) ≤ 1;  c : gr 1 i < gp 1 i t;  d : gp 1 i t < gr 1 (i + 1)  ⊢ 0 < 1 - gp 1 i t ^ 2 -/ nlinarith
lemma dgp (e i t) : HasDerivAt (gp e i) (hh e i) t := (hasDerivAt_const_mul _).const_add _
lemma dsx {i t} (h : 0 < om 0 (gp 0 i t)) : HasDerivAt (fun t => √(om 0 (gp 0 i t))) (hh 0 i*gp 0 i t/√(om 0 (gp 0 i t))) t := by
  simp only [om0] at *; /-> h : 0 < gp 0 i t ^ 2 - 1  ⊢ HasDerivAt (fun t => √(gp 0 i t ^ 2 - 1)) (hh 0 i * gp 0 i t / √(gp 0 i t ^ 2 - 1)) t -/ exact ((((dgp 0 i t).fun_pow 2).sub_const 1).sqrt h.ne').congr_deriv (by simp; /-> ⊢ 2 * gp 0 i t * hh 0 i / (2 * √(gp 0 i t ^ 2 - 1)) = hh 0 i * gp 0 i t / √(gp 0 i t ^ 2 - 1) -/ ring)
lemma dsy {i t} (h : 0 < om 1 (gp 1 i t)) : HasDerivAt (fun t => √(om 1 (gp 1 i t))) (-hh 1 i*gp 1 i t/√(om 1 (gp 1 i t))) t := by
  simp only [om1] at *; /-> h : 0 < 1 - gp 1 i t ^ 2  ⊢ HasDerivAt (fun t => √(1 - gp 1 i t ^ 2)) (-hh 1 i * gp 1 i t / √(1 - gp 1 i t ^ 2)) t -/ exact ((((dgp 1 i t).fun_pow 2).const_sub 1).sqrt h.ne').congr_deriv (by simp; /-> ⊢ -(2 * gp 1 i t * hh 1 i) / (2 * √(1 - gp 1 i t ^ 2)) = -(hh 1 i * gp 1 i t) / √(1 - gp 1 i t ^ 2) -/ ring)
lemma lnof {e i t g} {f : ℝ → ℝ} (D : Dir e i) (ht : t ∈ Set.Ioo (0:ℝ) 1) (o : 0 < om e (gp e i t)) (w : ol e i*(1-t)+orr e i*t ≤ om e (gp e i t)) (d : HasDerivAt f (hh e i*g/√(om e (gp e i t))) t) :
    ∃ x, HasDerivAt f x t ∧ (ol e i/hh e i^2*(1-t)+orr e i/hh e i^2*t)*x^2 ≤ g^2 ∧ phi e i (gp e i t)*g = msk e i*x := by
  have := D.h
  --> this : 0 < hh e i
  refine ⟨_,d,?_,?_⟩
  --> ⊢ (ol e i / hh e i ^ 2 * (1 - t) + orr e i / hh e i ^ 2 * t) * (hh e i * g / √(om e (gp e i t))) ^ 2 ≤ g ^ 2
  · rw [div_pow,Real.sq_sqrt o.le]
    --> ⊢ (ol e i / hh e i ^ 2 * (1 - t) + orr e i / hh e i ^ 2 * t) * ((hh e i * g) ^ 2 / om e (gp e i t)) ≤ g ^ 2
    exact le_trans (le_of_eq (by field_simp)) (mul_le_of_le_one_left (sq_nonneg g) ((div_le_one o).2 w))
  --> ⊢ phi e i (gp e i t) * g = msk e i * (hh e i * g / √(om e (gp e i t)))
  · unfold phi msk kmi; split_ifs
    --> h✝ : 0 < min (ol e i) (orr e i)
    --> ⊢ 1 * hh e i * (max (√(om e (gp e i t))) (√(min (ol e i) (orr e i)) / 2))⁻¹ * g = 1 * (hh e i * g / √(om e (gp e i t)))
    · rw [max_eq_left]; /-> ⊢ 1 * hh e i * (√(om e (gp e i t)))⁻¹ * g = 1 * (hh e i * g / √(om e (gp e i t))) -/ ring
      --> ⊢ √(min (ol e i) (orr e i)) / 2 ≤ √(om e (gp e i t))
      exact (half_le_self (Real.sqrt_nonneg _)).trans (Real.sqrt_le_sqrt (by nlinarith [min_le_left (ol e i) (orr e i),min_le_right (ol e i) (orr e i),ht.1,ht.2]))
    --> h✝ : ¬0 < min (ol e i) (orr e i)
    --> ⊢ 0 * hh e i * (max (√(om e (gp e i t))) 1)⁻¹ * g = 0 * (hh e i * g / √(om e (gp e i t)))
    · simp
lemma cellc (H : Facts) {m i j} (hm : m < 2) (hi : i < nx) (hj : j < ny) {F R Z} (C : C1 F R Z) : QF 6 (CM m i j) (vv i j fun p => F (rzp i j p)) ≤ WW i j*∫ p, LD m i j F R Z p ∂I2 := by
  obtain ⟨cf,cr,cz,d⟩ := C
  --> cf : Continuous F;  cr : Continuous R;  cz : Continuous Z
  --> d : ∀ (p : ℝ × ℝ), HasFDerivAt F (R p • ContinuousLinearMap.fst ℝ ℝ ℝ + Z p • ContinuousLinearMap.snd ℝ ℝ ℝ) p
  refine cellb H hm hi hj (by fun_prop) (by fun_prop) (by fun_prop) (fun s => ⟨by fun_prop,by fun_prop,fun t ht => ?_⟩) (fun s => ⟨by fun_prop,by fun_prop,fun t ht => ?_⟩)
  --> s t : ℝ;  ht : t ∈ Set.Ioo 0 1
  --> ⊢ ∃ x, HasDerivAt (fun t => F (rzp i j (t, s))) x t ∧ (ol 0 i / hh 0 i ^ 2 * (1 - t) + orr 0 i / hh 0 i ^ 2 * t) * x ^ 2 ≤ (cAp i j (t, s) * R (rzp i j (t, s)) + cBp i j (t, s) * Z (rzp i j (t, s))) ^ 2 ∧ phi 0 i (gp 0 i t) * (cAp i j (t, s) * R (rzp i j (t, s)) + cBp i j (t, s) * Z (rzp i j (t, s))) = msk 0 i * x
  · have o := omx H hi ht; have := Real.sqrt_pos.2 o
    --> o : 0 < om 0 (gp 0 i t);  this : 0 < √(om 0 (gp 0 i t))
    refine lnof (dirx H hi) ht o ?_ (((d _).comp_hasDerivAt t ((((dsx o).const_mul 1.274).mul_const √(om 1 (gp 1 j s))).prodMk (((dgp 0 i t).const_mul 1.274).mul_const (gp 1 j s)))).congr_deriv ?_)
    --> ⊢ ol 0 i * (1 - t) + orr 0 i * t ≤ om 0 (gp 0 i t)
    · obtain ⟨a,b,_⟩ := gx_ H hi; obtain ⟨c,d⟩ := gpm b ht
      --> a : 1 ≤ gr 0 i;  b : gr 0 i < gr 0 (i + 1);  right✝ : gr 0 (i + 1) ≤ gr 0 nx;  c : gr 0 i < gp 0 i t
      --> d : gp 0 i t < gr 0 (i + 1)
      have := mul_pos (sub_pos.2 c) (sub_pos.2 (a.trans_lt c))
      --> this : 0 < (gp 0 i t - gr 0 i) * (gp 0 i t - 1)
      simp only [ol,orr,om0,if_true,gp,hh] at this ⊢; /-> this : 0 < (gr 0 i + (gr 0 (i + 1) - gr 0 i) * t - gr 0 i) * (gr 0 i + (gr 0 (i + 1) - gr 0 i) * t - 1)  ⊢ (gr 0 i ^ 2 - 1) * (1 - t) + (gr 0 (i + 1) - 1) * (gr 0 i + 1) * t ≤ (gr 0 i + (gr 0 (i + 1) - gr 0 i) * t) ^ 2 - 1 -/ linarith
    --> ⊢ (R (1.274 * √(om 0 (gp 0 i t)) * √(om 1 (gp 1 j s)), 1.274 * gp 0 i t * gp 1 j s) • ContinuousLinearMap.fst ℝ ℝ ℝ + Z (1.274 * √(om 0 (gp 0 i t)) * √(om 1 (gp 1 j s)), 1.274 * gp 0 i t * gp 1 j s) • ContinuousLinearMap.snd ℝ ℝ ℝ) (1.274 * (hh 0 i * gp 0 i t / √(om 0 (gp 0 i t))) * √(om 1 (gp 1 j s)), 1.274 * hh 0 i * gp 1 j s) = hh 0 i * … / √(om 0 (gp 0 i t))
    · simp [cAp,cBp,cA,cB,rzp,rz]; field_simp
  --> s t : ℝ;  ht : t ∈ Set.Ioo 0 1
  --> ⊢ ∃ x, HasDerivAt (fun s_1 => F (rzp i j (s, s_1))) x t ∧ (ol 1 j / hh 1 j ^ 2 * (1 - t) + orr 1 j / hh 1 j ^ 2 * t) * x ^ 2 ≤ (cAp i j (s, t) * Z (rzp i j (s, t)) - cBp i j (s, t) * R (rzp i j (s, t))) ^ 2 ∧ phi 1 j (gp 1 j t) * (cAp i j (s, t) * Z (rzp i j (s, t)) - cBp i j (s, t) * R (rzp i j (s, t))) = msk 1 j * x
  · have o := omy H hj ht; have := Real.sqrt_pos.2 o
    --> o : 0 < om 1 (gp 1 j t);  this : 0 < √(om 1 (gp 1 j t))
    refine lnof (diry H hj) ht o ?_ (((d _).comp_hasDerivAt t (((dsy o).const_mul (1.274*√(om 0 (gp 0 i s)))).prodMk ((dgp 1 j t).const_mul (1.274*gp 0 i s)))).congr_deriv ?_)
    --> ⊢ ol 1 j * (1 - t) + orr 1 j * t ≤ om 1 (gp 1 j t)
    · have := mul_nonneg (sq_nonneg (hh 1 j)) (mul_pos ht.1 (sub_pos.2 ht.2)).le
      --> this : 0 ≤ hh 1 j ^ 2 * (t * (1 - t))
      simp only [ol,orr,om1,one_ne_zero,if_false,gp,hh] at this ⊢; /-> this : 0 ≤ (gr 1 (j + 1) - gr 1 j) ^ 2 * (t * (1 - t))  ⊢ (1 - gr 1 j ^ 2) * (1 - t) + (1 - gr 1 (j + 1) ^ 2) * t ≤ 1 - (gr 1 j + (gr 1 (j + 1) - gr 1 j) * t) ^ 2 -/ linarith
    --> ⊢ (R (1.274 * √(om 0 (gp 0 i s)) * √(om 1 (gp 1 j t)), 1.274 * gp 0 i s * gp 1 j t) • ContinuousLinearMap.fst ℝ ℝ ℝ + Z (1.274 * √(om 0 (gp 0 i s)) * √(om 1 (gp 1 j t)), 1.274 * gp 0 i s * gp 1 j t) • ContinuousLinearMap.snd ℝ ℝ ℝ) (1.274 * √(om 0 (gp 0 i s)) * (-hh 1 j * gp 1 j t / √(om 1 (gp 1 j t))), 1.274 * gp 0 i s * hh 1 j) = hh 1 j * … / √(om 1 (gp 1 j t))
    · simp [cAp,cBp,cA,cB,rzp,rz]; field_simp; /-> ⊢ hh 1 j * (-(√(om 0 (gp 0 i s)) * gp 1 j t * …) + √(om 1 (gp 1 j t)) * gp 0 i s * …) = hh 1 j * (√(om 1 (gp 1 j t)) * gp 0 i s * Z (1.274 * √(om 0 (gp 0 i s)) * √(om 1 (gp 1 j t)), 1.274 * gp 0 i s * gp 1 j t) - √(om 0 (gp 0 i s)) * gp 1 j t * R (1.274 * √(om 0 (gp 0 i s)) * √(om 1 (gp 1 j t)), 1.274 * gp 0 i s * gp 1 j t)) -/ ring
lemma s5 (n : ℕ) (f : ℕ → ℝ) : ∑ a ∈ .range (5*n), f a = ∑ c ∈ .range n, ∑ s ∈ .range 5, f (5*c+s) := by
  induction n with
  --> ⊢ ∑ a ∈ Finset.range (5 * 0), f a = ∑ c ∈ Finset.range 0, ∑ s ∈ Finset.range 5, f (5 * c + s)
  | zero => simp
  --> ih : ∑ a ∈ Finset.range (5 * n), f a = ∑ c ∈ Finset.range n, ∑ s ∈ Finset.range 5, f (5 * c + s)
  --> ⊢ ∑ a ∈ Finset.range (5 * (n + 1)), f a = ∑ c ∈ Finset.range (n + 1), ∑ s ∈ Finset.range 5, f (5 * c + s)
  | succ n ih => rw [mul_add,Finset.sum_range_add,ih,Finset.sum_range_succ _ n]
lemma s5m (n s : ℕ) (h : s < 5) (f : ℕ → ℝ) : ∑ a ∈ .range (5*n), (if a%5 = s then f a else 0) = ∑ c ∈ .range n, f (5*c+s) := by
  rw [s5]; refine Finset.sum_congr rfl fun c _ => ?_
  --> c : ℕ;  x✝ : c ∈ Finset.range n
  --> ⊢ (∑ s_1 ∈ Finset.range 5, if (5 * c + s_1) % 5 = s then f (5 * c + s_1) else 0) = f (5 * c + s)
  rw [Finset.sum_eq_single_of_mem s (by simpa) fun b hb e => if_neg (by grind),if_pos (by omega)]
lemma swin {n o k : ℕ} (h : o+k ≤ n) (f : ℕ → ℝ) (z : ∀ a, a < o ∨ o+k ≤ a → f a = 0) : ∑ a ∈ .range n, f a = ∑ a ∈ .range k, f (o+a) := by
  rw [← Finset.sum_subset (s₁ := .Ico o (o+k)) (by grind) fun a _ b => z a (by grind),Finset.sum_Ico_eq_sum_range]; /-> ⊢ ∑ k ∈ Finset.range (o + k - o), f (o + k) = ∑ a ∈ Finset.range k, f (o + a) -/ simp
lemma stripq (m j) (x : ℕ → ℝ) : QF (5*(nx+11)) (EM m j) x = (∑ i ∈ .range nx, QF 6 (CM m i j) fun a => x (5*i+a))+QF (nx+11) (SM m j) (fun c => x (5*c+2))-QF (nx+11) (SM m (j+1)) (fun c => x (5*c+3))+par 4*∑ r ∈ .range (nr m), (∑ a ∈ .range (5*(nx+11)), LP j r a*x a)^2 := by
  have qs (k) (M : ℕ → ℕ → ℕ → ℝ) : QF (5*(nx+11)) (fun a b => ∑ i ∈ .range k, M i a b) x = ∑ i ∈ .range k, QF (5*(nx+11)) (M i) x := by
    simp only [QF,Finset.mul_sum,Finset.sum_mul]; /-> ⊢ ∑ x_1 ∈ Finset.range (5 * (nx + 11)), ∑ x_2 ∈ Finset.range (5 * (nx + 11)), ∑ i ∈ Finset.range k, x x_1 * M i x_1 x_2 * x x_2 = ∑ i ∈ Finset.range k, ∑ a ∈ Finset.range (5 * (nx + 11)), ∑ b ∈ Finset.range (5 * (nx + 11)), x a * M i a b * x b -/ exact (Finset.sum_congr rfl fun _ _ => Finset.sum_comm).trans Finset.sum_comm
  have A (a b) : CT m j (a/5) a b+(if 5 ≤ a then CT m j (a/5-1) a b else 0) = ∑ i ∈ .range nx, CT m j i a b := by
    split_ifs
    --> h✝ : 5 ≤ a  ⊢ CT m j (a / 5) a b + CT m j (a / 5 - 1) a b = ∑ i ∈ Finset.range nx, CT m j i a b
    · refine (Finset.sum_eq_add (f := fun i => CT m j i a b) _ _ (by omega) ?_ ?_ ?_).symm <;> intros <;> exact if_neg (by grind)
    --> h✝ : ¬5 ≤ a  ⊢ CT m j (a / 5) a b + 0 = ∑ i ∈ Finset.range nx, CT m j i a b
    · rw [add_zero]; /-> ⊢ CT m j (a / 5) a b = ∑ i ∈ Finset.range nx, CT m j i a b -/ refine (Finset.sum_eq_single (f := fun i => CT m j i a b) _ ?_ ?_).symm <;> intros <;> exact if_neg (by grind)
  have B : ∀ i ∈ Finset.range nx, QF 6 (CM m i j) (fun a => x (5*i+a)) = QF (5*(nx+11)) (CT m j i) x := fun i hi => by
    --> i : ℕ;  hi : i ∈ Finset.range nx
    --> ⊢ (QF 6 (CM m i j) fun a => x (5 * i + a)) = QF (5 * (nx + 11)) (CT m j i) x
    rw [Finset.mem_range] at hi
    --> hi : i < nx
    have h : 5*i+6 ≤ 5*(nx+11) := by omega
    symm; rw [QF,swin h _ fun a ha => Finset.sum_eq_zero fun b _ => by rw [CT,if_neg (by omega)]; /-> a : ℕ;  ha : a < 5 * i ∨ 5 * i + 6 ≤ a;  b : ℕ;  x✝ : b ∈ Finset.range (5 * (nx + 11))  ⊢ x a * 0 * x b = 0 -/ simp]
    --> ⊢ ∑ a ∈ Finset.range 6, ∑ x_1 ∈ Finset.range (5 * (nx + 11)), x (5 * i + a) * CT m j i (5 * i + a) x_1 * x x_1 = QF 6 (CM m i j) fun a => x (5 * i + a)
    refine Finset.sum_congr rfl fun a ha => ?_
    --> a : ℕ;  ha : a ∈ Finset.range 6
    --> ⊢ … = ∑ b ∈ Finset.range 6, (fun a => x (5 * i + a)) a * CM m i j a b * (fun a => x (5 * i + a)) b
    rw [swin h _ fun b hb => by rw [CT,if_neg (by omega)]; /-> b : ℕ;  hb : b < 5 * i ∨ 5 * i + 6 ≤ b  ⊢ x (5 * i + a) * 0 * x b = 0 -/ simp]
    --> ⊢ ∑ a_1 ∈ Finset.range 6, x (5 * i + a) * CT m j i (5 * i + a) (5 * i + a_1) * x (5 * i + a_1) = …
    exact Finset.sum_congr rfl fun b hb => by rw [CT,if_pos (by simp only [Finset.mem_range] at ha hb; omega)]; /-> b : ℕ;  hb : b ∈ Finset.range 6  ⊢ x (5 * i + a) * CM m i j (5 * i + a - 5 * i) (5 * i + b - 5 * i) * x (5 * i + b) = … -/ simp
  have C (s) (h : s < 5) (S) : QF (nx+11) S (fun c => x (5*c+s)) = QF (5*(nx+11)) (fun a b => if a%5 = s ∧ b%5 = s then S (a/5) (b/5) else 0) x := by
    have this (c) : (5*c+s)/5 = c := by omega
    simp only [QF,ite_and,mul_ite,ite_mul,mul_zero,zero_mul,Finset.sum_ite_irrel,Finset.sum_const_zero,s5m _ s h,this]
  have D (r) : (∑ a ∈ .range (5*(nx+11)), LP j r a*x a)^2 = QF (5*(nx+11)) (fun a b => LP j r a*LP j r b) x := by
    rw [pow_two,Finset.sum_mul_sum]; /-> ⊢ ∑ i ∈ Finset.range (5 * (nx + 11)), ∑ j_1 ∈ Finset.range (5 * (nx + 11)), LP j r i * x i * (LP j r j_1 * x j_1) = … -/ exact Finset.sum_congr rfl fun _ _ => Finset.sum_congr rfl fun _ _ => by ring
  rw [Finset.sum_congr rfl B,C 2 (by omega),C 3 (by omega)]; simp only [D,← qs]
  --> ⊢ QF (5 * (nx + 11)) (EM m j) x = QF (5 * (nx + 11)) (fun a b => ∑ i ∈ Finset.range nx, CT m j i a b) x + QF (5 * (nx + 11)) (fun a b => if a % 5 = 2 ∧ b % 5 = 2 then SM m j (a / 5) (b / 5) else 0) x - QF (5 * (nx + 11)) (fun a b => if a % 5 = 3 ∧ b % 5 = 3 then SM m (j + 1) (a / 5) (b / 5) else 0) x + par 4 * QF (5 * (nx + 11)) (fun a b => ∑ i ∈ Finset.range (nr m), LP j i a * LP j i b) x
  simp only [QF,Finset.mul_sum (Finset.range (5*(nx+11))),← Finset.sum_add_distrib,← Finset.sum_sub_distrib]
  exact Finset.sum_congr rfl fun _ _ => Finset.sum_congr rfl fun _ _ => by rw [EM,A]; /-> x✝² : x✝³ ∈ Finset.range (5 * (nx + 11));  x✝ : x✝¹ ∈ Finset.range (5 * (nx + 11))  ⊢ (long) -/ ring
lemma strip0 (H : Facts) {m j} (hm : m < 2) (hj : j < ny) (x) : 0 ≤ QF (5*(nx+11)) (EM m j) x := by
  obtain ⟨z,p⟩ := (fact% H 9) m hm j hj
  --> z : ∀ a < 5 * (nx + 11), EM m j a a ≠ 0 ∨ ∀ b < 5 * (nx + 11), EM m j a b = 0 ∧ EM m j b a = 0
  --> p : psd (5 * (nx + 11)) fun a b => if a = b ∧ EM m j a a = 0 then 1 else EM m j a b
  refine (p fun a => if EM m j a a = 0 then 0 else x a).trans_eq (Finset.sum_congr rfl fun a ha => Finset.sum_congr rfl fun b hb => ?_)
  --> a : ℕ;  ha : a ∈ Finset.range (5 * (nx + 11));  b : ℕ;  hb : b ∈ Finset.range (5 * (nx + 11))
  --> ⊢ ((if EM m j a a = 0 then 0 else x a) * (fun a b => if a = b ∧ EM m j a a = 0 then 1 else EM m j a b) a b * if EM m j b b = 0 then 0 else x b) = x a * EM m j a b * x b
  rw [Finset.mem_range] at ha hb
  --> ha : a < 5 * (nx + 11);  hb : b < 5 * (nx + 11)
  by_cases u : EM m j a a = 0
  --> u : EM m j a a = 0
  · simp [u,((z a ha).neg_resolve_left u b hb).1]
  --> u : ¬EM m j a a = 0
  by_cases v : EM m j b b = 0
  --> v : EM m j b b = 0
  · simp [v,((z b hb).neg_resolve_left v a ha).2]
  --> v : ¬EM m j b b = 0
  simp [u,v]
lemma fem (H : Facts) {m} (hm : m < 2) {F R Z} (C : C1 F R Z) : 0 ≤ (∑ j ∈ .range ny, ∑ i ∈ .range nx, WW i j*∫ p, LD m i j F R Z p ∂I2)+∑ r ∈ .range (nr m), lco r*(∑ j ∈ .range ny, ∑ i ∈ .range nx, WW i j*lr r (cel i j)*∫ p, Jp i j p*F (rzp i j p) ∂I2)^2 := by
  let Y (n r : ℕ) := ∑ j ∈ .range n, ∑ i ∈ .range nx, WW i j*lr r (cel i j)*∫ p, Jp i j p*F (rzp i j p) ∂I2
  let v (i j) := vv i j fun p => F (rzp i j p)
  let b (j c) := if c < nx then v c j 2 else Y j (c-nx)
  have st : ∀ j ∈ Finset.range ny, QF (nx+11) (SM m (j+1)) (b (j+1))-QF (nx+11) (SM m j) (b j) ≤ ∑ i ∈ .range nx, WW i j*∫ p, LD m i j F R Z p ∂I2 := fun j hj => by
    --> j : ℕ;  hj : j ∈ Finset.range ny
    --> ⊢ QF (nx + 11) (SM m (j + 1)) (b (j + 1)) - QF (nx + 11) (SM m j) (b j) ≤ …
    rw [Finset.mem_range] at hj
    --> hj : j < ny
    let X (c s : ℕ) := if s = 2 then b j c else if s = 3 then b (j+1) c else v c j s
    obtain ⟨x,hx⟩ : ∃ x : ℕ → ℝ, ∀ c s, s < 5 → x (5*c+s) = X c s := ⟨fun a => X (a/5) (a%5),fun c s h => congrArg₂ X (by omega) (by omega)⟩
    have P := strip0 H hm hj x
    --> P : 0 ≤ QF (5 * (nx + 11)) (EM m j) x
    have z : ∀ r ∈ Finset.range (nr m), (∑ a ∈ .range (5*(nx+11)), LP j r a*x a)^2 = 0 := fun r hr => by
      --> r : ℕ;  hr : r ∈ Finset.range (nr m)  ⊢ (∑ a ∈ Finset.range (5 * (nx + 11)), LP j r a * x a) ^ 2 = 0
      have : r < 10 := by unfold nr at hr; split_ifs at hr <;> simp at hr; /-> h✝ : m = 0;  hr : r < 10 -/ exact hr
      have d (k) (h : k < 5*(nx+11)) : ∑ a ∈ .range (5*(nx+11)), dl a k*x a = x k := by simp [dl,h]
      simp only [LP,sub_mul,Finset.sum_sub_distrib]
      --> ⊢ (∑ x_1 ∈ Finset.range (5 * (nx + 11)), dl x_1 (5 * (nx + r) + 3) * x x_1 - ∑ x_1 ∈ Finset.range (5 * (nx + 11)), dl x_1 (5 * (nx + r) + 2) * x x_1 - ∑ x_1 ∈ Finset.range (5 * (nx + 11)), (if x_1 < 5 * nx then WW (x_1 / 5) j * lr r (cel (x_1 / 5) j) * (Jb (x_1 / 5) j * dl (x_1 % 5) 1 + dl (x_1 % 5) 4) else 0) * x x_1) ^ 2 = 0
      rw [d _ (by omega),d _ (by omega),hx _ _ (by omega),hx _ _ (by omega),swin (o := 0) (k := 5*nx) (by omega) _ fun a h => by rw [if_neg (by omega),zero_mul],s5,sq_eq_zero_iff,sub_eq_zero]
      --> ⊢ X (nx + r) 3 - X (nx + r) 2 = ∑ c ∈ Finset.range nx, ∑ s ∈ Finset.range 5, (if 0 + (5 * c + s) < 5 * nx then WW ((0 + (5 * c + s)) / 5) j * lr r (cel ((0 + (5 * c + s)) / 5) j) * (Jb ((0 + (5 * c + s)) / 5) j * dl ((0 + (5 * c + s)) % 5) 1 + dl ((0 + (5 * c + s)) % 5) 4) else 0) * x (0 + (5 * c + s))
      trans ∑ i ∈ .range nx, WW i j*lr r (cel i j)*∫ p, Jp i j p*F (rzp i j p) ∂I2
      --> ⊢ X (nx + r) 3 - X (nx + r) 2 = ∑ i ∈ Finset.range nx, WW i j * lr r (cel i j) * ∫ (p : ℝ × ℝ), Jp i j p * F (rzp i j p) ∂I2
      · simp [X,b,Y,Finset.sum_range_succ]
      --> ⊢ ∑ i ∈ Finset.range nx, WW i j * lr r (cel i j) * ∫ (p : ℝ × ℝ), Jp i j p * F (rzp i j p) ∂I2 = …
      refine Finset.sum_congr rfl fun i hi => ?_
      --> i : ℕ;  hi : i ∈ Finset.range nx
      --> ⊢ … = ∑ s ∈ Finset.range 5, (if 0 + (5 * i + s) < 5 * nx then WW ((0 + (5 * i + s)) / 5) j * lr r (cel ((0 + (5 * i + s)) / 5) j) * (Jb ((0 + (5 * i + s)) / 5) j * dl ((0 + (5 * i + s)) % 5) 1 + dl ((0 + (5 * i + s)) % 5) 4) else 0) * x (0 + (5 * i + s))
      trans ∑ s ∈ .range 5, WW i j*lr r (cel i j)*(Jb i j*dl s 1+dl s 4)*X i s
      --> ⊢ … = ∑ s ∈ Finset.range 5, WW i j * lr r (cel i j) * (Jb i j * dl s 1 + dl s 4) * X i s
      · simp [Finset.sum_range_succ,dl,X,v,vv]; /-> ⊢ … = WW i j * lr r (cel i j) * Jb i j * ∫ (p : ℝ × ℝ), F (rzp i j p) ∂I2 + WW i j * lr r (cel i j) * (∫ (p : ℝ × ℝ), Jp i j p * F (rzp i j p) ∂I2 - Jb i j * ∫ (p : ℝ × ℝ), F (rzp i j p) ∂I2) -/ ring
      --> ⊢ ∑ s ∈ Finset.range 5, WW i j * lr r (cel i j) * (Jb i j * dl s 1 + dl s 4) * X i s = …
      refine Finset.sum_congr rfl fun s hs => ?_
      --> s : ℕ;  hs : s ∈ Finset.range 5
      --> ⊢ WW i j * lr r (cel i j) * (Jb i j * dl s 1 + dl s 4) * X i s = (if 0 + (5 * i + s) < 5 * nx then WW ((0 + (5 * i + s)) / 5) j * lr r (cel ((0 + (5 * i + s)) / 5) j) * (Jb ((0 + (5 * i + s)) / 5) j * dl ((0 + (5 * i + s)) % 5) 1 + dl ((0 + (5 * i + s)) % 5) 4) else 0) * x (0 + (5 * i + s))
      rw [Finset.mem_range] at hi hs
      --> hi : i < nx;  hs : s < 5
      rw [zero_add,if_pos (by omega),hx _ _ hs,show (5*i+s)/5 = i by omega,show (5*i+s)%5 = s by omega]
    have l : (∑ i ∈ .range nx, QF 6 (CM m i j) fun a => x (5*i+a)) ≤ ∑ i ∈ .range nx, WW i j*∫ p, LD m i j F R Z p ∂I2 := Finset.sum_le_sum fun i hi => by
      --> i : ℕ;  hi : i ∈ Finset.range nx
      --> ⊢ (QF 6 (CM m i j) fun a => x (5 * i + a)) ≤ WW i j * ∫ (p : ℝ × ℝ), LD m i j F R Z p ∂I2
      rw [Finset.mem_range] at hi
      --> hi : i < nx
      have : ∀ a ∈ Finset.range 6, x (5*i+a) = v i j a := fun a ha => by
        --> a : ℕ;  ha : a ∈ Finset.range 6  ⊢ x (5 * i + a) = v i j a
        rw [Finset.mem_range] at ha
        --> ha : a < 6
        by_cases e : a < 5
        --> e : a < 5
        · rw [hx _ _ e]; interval_cases a <;> simp [X,b,hi]; /-> ha : 3 < 6;  e : 3 < 5  ⊢ v i (j + 1) 2 = v i j 3 -/ simp [v,vv,rzp,gp,hh]
        --> e : ¬a < 5
        · obtain rfl : a = 5 := by omega
          --> ⊢ x (5 * i + 5) = v i j 5
          refine (hx (i+1) 0 (by omega)).trans ?_; /-> ⊢ X (i + 1) 0 = v i j 5 -/ simp [X,v,vv,rzp,gp,hh]
      exact le_trans (le_of_eq (Finset.sum_congr rfl fun a ha => Finset.sum_congr rfl fun b hb => by beta_reduce; rw [this a ha,this b hb])) (cellc H hm hi hj C)
    rw [stripq,Finset.sum_eq_zero z,show (fun c => x (5*c+2)) = b j from funext fun c => hx c 2 (by omega),show (fun c => x (5*c+3)) = b (j+1) from funext fun c => hx c 3 (by omega)] at P
    --> P : 0 ≤ (∑ i ∈ Finset.range nx, QF 6 (CM m i j) fun a => x (5 * i + a)) + QF (nx + 11) (SM m j) (b j) - QF (nx + 11) (SM m (j + 1)) (b (j + 1)) + par 4 * 0
    linarith
  have S := Finset.sum_le_sum st
  --> S : ∑ i ∈ Finset.range ny, (QF (nx + 11) (SM m (i + 1)) (b (i + 1)) - QF (nx + 11) (SM m i) (b i)) ≤ ∑ i ∈ Finset.range ny, ∑ i_1 ∈ Finset.range nx, WW i_1 i * ∫ (p : ℝ × ℝ), LD m i_1 i F R Z p ∂I2
  rw [Finset.sum_range_sub fun j => QF (nx+11) (SM m j) (b j)] at S
  --> S : QF (nx + 11) (SM m ny) (b ny) - QF (nx + 11) (SM m 0) (b 0) ≤ …
  have e0 : QF (nx+11) (SM m 0) (b 0) = 0 := Finset.sum_eq_zero fun a _ => Finset.sum_eq_zero fun c _ => by
    --> a : ℕ;  x✝¹ : a ∈ Finset.range (nx + 11);  c : ℕ;  x✝ : c ∈ Finset.range (nx + 11)
    --> ⊢ b 0 a * SM m 0 a c * b 0 c = 0
    by_cases h : a < nx
    --> h : a < nx
    · simp [SM,h.not_ge]
    --> h : ¬a < nx
    · simp [b,h,Y]
  have e1 : QF (nx+11) (SM m ny) (b ny) = -∑ r ∈ .range (nr m), lco r*Y ny r^2 := by
    have : nr m ≤ 10 := by unfold nr; /-> ⊢ (if m = 0 then 10 else 0) ≤ 10 -/ split_ifs <;> omega
    rw [QF,swin (o := nx) (k := nr m) (by omega) _ fun a h => Finset.sum_eq_zero fun c _ => by rw [SM,if_pos (.inr rfl),if_neg (by omega)]; simp,← Finset.sum_neg_distrib]
    --> ⊢ ∑ a ∈ Finset.range (nr m), ∑ x ∈ Finset.range (nx + 11), b ny (nx + a) * SM m ny (nx + a) x * b ny x = ∑ x ∈ Finset.range (nr m), -(lco x * Y ny x ^ 2)
    refine Finset.sum_congr rfl fun r hr => ?_
    --> r : ℕ;  hr : r ∈ Finset.range (nr m)
    --> ⊢ ∑ x ∈ Finset.range (nx + 11), b ny (nx + r) * SM m ny (nx + r) x * b ny x = -(lco r * Y ny r ^ 2)
    rw [Finset.mem_range] at hr
    --> hr : r < nr m
    rw [Finset.sum_eq_single_of_mem (nx+r) (Finset.mem_range.2 (by omega)) fun c _ e => by simp [SM,e.symm]]
    --> ⊢ b ny (nx + r) * SM m ny (nx + r) (nx + r) * b ny (nx + r) = -(lco r * Y ny r ^ 2)
    by_cases n : ny = 0
    --> n : ny = 0
    · simp [n,b,Y]
    --> n : ¬ny = 0
    · simp [SM,n,hr,b]; /-> ⊢ Y ny r * lco r * Y ny r = lco r * Y ny r ^ 2 -/ ring
  rw [e0,e1] at S; simp only [Y] at S; /-> S : -∑ x ∈ Finset.range (nr m), lco x * (∑ j ∈ Finset.range ny, ∑ i ∈ Finset.range nx, WW i j * lr x (cel i j) * ∫ (p : ℝ × ℝ), Jp i j p * F (rzp i j p) ∂I2) ^ 2 - 0 ≤ … -/ linarith
end
end F_D
section F_H
open MeasureTheory Filter Topology Function Numerics
noncomputable section
open Real
def ga (a : ℝ) (A x : Space) : ℝ := exp (-a*‖x-A‖^2)
def mid (a b : ℝ) (A B : Space) : Space := (a+b)⁻¹ • (a • A+b • B)
lemma gas (a A) : Sm (ga a A) := (contDiff_const.mul ((contDiff_id.sub contDiff_const).norm_sq ℝ)).exp
lemma gmul {a b : ℝ} (h : 0 < a+b) (A B x) : ga a A x*ga b B x = exp (-(a*b/(a+b))*‖A-B‖^2)*ga (a+b) (mid a b A B) x := by
  simp only [ga,← exp_add,nsq]; congr 1; simp [mid]; field_simp; ring
lemma hi3 {f : Fin 3 → ℝ → ℝ} {a : Fin 3 → ℝ} (h : ∀ k, HI volume (f k) (a k)) : HI volume (fun x : Space => ∏ k, f k (x k)) (∏ k, a k) := by
  have : HI volume (fun x : Fin 3 → ℝ => ∏ k, f k (x k)) (∏ k, a k) := ⟨Integrable.fintype_prod fun k => (h k).1,by rw [integral_fintype_prod_volume_eq_prod]; simp only [(h _).2]⟩
  exact this.mp (PiLp.volume_preserving_ofLp _)
lemma g1d {a : ℝ} (h : 0 < a) (P u v w : ℝ) : HI volume (fun x => (u+v*(x-P)+w*(x-P)^2)*exp (-a*(x-P)^2)) ((u+w/(2*a))*√(π/a)) := by
  have i0 : HI volume (fun x => exp (-a*x^2)) √(π/a) := ⟨integrable_exp_neg_mul_sq h,integral_gaussian a⟩
  have i1 := (integrable_mul_exp_neg_mul_sq h).hi
  --> i1 : HI volume (fun x => x * rexp (-a * x ^ 2)) (∫ (x : ℝ), x * rexp (-a * x ^ 2))
  have i2 : Integrable fun x : ℝ => x^2*exp (-a*x^2) := by simpa using integrable_rpow_mul_exp_neg_mul_sq h (s := 2) (by norm_num)
  have I := (((i0.mul w).sub (i1.mul (2*a*v))).sub (i2.hi.mul (2*a*w))).1
  --> I : Integrable (fun x => w * rexp (-a * x ^ 2) - 2 * a * v * (x * rexp (-a * x ^ 2)) - 2 * a * w * (x ^ 2 * rexp (-a * x ^ 2))) volume
  have d (x : ℝ) := ((hasDerivAt_pow 2 x).const_mul (-a)).exp
  --> d : ∀ (x : ℝ), HasDerivAt (fun x => rexp (-a * x ^ 2)) (rexp (-a * x ^ 2) * (-a * (↑2 * x ^ (2 - 1)))) x
  have : HI volume _ 0 := ⟨I,integral_eq_zero_of_hasDerivAt_of_integrable (fun x => (((d x).const_mul v).fun_add (((hasDerivAt_id' x).fun_mul (d x)).const_mul w)).congr_deriv (by simp; ring)) I ((i0.mul v).add (i1.mul w)).1⟩
  --> this : HI volume (fun x => w * rexp (-a * x ^ 2) - 2 * a * v * (x * rexp (-a * x ^ 2)) - 2 * a * w * (x ^ 2 * rexp (-a * x ^ 2))) 0
  exact (((i0.mul (u+w/(2*a))).sub (this.mul (1/(2*a)))).mp (measurePreserving_sub_right volume P)).cg (fun x => by generalize exp _ = e; field_simp; ring) (by ring)
lemma gint {a : ℝ} (h : 0 < a) (A) : HI volume (ga a A) (√(π/a)^3) :=
  (hi3 fun k => g1d h (A k) 1 0 0).cg (fun x => by simp [ga,nsq,Fin.prod_univ_three,← exp_add]; ring) (by simp)
lemma gint2 {a b : ℝ} (h : 0 < a+b) (A B) : HI volume (fun x => ga a A x*ga b B x) (exp (-(a*b/(a+b))*‖A-B‖^2)*√(π/(a+b))^3) := by
  simp only [gmul h]; /-> ⊢ HI volume (fun x => … * ga (a + b) (mid a b A B) x) (rexp (-(a * b / (a + b)) * ‖A - B‖ ^ 2) * √(π / (a + b)) ^ 3) -/ exact (gint h _).mul _
lemma gmom {a : ℝ} (h : 0 < a) (P : Space) (k) (A B : ℝ) : HI volume (fun x : Space => (x k-A)*(x k-B)*ga a P x) (((P k-A)*(P k-B)+1/(2*a))*√(π/a)^3) := by
  have this (l) : HI volume (fun x => (if l = k then (x-A)*(x-B) else 1)*exp (-a*(x-P l)^2)) ((if l = k then (P l-A)*(P l-B)+1/(2*a) else 1)*√(π/a)) := by
    split_ifs
    --> h✝ : l = k
    --> ⊢ HI volume (fun x => (x - A) * (x - B) * rexp (-a * (x - P.ofLp l) ^ 2)) (((P.ofLp l - A) * (P.ofLp l - B) + 1 / (2 * a)) * √(π / a))
    · exact (g1d h (P l) _ (2*P l-A-B) _).cg (fun _ => by ring) rfl
    --> h✝ : ¬l = k  ⊢ HI volume (fun x => 1 * rexp (-a * (x - P.ofLp l) ^ 2)) (1 * √(π / a))
    · exact (g1d h (P l) 1 0 0).cg (fun _ => by ring) (by ring)
  refine (hi3 this).cg (fun x => ?_) (by rw [Finset.prod_mul_distrib]; /-> ⊢ (∏ x, if x = k then (P.ofLp x - A) * (P.ofLp x - B) + 1 / (2 * a) else 1) * ∏ x, √(π / a) = … * √(π / a) ^ 3 -/ simp)
  --> x : Space
  --> ⊢ ∏ k_1, (if k_1 = k then (x.ofLp k_1 - A) * (x.ofLp k_1 - B) else 1) * rexp (-a * (x.ofLp k_1 - P.ofLp k_1) ^ 2) = …
  rw [Finset.prod_mul_distrib,← exp_sum,← Finset.mul_sum]; /-> ⊢ (∏ x_1, if x_1 = k then (x.ofLp x_1 - A) * (x.ofLp x_1 - B) else 1) * rexp (-a * ∑ i, (x.ofLp i - P.ofLp i) ^ 2) = … -/ simp [ga,nsq,Fin.sum_univ_three]
lemma coulg {α : Type} [MeasurableSpace α] {μ : Measure α} [SFinite μ] {f r : α → ℝ} {a d C : ℝ} (h : 0 < a) (mf : Measurable f) (mr : Measurable r) (f0 : ∀ x, 0 ≤ f x) (r0 : ∀ x, 0 ≤ r x)
    (H : ∀ s : ℝ, HI μ (fun x => f x*exp (-s^2*r x^2)) (C*(√(a/(a+s^2))^3*exp (-(a*s^2/(a+s^2))*d)))) : HI μ (fun x => f x/r x) (C*cou a (d)) := by
  let B (t : ℝ) := ∫ u in (0:ℝ)..t, exp (-(a*d)*u^2)
  have dB (t) : HasDerivAt B (exp (-(a*d)*t^2)) t := (Continuous.integral_hasStrictDerivAt (f := fun u => exp (-(a*d)*u^2)) (by fun_prop) 0 t).hasDerivAt
  have D (s : ℝ) (_ : s ∈ Set.Ici (0:ℝ)) : HasDerivAt (fun s => √a*B (s/√(a+s^2))) (√(a/(a+s^2))^3*exp (-(a*s^2/(a+s^2))*d)) s := by
    have p : 0 < a+s^2 := by positivity
    refine (((dB _).comp s ((hasDerivAt_id' s).fun_div (((hasDerivAt_pow 2 s).const_add a).sqrt p.ne') (by positivity))).const_mul √a).congr_deriv ?_
    --> ⊢ √a * (rexp (-(a * d) * (s / √(a + s ^ 2)) ^ 2) * ((1 * √(a + s ^ 2) - s * (↑2 * s ^ (2 - 1) / (2 * √(a + s ^ 2)))) / √(a + s ^ 2) ^ 2)) = √(a / (a + s ^ 2)) ^ 3 * …
    rw [show -(a*d)*(s/√(a+s^2))^2 = -(a*s^2/(a+s^2))*d by rw [div_pow,sq_sqrt p.le]; ring,sqrt_div h.le]
    --> ⊢ √a * (… * ((1 * √(a + s ^ 2) - s * (↑2 * s ^ (2 - 1) / (2 * √(a + s ^ 2)))) / √(a + s ^ 2) ^ 2)) = (√a / √(a + s ^ 2)) ^ 3 * rexp (-(a * s ^ 2 / (a + s ^ 2)) * d)
    generalize exp _ = e; norm_num; field_simp; rw [sq_sqrt p.le,sq_sqrt h.le]; /-> e : ℝ  ⊢ e * (a + s ^ 2 - s ^ 2) = a * e -/ ring
  have T : Tendsto (fun s => √a*B (s/√(a+s^2))) atTop (𝓝 (√a*B 1)) := by
    refine ((dB 1).continuousAt.tendsto.comp ?_).const_mul _
    --> ⊢ Tendsto (fun s => s / √(a + s ^ 2)) atTop (𝓝 1)
    have := ((((tendsto_inv_atTop_zero (𝕜 := ℝ)).pow 2).const_mul a).add_const 1).sqrt.inv₀ (by simp)
    --> this : Tendsto (fun x => (√(a * x⁻¹ ^ 2 + 1))⁻¹) atTop (𝓝 (√(a * 0 ^ 2 + 1))⁻¹)
    simp only [ne_eq,OfNat.ofNat_ne_zero,not_false_eq_true,zero_pow,mul_zero,zero_add,sqrt_one,inv_one] at this
    --> this : Tendsto (fun x => (√(a * x⁻¹ ^ 2 + 1))⁻¹) atTop (𝓝 1)
    refine this.congr' ?_
    --> ⊢ (fun x => (√(a * x⁻¹ ^ 2 + 1))⁻¹) =ᶠ[atTop] fun s => s / √(a + s ^ 2)
    filter_upwards [eventually_gt_atTop 0] with s p
    --> s : ℝ;  p : 0 < s  ⊢ (√(a * s⁻¹ ^ 2 + 1))⁻¹ = s / √(a + s ^ 2)
    rw [show a*s⁻¹^2+1 = (a+s^2)/s^2 by field_simp,sqrt_div (by positivity),sqrt_sq p.le,inv_div]
  have K : HI (volume.restrict (Set.Ioi (0:ℝ))) _ _ := ⟨integrableOn_Ioi_deriv_of_nonneg' D (fun _ _ => by positivity) T,integral_Ioi_of_hasDerivAt_of_nonneg' D (fun _ _ => by positivity) T⟩
  --> K : HI (volume.restrict (Set.Ioi 0)) (fun x => √(a / (a + x ^ 2)) ^ 3 * rexp (-(a * x ^ 2 / (a + x ^ 2)) * d)) (√a * B 1 - √a * B (0 / √(a + 0 ^ 2)))
  have I : Integrable (fun p : ℝ × α => f p.2*exp (-p.1^2*r p.2^2)) ((volume.restrict (Set.Ioi 0)).prod μ) := by
    refine (integrable_prod_iff (Measurable.aestronglyMeasurable (by fun_prop))).2 ⟨.of_forall fun s => (H s).1,?_⟩
    --> ⊢ Integrable (fun x => ∫ (y : α), ‖f (x, y).2 * rexp (-(x, y).1 ^ 2 * r (x, y).2 ^ 2)‖ ∂μ) (volume.restrict (Set.Ioi 0))
    simp only [norm_of_nonneg (mul_nonneg (f0 _) (exp_nonneg _)),(H _).2]; /-> ⊢ Integrable (fun x => C * (√(a / (a + x ^ 2)) ^ 3 * rexp (-(a * x ^ 2 / (a + x ^ 2)) * d))) (volume.restrict (Set.Ioi 0)) -/ exact (K.mul C).1
  refine ((I.hi.mp Measure.measurePreserving_swap).it.mul (2/√π)).cg (fun x => ?_) ?_
  --> x : α
  --> ⊢ 2 / √π * ∫ (y : ℝ) in Set.Ioi 0, f (x, y).swap.2 * rexp (-(x, y).swap.1 ^ 2 * r (x, y).swap.2 ^ 2) = f x / r x
  · simp only [Prod.swap,integral_const_mul,show ∀ s : ℝ, -s^2*r x^2 = -r x^2*s^2 by intro; ring,integral_gaussian_Ioi]
    --> ⊢ 2 / √π * (f x * (√(π / r x ^ 2) / 2)) = f x / r x
    rw [sqrt_div pi_pos.le,sqrt_sq (r0 x)]; /-> ⊢ 2 / √π * (f x * (√π / r x / 2)) = f x / r x -/ field_simp
  --> ⊢ 2 / √π * ∫ (x : ℝ × α), f x.2 * rexp (-x.1 ^ 2 * r x.2 ^ 2) ∂(volume.restrict (Set.Ioi 0)).prod μ = C * cou a d
  · rw [I.hi.it.eq (K.mul C) fun s => (H s).2,cou,sqrt_div h.le]; simp [boys,B]; /-> ⊢ 2 / √π * (C * (√a * ∫ (u : ℝ) in 0..1, rexp (-(a * d * u ^ 2)))) = C * (2 * (√a / √π) * ∫ (u : ℝ) in 0..1, rexp (-(a * d * u ^ 2))) -/ ring
lemma sqq {a : ℝ} (h : 0 < a) (b : ℝ) : √(π/b) = √(π/a)*√(a/b) := by rw [← sqrt_mul (by positivity)]; congr 1; /-> ⊢ π / b = π / a * (a / b) -/ field_simp
lemma gnuc {a : ℝ} (h : 0 < a) (A R) : HI volume (fun x => ga a A x/‖x-R‖) (√(π/a)^3*cou a (‖A-R‖^2)) :=
  coulg h (gas a A).continuous.measurable (by fun_prop) (fun _ => exp_nonneg _) (fun _ => norm_nonneg _) fun s => (gint2 (b := s^2) (by positivity) A R).cg (fun _ => rfl) (by rw [sqq h]; /-> ⊢ rexp (-(a * s ^ 2 / (a + s ^ 2)) * ‖A - R‖ ^ 2) * (√(π / a) * √(a / (a + s ^ 2))) ^ 3 = √(π / a) ^ 3 * (√(a / (a + s ^ 2)) ^ 3 * rexp (-(a * s ^ 2 / (a + s ^ 2)) * ‖A - R‖ ^ 2)) -/ ring)
lemma geri {a b : ℝ} (h : 0 < a) (k : 0 < b) (A B) : HI (volume.prod volume) (fun x : Space × Space => ga a A x.1*ga b B x.2/‖x.1-x.2‖) (√(π/a)^3*√(π/b)^3*cou (a*b/(a+b)) (‖A-B‖^2)) := by
  refine coulg (by positivity) (by unfold ga; fun_prop) (by fun_prop) (fun _ => by unfold ga; positivity) (fun _ => norm_nonneg _) fun s => ?_
  --> s : ℝ
  --> ⊢ HI (volume.prod volume) (fun x => ga a A x.1 * ga b B x.2 * rexp (-s ^ 2 * ‖x.1 - x.2‖ ^ 2)) (√(π / a) ^ 3 * √(π / b) ^ 3 * (√(a * b / (a + b) / (a * b / (a + b) + s ^ 2)) ^ 3 * rexp (-(a * b / (a + b) * s ^ 2 / (a * b / (a + b) + s ^ 2)) * ‖A - B‖ ^ 2)))
  have u (x) : HI volume (fun y => ga a A x*ga b B y*exp (-s^2*‖x-y‖^2)) (√(π/(b+s^2))^3*(ga a A x*ga (b*s^2/(b+s^2)) B x)) :=
    ((gint2 (a := b) (b := s^2) (by positivity) B x).mul (ga a A x)).cg (fun y => by rw [norm_sub_rev x y,mul_assoc]; rfl) (by rw [norm_sub_rev B x]; unfold ga; /-> x : Space  ⊢ rexp (-a * ‖x - A‖ ^ 2) * (rexp (-(b * s ^ 2 / (b + s ^ 2)) * ‖x - B‖ ^ 2) * √(π / (b + s ^ 2)) ^ 3) = √(π / (b + s ^ 2)) ^ 3 * (rexp (-a * ‖x - A‖ ^ 2) * rexp (-(b * s ^ 2 / (b + s ^ 2)) * ‖x - B‖ ^ 2)) -/ ring)
  have v := (gint2 (a := a) (b := b*s^2/(b+s^2)) (by positivity) A B).mul (√(π/(b+s^2))^3)
  --> v : HI volume (fun x => √(π / (b + s ^ 2)) ^ 3 * (ga a A x * ga (b * s ^ 2 / (b + s ^ 2)) B x)) (√(π / (b + s ^ 2)) ^ 3 * (rexp (-(a * (b * s ^ 2 / (b + s ^ 2)) / (a + b * s ^ 2 / (b + s ^ 2))) * ‖A - B‖ ^ 2) * √(π / (a + b * s ^ 2 / (b + s ^ 2))) ^ 3))
  have I : Integrable (fun x : Space × Space => ga a A x.1*ga b B x.2*exp (-s^2*‖x.1-x.2‖^2)) (volume.prod volume) := by
    refine (integrable_prod_iff (Measurable.aestronglyMeasurable (by unfold ga; fun_prop))).2 ⟨.of_forall fun s => (u s).1,v.1.congr (.of_forall fun x => ?_)⟩
    --> x : Space
    --> ⊢ (fun x => √(π / (b + s ^ 2)) ^ 3 * (ga a A x * ga (b * s ^ 2 / (b + s ^ 2)) B x)) x = (fun x => ∫ (y : Space), ‖ga a A (x, y).1 * ga b B (x, y).2 * rexp (-s ^ 2 * ‖(x, y).1 - (x, y).2‖ ^ 2)‖) x
    exact ((u x).cg (fun y => (norm_of_nonneg (by unfold ga; positivity)).symm) rfl).2.symm
  refine ⟨I,(I.hi.it.eq v fun x => (u x).2).trans ?_⟩
  --> ⊢ √(π / (b + s ^ 2)) ^ 3 * (rexp (-(a * (b * s ^ 2 / (b + s ^ 2)) / (a + b * s ^ 2 / (b + s ^ 2))) * ‖A - B‖ ^ 2) * √(π / (a + b * s ^ 2 / (b + s ^ 2))) ^ 3) = √(π / a) ^ 3 * √(π / b) ^ 3 * …
  have e : a*(b*s^2/(b+s^2))/(a+b*s^2/(b+s^2)) = a*b/(a+b)*s^2/(a*b/(a+b)+s^2) := by field_simp; /-> ⊢ s ^ 2 * (a * b + s ^ 2 * (a + b)) = s ^ 2 * (a * (b + s ^ 2) + b * s ^ 2) -/ ring
  have f : (√(π/(b+s^2))*√(π/(a+b*s^2/(b+s^2))))^3 = (√(π/a)*√(π/b)*√(a*b/(a+b)/(a*b/(a+b)+s^2)))^3 := by
    simp (disch := positivity) only [← sqrt_mul]; congr 2; field_simp; /-> ⊢ b * a + s ^ 2 * (a + b) = (b + s ^ 2) * a + b * s ^ 2 -/ ring
  rw [e]; generalize exp _ = z; /-> z : ℝ  ⊢ √(π / (b + s ^ 2)) ^ 3 * (z * …) = √(π / a) ^ 3 * √(π / b) ^ 3 * (… * z) -/ linear_combination z*f
def pP (p : ℕ) : Space := WithLp.toLp 2 fun k : Fin 3 => prim p k
def pg (p : ℕ) : Space → ℝ := ga (pa p) (pP p)
def pM (p q : ℕ) : Space := mid (pa p) (pa q) (pP p) (pP q)
lemma psp (p q) : 0 < ps p q := add_pos (exp_pos _) (exp_pos _)
lemma pMa (p q k) : pM p q k = pc p q k := by simp [pM,mid,pP,pc,ps]; /-> ⊢ (pa p + pa q)⁻¹ * (pa p * prim p ↑k) + (pa p + pa q)⁻¹ * (pa q * prim q ↑k) = (pa p * prim p ↑k + pa q * prim q ↑k) / (pa p + pa q) -/ ring
lemma pgm (p q x) : pg p x*pg q x = exp (-(pa p*pa q/ps p q)*pd2 p q)*ga (ps p q) (pM p q) x := by
  rw [show pd2 p q = ‖pP p-pP q‖^2 by simp [pd2,nsq,pP,Finset.sum_range_succ]]; /-> ⊢ pg p x * pg q x = rexp (-(pa p * pa q / ps p q) * ‖pP p - pP q‖ ^ 2) * ga (ps p q) (pM p q) x -/ exact gmul (psp p q) _ _ _
lemma pov (p q) : HI volume (fun x => pg p x*pg q x) (ov p q) := by simp only [pgm]; /-> ⊢ HI volume (fun x => rexp (-(pa p * pa q / ps p q) * pd2 p q) * ga (ps p q) (pM p q) x) (ov p q) -/ exact (gint (psp p q) _).mul _
lemma peri (p q r s) : HI (volume.prod volume) (fun x : Space × Space => (pg p x.1*pg q x.1)*(pg r x.2*pg s x.2)/‖x.1-x.2‖) (eri p q r s) :=
  ((geri (psp p q) (psp r s) (pM p q) (pM r s)).mul (exp (-(pa p*pa q/ps p q)*pd2 p q)*exp (-(pa r*pa s/ps r s)*pd2 r s))).cg (fun x => by simp only [pgm]; ring) (by
    --> ⊢ rexp (-(pa p * pa q / ps p q) * pd2 p q) * rexp (-(pa r * pa s / ps r s) * pd2 r s) * (√(π / ps p q) ^ 3 * √(π / ps r s) ^ 3 * cou (ps p q * ps r s / (ps p q + ps r s)) (‖pM p q - pM r s‖ ^ 2)) = eri p q r s
    rw [show ‖pM p q-pM r s‖^2 = ∑ k ∈ .range 3, (pc p q k-pc r s k)^2 by simp [nsq,pMa,Finset.sum_range_succ]]; unfold eri ov; /-> ⊢ … * (… * cou … (∑ k ∈ Finset.range 3, (pc p q k - pc r s k) ^ 2)) = rexp (-(pa p * pa q / ps p q) * pd2 p q) * √(π / ps p q) ^ 3 * (rexp (-(pa r * pa s / ps r s) * pd2 r s) * √(π / ps r s) ^ 3) * cou (ps p q * ps r s / (ps p q + ps r s)) (∑ k ∈ Finset.range 3, (pc p q k - pc r s k) ^ 2) -/ ring)
def pK (k : Fin 3) (p q : ℕ) : ℝ := 4*pa p*pa q*((pc p q k-prim p k)*(pc p q k-prim q k)+1/(2*ps p q))*ov p q
lemma pkin (k p q) : HI volume (fun x => DD (e3 k) (pg p) x*DD (e3 k) (pg q) x) (pK k p q) := by
  have d (p x) : DD (e3 k) (pg p) x = -2*pa p*(x k-prim p k)*pg p x := dofl (gas _ _) (((((((hasDerivAt_id' (0:ℝ)).smul_const (e3 k)).const_add x).sub_const (pP p)).norm_sq).const_mul (-pa p)).exp.congr_deriv (by simp [e3,EuclideanSpace.inner_single_right,pg,ga,pP]; /-> x : Space  ⊢ rexp (-(pa p * ‖x - WithLp.toLp 2 fun k => prim p ↑k‖ ^ 2)) * (pa p * (2 * (x.ofLp k - prim p ↑k))) = 2 * pa p * (x.ofLp k - prim p ↑k) * rexp (-(pa p * ‖x - WithLp.toLp 2 fun k => prim p ↑k‖ ^ 2)) -/ ring))
  refine ((gmom (psp p q) (pM p q) k (prim p k) (prim q k)).mul (4*pa p*pa q*exp (-(pa p*pa q/ps p q)*pd2 p q))).cg (fun x => ?_) (by rw [pMa]; unfold pK ov; /-> ⊢ 4 * pa p * pa q * rexp (-(pa p * pa q / ps p q) * pd2 p q) * (((pc p q ↑k - prim p ↑k) * (pc p q ↑k - prim q ↑k) + 1 / (2 * ps p q)) * √(π / ps p q) ^ 3) = 4 * pa p * pa q * ((pc p q ↑k - prim p ↑k) * (pc p q ↑k - prim q ↑k) + 1 / (2 * ps p q)) * (rexp (-(pa p * pa q / ps p q) * pd2 p q) * √(π / ps p q) ^ 3) -/ ring)
  --> x : Space
  --> ⊢ 4 * pa p * pa q * rexp (-(pa p * pa q / ps p q) * pd2 p q) * ((x.ofLp k - prim p ↑k) * (x.ofLp k - prim q ↑k) * ga (ps p q) (pM p q) x) = …
  rw [d,d]; /-> ⊢ … = -2 * pa p * (x.ofLp k - prim p ↑k) * pg p x * (-2 * pa q * (x.ofLp k - prim q ↑k) * pg q x) -/ linear_combination (-4*pa p*pa q*(x k-prim p k)*(x k-prim q k))*pgm p q x
lemma pnuc (p q) : HI volume (fun x => Vn x*pg p x*pg q x) (hcore p q-1/2*∑ k, pK k p q) := by
  refine (((gnuc (psp p q) (pM p q) RA).add (gnuc (psp p q) (pM p q) RB)).mul (-6*exp (-(pa p*pa q/ps p q)*pd2 p q))).cg (fun x => by rw [mul_assoc (Vn x),pgm,Vn]; ring) ?_
  --> ⊢ -6 * rexp (-(pa p * pa q / ps p q) * pd2 p q) * (√(π / ps p q) ^ 3 * cou (ps p q) (‖pM p q - RA‖ ^ 2) + √(π / ps p q) ^ 3 * cou (ps p q) (‖pM p q - RB‖ ^ 2)) = hcore p q - 1 / 2 * ∑ k, pK k p q
  have : ∑ k, pK k p q = 2*ov p q*(pa p*pa q/ps p q*(3-2*(pa p*pa q/ps p q)*pd2 p q)) := by
    have := psp p q; simp [Fin.sum_univ_three,pK,pc,pd2,Finset.sum_range_succ]; unfold ps at *; field_simp; /-> this : 0 < pa p + pa q  ⊢ (long) -/ ring
  rw [this]; simp [nsq,pMa,RA,RB,hcore,ov]; ring
def BB (M : ℕ → ℕ → ℝ) (u v : ℕ → ℝ) : ℝ := ∑ p ∈ .range npr, ∑ q ∈ .range npr, u p*v q*M p q
def lin (f : ℕ → Space → ℝ) (u : ℕ → ℝ) (x : Space) : ℝ := ∑ p ∈ .range npr, u p*f p x
lemma linm (f g u v x) : lin f u x*lin g v x = BB (fun p q => f p x*g q x) u v := by
  rw [lin,lin,Finset.sum_mul_sum]; /-> ⊢ ∑ i ∈ Finset.range npr, ∑ j ∈ Finset.range npr, u i * f i x * (v j * g j x) = BB (fun p q => f p x * g q x) u v -/ exact Finset.sum_congr rfl fun _ _ => Finset.sum_congr rfl fun _ _ => by ring
lemma hBB {α : Type} [MeasurableSpace α] {μ : Measure α} {F : ℕ → ℕ → α → ℝ} {M : ℕ → ℕ → ℝ} (h : ∀ p q, HI μ (F p q) (M p q)) (u v) : HI μ (fun x => BB (fun p q => F p q x) u v) (BB M u v) := HI.sum _ fun p _ => HI.sum _ fun q _ => (h p q).mul _
lemma hlin {f g : ℕ → Space → ℝ} {M : ℕ → ℕ → ℝ} (h : ∀ p q, HI volume (fun x => f p x*g q x) (M p q)) (u v) : HI volume (fun x => lin f u x*lin g v x) (BB M u v) := by
  simp only [linm]; /-> ⊢ HI volume (fun x => BB (fun p q => f p x * g q x) u v) (BB M u v) -/ exact hBB h u v
lemma BBs (u v) : BB ov u v = BB ov v u := (hlin pov u v).eq (hlin pov v u) fun _ => mul_comm _ _
lemma orth (H : Facts) (i j : ℕ) (hi : i < 10) (hj : j < 10) (s : i/5 = j/5) : BB ov (oc i) (oc j) = if i = j then 1 else 0 := by
  have P := fact% H 10
  --> P : ∀ i < 10, 0 < unn i
  have O (i) : i < 10 → ∀ j < i, i/5 = j/5 → BB ov (un i) (un j) = 0 := by
    induction i using Nat.strong_induction_on with | _ i ih => ?_
    --> ih : ∀ m < i, m < 10 → ∀ j < m, m / 5 = j / 5 → BB ov (un m) (un j) = 0
    intro hi j hj s
    --> hj✝ : j✝ < 10;  s✝ : i✝ / 5 = j✝ / 5;  hi : i < 10;  hj : j < i;  s : i / 5 = j / 5
    let c (l) := if i/5 = l/5 then BB ov (orb i) (un l)/unn l else 0
    have e (p) : un i p = orb i p-∑ l ∈ .range i, c l*un l p := by rw [un]; /-> ⊢ orb i p - ∑ j ∈ Finset.range i, (if i / 5 = j / 5 then (∑ q ∈ Finset.range npr, ∑ r ∈ Finset.range npr, orb i q * un j r * ov q r) / ∑ q ∈ Finset.range npr, ∑ r ∈ Finset.range npr, un j q * un j r * ov q r else 0) * un j p = … -/ rfl
    have := (hlin pov (un i) (un j)).eq ((hlin pov (orb i) (un j)).sub (HI.sum (.range i) fun l _ => (hlin pov (un l) (un j)).mul (c l))) fun x => by
      --> x : Space
      --> ⊢ lin pg (un i) x * lin pg (un j) x = lin pg (orb i) x * lin pg (un j) x - ∑ i ∈ Finset.range i, c i * (lin pg (un i) x * lin pg (un j) x)
      generalize lin pg (un j) x = z
      --> z : ℝ
      --> ⊢ lin pg (un i) x * z = lin pg (orb i) x * z - ∑ i ∈ Finset.range i, c i * (lin pg (un i) x * z)
      simp only [lin,e,sub_mul,Finset.sum_sub_distrib,Finset.sum_mul,Finset.mul_sum,mul_assoc]; /-> ⊢ ∑ x_1 ∈ Finset.range npr, orb i x_1 * (pg x_1 x * z) - ∑ x_1 ∈ Finset.range npr, ∑ x_2 ∈ Finset.range i, c x_2 * (un x_2 x_1 * (pg x_1 x * z)) = ∑ x_1 ∈ Finset.range npr, orb i x_1 * (pg x_1 x * z) - ∑ x_1 ∈ Finset.range i, ∑ i ∈ Finset.range npr, c x_1 * (un x_1 i * (pg i x * z)) -/ rw [Finset.sum_comm]
    --> this : BB ov (un i) (un j) = BB ov (orb i) (un j) - ∑ i ∈ Finset.range i, c i * BB ov (un i) (un j)
    rw [this,Finset.sum_eq_single_of_mem j (by simpa)]
    --> ⊢ BB ov (orb i) (un j) - c j * BB ov (un j) (un j) = 0
    · simp only [c,if_pos s]; /-> ⊢ BB ov (orb i) (un j) - BB ov (orb i) (un j) / unn j * BB ov (un j) (un j) = 0 -/ exact sub_eq_zero.2 (div_mul_cancel₀ _ (P j (by omega)).ne').symm
    --> ⊢ ∀ b ∈ Finset.range i, b ≠ j → c b * BB ov (un b) (un j) = 0
    intro l hl n; rw [Finset.mem_range] at hl
    --> l : ℕ;  hl : l < i;  n : l ≠ j  ⊢ c l * BB ov (un l) (un j) = 0
    by_cases t : i/5 = l/5
    --> t : i / 5 = l / 5
    · rcases n.lt_or_gt with n|n
      --> n : l < j
      · rw [BBs,ih j hj (by omega) l n (by omega),mul_zero]
      --> n : j < l
      · rw [ih l hl (by omega) j n (by omega),mul_zero]
    --> t : ¬i / 5 = l / 5
    · simp [c,t]
  have : BB ov (oc i) (oc j) = BB ov (un i) (un j)/(√(unn i)*√(unn j)) := by
    simp only [BB,oc,Finset.sum_div]; /-> ⊢ ∑ p ∈ Finset.range npr, ∑ q ∈ Finset.range npr, un i p / √(unn i) * (un j q / √(unn j)) * ov p q = ∑ x ∈ Finset.range npr, ∑ i_1 ∈ Finset.range npr, un i x * un j i_1 * ov x i_1 / (√(unn i) * √(unn j)) -/ exact Finset.sum_congr rfl fun _ _ => Finset.sum_congr rfl fun _ _ => by ring
  rw [this]
  --> ⊢ BB ov (un i) (un j) / (√(unn i) * √(unn j)) = if i = j then 1 else 0
  rcases lt_trichotomy i j with h|rfl|h
  --> h : i < j
  · rw [BBs,O j hj i h s.symm]; /-> ⊢ 0 / (√(unn i) * √(unn j)) = if i = j then 1 else 0 -/ simp [h.ne]
  --> hj : i < 10;  s : i / 5 = i / 5
  --> this : BB ov (oc i) (oc i) = BB ov (un i) (un i) / (√(unn i) * √(unn i))
  --> ⊢ BB ov (un i) (un i) / (√(unn i) * √(unn i)) = if i = i then 1 else 0
  · rw [mul_self_sqrt (P i hi).le,if_pos rfl]; /-> ⊢ BB ov (un i) (un i) / unn i = 1 -/ exact div_self (P i hi).ne'
  --> h : j < i
  · rw [O i hi j h s]; simp [h.ne']
lemma hprod {f : Fin 10 → Space → ℝ} {a : Fin 10 → ℝ} (h : ∀ k, HI volume (f k) (a k)) : HI volume (fun x : Conf => ∏ k, f k (x k)) (∏ k, a k) :=
  ⟨Integrable.fintype_prod fun k => (h k).1,by rw [integral_fintype_prod_volume_eq_prod]; /-> ⊢ ∏ i, ∫ (x : Space), f i x = ∏ k, a k -/ simp only [(h _).2]⟩
lemma hprod1 {f : Fin 10 → Space → ℝ} {a : Fin 10 → ℝ} (h : ∀ k, HI volume (f k) (a k)) {g c} (G : HI volume g c) (s : Finset (Fin 10)) : HI volume (fun x : Conf => (∏ k ∈ s, g (x k))*∏ k ∈ sᶜ, f k (x k)) ((∏ k ∈ s, c)*∏ k ∈ sᶜ, a k) := by
  have := hprod (f := fun k x => if k ∈ s then g x else f k x) (a := fun k => if k ∈ s then c else a k) fun k => by split_ifs; /-> k : Fin 10;  h✝ : k ∈ s  ⊢ HI volume (fun x => g x) c -/ exacts [G,h k]
  --> this : HI volume (fun x => ∏ k, if k ∈ s then g (x k) else f k (x k)) (∏ k, if k ∈ s then c else a k)
  simpa only [Finset.prod_ite,Finset.filter_univ_mem,Finset.filter_not,← Finset.compl_eq_univ_sdiff] using this
lemma hprod2 {f : Fin 10 → Space → ℝ} {a : Fin 10 → ℝ} (h : ∀ k, HI volume (f k) (a k)) {g : Space × Space → ℝ} {c} (G : HI (volume.prod volume) g c) {i j : Fin 10} (e : i ≠ j) : HI volume (fun x : Conf => g (x i,x j)*∏ k ∈ {i,j}ᶜ, f k (x k)) (c*∏ k ∈ {i,j}ᶜ, a k) := by
  have b := gint pi_pos 0
  --> b : HI volume (ga π 0) (√(π / π) ^ 3)
  simp only [div_self pi_pos.ne',sqrt_one,one_pow] at b
  --> b : HI volume (ga π 0) 1
  let ν : Measure Space := volume
  have as := measurePreserving_prodAssoc (PI ν) ν ν
  --> as : MeasurePreserving (⇑MeasurableEquiv.prodAssoc) (((PI ν).prod ν).prod ν) ((PI ν).prod (ν.prod ν))
  have sw := (MeasurePreserving.id (PI ν)).prod (Measure.measurePreserving_swap (μ := ν) (ν := ν))
  --> sw : MeasurePreserving (Prod.map id Prod.swap) ((PI ν).prod (ν.prod ν)) ((PI ν).prod (ν.prod ν))
  have mT (i : Fin 10) : MeasurePreserving (fun p : Conf × Space × Space => (update p.1 i p.2.1,p.1 i,p.2.2)) _ _ := as.comp (((swmp ν i).prod (.id ν)).comp as.symm)
  --> mT : ∀ (i : Fin 10), MeasurePreserving (fun p => (update p.1 i p.2.1, p.1 i, p.2.2)) ((PI ν).prod (ν.prod ν)) ((PI ν).prod (ν.prod ν))
  refine ((((hprod1 h b {i,j}).pr G).mp (mT i)).mp (sw.comp (mT j))).it.cg (fun x => ?_) (by simp [mul_comm])
  --> x : Fin 10 → Space  ⊢ (long)
  refine (((b.pr b).mul (g (x i,x j)*∏ k ∈ {i,j}ᶜ, f k (x k))).cg (fun y => ?_) (by simp)).2
  --> y : Space × Space  ⊢ (long)
  simp only [comp_apply,Prod.map,id,Prod.swap,Finset.prod_pair e,update_self,update_of_ne e,update_of_ne e.symm]
  --> ⊢ (g (x i, x j) * ∏ k ∈ {i, j}ᶜ, f k (x k)) * (ga π 0 y.1 * ga π 0 y.2) = (ga π 0 y.2 * ga π 0 y.1 * ∏ x_1 ∈ {i, j}ᶜ, f x_1 (update (update x j y.1) i y.2 x_1)) * g (x i, x j)
  rw [Finset.prod_congr rfl (g := fun k => f k (update (update x j y.1) i y.2 k)) fun k hk => by simp at hk; simp [hk]]; /-> ⊢ (g (x i, x j) * ∏ k ∈ {i, j}ᶜ, f k (update (update x j y.1) i y.2 k)) * (ga π 0 y.1 * ga π 0 y.2) = … -/ ring
def ob (i : Fin 10) : Space → ℝ := lin pg (oc i)
lemma obs (i) : Sm (ob i) := by unfold ob lin pg; /-> ⊢ Sm fun x => ∑ p ∈ Finset.range npr, oc (↑i) p * ga (pa p) (pP p) x -/ exact ContDiff.sum fun _ _ => contDiff_const.mul (gas _ _)
def ER (a b c d : ℕ) : ℝ := BB (fun p q => BB (eri p q) (oc c) (oc d)) (oc a) (oc b)
lemma hER (a b c d : Fin 10) : HI (volume.prod volume) (fun x : Space × Space => (ob a x.1*ob b x.1)*(ob c x.2*ob d x.2)/‖x.1-x.2‖) (ER a b c d) := by
  refine (hBB (fun p q => hBB (peri p q) _ _) _ _).cg (fun x => ?_) rfl
  --> x : Space × Space
  --> ⊢ BB (fun p q => BB (fun p_1 q_1 => pg p x.1 * pg q x.1 * (pg p_1 x.2 * pg q_1 x.2) / ‖x.1 - x.2‖) (oc ↑c) (oc ↑d)) (oc ↑a) (oc ↑b) = …
  have this (M u v) (c : ℝ) : BB (fun p q => M p q*c) u v = BB M u v*c := by simp only [BB,Finset.sum_mul,mul_assoc]
  have t (M u v) (c : ℝ) : BB (fun p q => c*M p q) u v = c*BB M u v := by simp only [mul_comm c,this]
  simp only [ob,linm,div_eq_mul_inv]; simp only [this _ _ _ ‖_‖⁻¹]; congr 1
  --> ⊢ BB (fun p q => BB (fun p_1 q_1 => …) (oc ↑c) (oc ↑d)) (oc ↑a) (oc ↑b) = BB (fun p q => pg p x.1 * pg q x.1) (oc ↑a) (oc ↑b) * BB (fun p q => pg p x.2 * pg q x.2) (oc ↑c) (oc ↑d)
  rw [← this]; congr 1; ext p q; /-> p q : ℕ  ⊢ … = pg p x.1 * pg q x.1 * … -/ exact t _ _ _ _
lemma EUeq : EU = (∑ i : Fin 10, BB hcore (oc i) (oc i))+1/2*∑ i : Fin 10, ∑ j : Fin 10, (ER i i j j-(if i.val/5 = j.val/5 then 1 else 0)*ER i j j i) := by
  unfold EU; rw [Finset.sum_range (n := 10),one_div_mul_eq_div]; refine congrArg₂ _ rfl (congrArg (·/2) ?_)
  --> ⊢ ∑ p ∈ Finset.range npr, ∑ q ∈ Finset.range npr, ∑ r ∈ Finset.range npr, ∑ s ∈ Finset.range npr, ((dm 0 p q + dm 1 p q) * (dm 0 r s + dm 1 r s) - dm 0 p s * dm 0 r q - dm 1 p s * dm 1 r q) * eri p q r s = …
  simp only [ER,BB,Finset.mul_sum,← Finset.sum_sub_distrib]
  --> ⊢ … = ∑ x, ∑ x_1, ∑ x_2 ∈ Finset.range npr, ∑ x_3 ∈ Finset.range npr, ∑ x_4 ∈ Finset.range npr, ∑ x_5 ∈ Finset.range npr, (oc (↑x) x_2 * oc (↑x) x_3 * (oc (↑x_1) x_4 * oc (↑x_1) x_5 * eri x_2 x_3 x_4 x_5) - (if ↑x / 5 = ↑x_1 / 5 then 1 else 0) * (oc (↑x) x_2 * oc (↑x_1) x_3 * (oc (↑x_1) x_4 * oc (↑x) x_5 * eri x_2 x_3 x_4 x_5)))
  simp only [Finset.sum_comm (s := (Finset.univ : Finset (Fin 10))) (t := Finset.range npr)]
  --> ⊢ … = ∑ x ∈ Finset.range npr, ∑ x_1 ∈ Finset.range npr, ∑ x_2 ∈ Finset.range npr, ∑ y ∈ Finset.range npr, ∑ x_3, ∑ x_4, (oc (↑x_3) x * oc (↑x_3) x_1 * (oc (↑x_4) x_2 * oc (↑x_4) y * eri x x_1 x_2 y) - (if ↑x_3 / 5 = ↑x_4 / 5 then 1 else 0) * (oc (↑x_3) x * oc (↑x_4) x_1 * (oc (↑x_4) x_2 * oc (↑x_3) y * eri x x_1 x_2 y)))
  refine Finset.sum_congr rfl fun p _ => Finset.sum_congr rfl fun q _ => Finset.sum_congr rfl fun r _ => Finset.sum_congr rfl fun s _ => ?_
  --> p : ℕ;  x✝³ : p ∈ Finset.range npr;  q : ℕ;  x✝² : q ∈ Finset.range npr;  r : ℕ
  --> x✝¹ : r ∈ Finset.range npr;  s : ℕ;  x✝ : s ∈ Finset.range npr
  --> ⊢ … = ∑ x, ∑ x_1, (oc (↑x) p * oc (↑x) q * (oc (↑x_1) r * oc (↑x_1) s * eri p q r s) - (if ↑x / 5 = ↑x_1 / 5 then 1 else 0) * (oc (↑x) p * oc (↑x_1) q * (oc (↑x_1) r * oc (↑x) s * eri p q r s)))
  simp only [dm,Fin.sum_univ_succ,Finset.sum_range_succ,Fin.val_succ,Fin.val_zero,Fin.sum_univ_zero]; norm_num; ring
def GG : Finset (Equiv.Perm (Fin 10)) := (Set.toFinite {σ : Equiv.Perm (Fin 10) | ∀ i, (σ i).val/5 = i.val/5}).toFinset
lemma mGG {σ} : σ ∈ GG ↔ ∀ i, (σ i).val/5 = i.val/5 := Set.Finite.mem_toFinset _
attribute [irreducible] GG
def sg (σ : Equiv.Perm (Fin 10)) : ℝ := ((σ.sign : ℤ) : ℝ)
lemma sg2 (σ) : sg σ*sg σ = 1 := by unfold sg; rcases Int.units_eq_one_or σ.sign with h|h <;> simp [h]
lemma sgs (σ) {i j} (h : i ≠ j) : sg (σ*Equiv.swap i j) = -sg σ := by simp [sg,h]
lemma GGs {σ} (h : σ ∈ GG) (i j) : σ*Equiv.swap i j ∈ GG ↔ i.val/5 = j.val/5 := by
  rw [mGG] at *; simp only [Equiv.Perm.mul_apply,h]
  --> h : ∀ (i : Fin 10), ↑(σ i) / 5 = ↑i / 5
  --> ⊢ (∀ (i_1 : Fin 10), ↑((Equiv.swap i j) i_1) / 5 = ↑i_1 / 5) ↔ ↑i / 5 = ↑j / 5
  exact ⟨fun k => by simpa using k j,fun k l => by rw [Equiv.swap_apply_def]; /-> k : ↑i / 5 = ↑j / 5;  l : Fin 10  ⊢ ↑(if l = i then j else if l = j then i else l) / 5 = ↑l / 5 -/ grind⟩
def PS (x : Conf) : ℝ := ∑ σ ∈ GG, sg σ*∏ k, ob (σ k) (x k)
lemma PSs : Sm PS := ContDiff.sum fun _ _ => contDiff_const.mul (contDiff_prod fun k _ => smi (obs _) k)
lemma PSp : Pauli 5 PS := fun i j e s x => by
  --> ⊢ PS (x ∘ ⇑(Equiv.swap i j)) = -PS x
  have s : i.val/5 = j.val/5 := by omega
  simp only [PS,← Finset.sum_neg_distrib]
  --> ⊢ ∑ σ ∈ GG, sg σ * ∏ k, ob (σ k) ((x ∘ ⇑(Equiv.swap i j)) k) = ∑ x_1 ∈ GG, -(sg x_1 * ∏ k, ob (x_1 k) (x k))
  refine Finset.sum_nbij' (·*Equiv.swap i j) (·*Equiv.swap i j) (fun σ h => (GGs h i j).2 s) (fun σ h => (GGs h i j).2 s) (by simp) (by simp) fun σ _ => ?_
  --> σ : Equiv.Perm (Fin 10);  x✝ : σ ∈ GG
  --> ⊢ … = -(sg (σ * Equiv.swap i j) * ∏ k, ob ((σ * Equiv.swap i j) k) (x k))
  rw [sgs _ e,← Equiv.prod_comp (Equiv.swap i j)]; /-> ⊢ sg σ * ∏ i_1, ob (σ ((Equiv.swap i j) i_1)) ((x ∘ ⇑(Equiv.swap i j)) ((Equiv.swap i j) i_1)) = -(-sg σ * …) -/ simp
lemma hsl {A : Equiv.Perm (Fin 10) → Conf → ℝ} {w : Conf → ℝ} {M : Equiv.Perm (Fin 10) → Equiv.Perm (Fin 10) → ℝ} (h : ∀ σ ∈ GG, ∀ τ ∈ GG, HI volume (fun x => w x*(A σ x*A τ x)) (M σ τ)) :
    HI volume (fun x => w x*(∑ σ ∈ GG, sg σ*A σ x)^2) (∑ σ ∈ GG, ∑ τ ∈ GG, sg σ*sg τ*M σ τ) :=
  (HI.sum _ fun σ a => HI.sum _ fun τ b => (h σ a τ b).mul _).cg (fun x => by
    --> ⊢ ∑ i ∈ GG, ∑ i_1 ∈ GG, sg i * sg i_1 * (w x * (A i x * A i_1 x)) = w x * (∑ σ ∈ GG, sg σ * A σ x) ^ 2
    rw [pow_two,Finset.sum_mul_sum]; simp only [Finset.mul_sum]; exact Finset.sum_congr rfl fun _ _ => Finset.sum_congr rfl fun _ _ => by ring) rfl
lemma two_perm {σ τ : Equiv.Perm (Fin 10)} {i j} (h : ∀ k, k ≠ i → k ≠ j → σ k = τ k) : τ = σ ∨ τ = σ*Equiv.swap i j := by
  have a (l) (hl : l = i ∨ l = j) : τ l = σ i ∨ τ l = σ j := by
    obtain ⟨k,e⟩ := σ.surjective (τ l); have := h k; have := @τ.injective _ _ k l; /-> k : Fin 10;  e : σ k = τ l;  this✝ : k ≠ i → k ≠ j → σ k = τ k;  this : τ k = τ l → k = l -/ grind
  have := a i (.inl rfl); have := a j (.inr rfl); have : τ i = τ j → i = j := fun h => τ.injective h
  by_cases e : τ i = σ i
  --> e : τ i = σ i
  · left; refine Equiv.ext fun k => ?_; /-> k : Fin 10  ⊢ τ k = σ k -/ grind
  --> e : ¬τ i = σ i
  · right; refine Equiv.ext fun k => ?_; rw [Equiv.Perm.mul_apply,Equiv.swap_apply_def]; /-> k : Fin 10  ⊢ τ k = σ (if k = i then j else if k = j then i else k) -/ grind
set_option maxHeartbeats 2000000 in
lemma PSe (H : Facts) : HI volume (fun x => PS x^2) GG.card ∧ (∀ i, Integrable (kin PS i)) ∧ HI volume (en E0 PS) (GG.card*(EU-E0)) := by
  have O {σ τ} (a : σ ∈ GG) (b : τ ∈ GG) (k) : HI volume (fun x => ob (σ k) x*ob (τ k) x) (if σ k = τ k then 1 else 0) :=
    (hlin pov _ _).cg (fun _ => rfl) (by rw [orth H _ _ (σ k).2 (τ k).2 (by rw [mGG.1 a,mGG.1 b])]; /-> σ τ : Equiv.Perm (Fin 10);  a : σ ∈ GG;  b : τ ∈ GG;  k : Fin 10  ⊢ (if ↑(σ k) = ↑(τ k) then 1 else 0) = if σ k = τ k then 1 else 0 -/ simp only [Fin.val_inj])
  have one (i) (w : Space → ℝ) (f : Fin 10 → Space → ℝ) (M : Fin 10 → Fin 10 → ℝ) (h : ∀ a b, HI volume (fun x => w x*(f a x*f b x)) (M a b)) :
      HI volume (fun x : Conf => w (x i)*(∑ σ ∈ GG, sg σ*(f (σ i) (x i)*∏ k ∈ {i}ᶜ, ob (σ k) (x k)))^2) (∑ σ ∈ GG, M (σ i) (σ i)) := by
    refine (hsl fun σ a τ b => (hprod1 (O a b) (h (σ i) (τ i)) {i}).cg (fun x => by simp only [Finset.prod_singleton,Finset.prod_mul_distrib]; ring) rfl).cg (fun _ => rfl) (Finset.sum_congr rfl fun σ a => ?_)
    --> σ : Equiv.Perm (Fin 10);  a : σ ∈ GG
    --> ⊢ ∑ τ ∈ GG, sg σ * sg τ * ((∏ k ∈ {i}, M (σ i) (τ i)) * ∏ k ∈ {i}ᶜ, if σ k = τ k then 1 else 0) = M (σ i) (σ i)
    rw [Finset.sum_eq_single_of_mem σ a]; /-> ⊢ sg σ * sg σ * ((∏ k ∈ {i}, M (σ i) (σ i)) * ∏ k ∈ {i}ᶜ, if σ k = σ k then 1 else 0) = M (σ i) (σ i) -/ · simp [sg2]
    --> ⊢ ∀ b ∈ GG, b ≠ σ → sg σ * sg b * ((∏ k ∈ {i}, M (σ i) (b i)) * ∏ k ∈ {i}ᶜ, if σ k = b k then 1 else 0) = 0
    intro τ _ n; rw [Finset.prod_boole,if_neg]; /-> τ : Equiv.Perm (Fin 10);  a✝ : τ ∈ GG;  n : τ ≠ σ  ⊢ sg σ * sg τ * ((∏ k ∈ {i}, M (σ i) (τ i)) * 0) = 0 -/ · simp
    --> τ : Equiv.Perm (Fin 10);  a✝ : τ ∈ GG;  n : τ ≠ σ  ⊢ ¬∀ i_1 ∈ {i}ᶜ, σ i_1 = τ i_1
    intro h; /-> h : ∀ i_1 ∈ {i}ᶜ, σ i_1 = τ i_1  ⊢ False -/ exact n (by simpa [← Equiv.Perm.one_def] using two_perm (i := i) (j := i) fun k e _ => h k (by simpa))
  have ps (i) (x : Conf) : ∑ σ ∈ GG, sg σ*(ob (σ i) (x i)*∏ k ∈ {i}ᶜ, ob (σ k) (x k)) = PS x := by simp only [PS,Fintype.prod_eq_mul_prod_compl i]
  have N := one 0 (fun _ => 1) ob _ fun a b => (hlin pov _ _).mul 1
  --> N : HI volume (fun x => 1 * (∑ σ ∈ GG, sg σ * (ob (σ 0) (x 0) * ∏ k ∈ {0}ᶜ, ob (σ k) (x k))) ^ 2) (∑ σ ∈ GG, 1 * BB ov (oc ↑(σ 0)) (oc ↑(σ 0)))
  simp only [ps,orth H _ _ (Fin.isLt _) (Fin.isLt _) rfl,if_true,one_mul,Finset.sum_const,nsmul_one] at N
  --> N : HI volume (fun x => PS x ^ 2) ↑GG.card
  have V (i) := one i Vn ob _ fun a b => (hlin pnuc (oc a) (oc b)).cg (fun x => by rw [← mul_assoc]; congr 1; simp only [ob,lin,Finset.mul_sum,mul_left_comm]) rfl
  --> V : ∀ (i : Fin 10), HI volume (fun x => Vn (x i) * (∑ σ ∈ GG, sg σ * (ob (σ i) (x i) * ∏ k ∈ {i}ᶜ, ob (σ k) (x k))) ^ 2) (∑ σ ∈ GG, BB (fun p q => hcore p q - 1 / 2 * ∑ k, pK k p q) (oc ↑(σ i)) (oc ↑(σ i)))
  simp only [ps] at V
  --> V : ∀ (i : Fin 10), HI volume (fun x => Vn (x i) * PS x ^ 2) …
  have dob (k a) : DD (e3 k) (ob a) = lin (fun p => DD (e3 k) (pg p)) (oc a) := funext fun x => dofl (obs a) (HasDerivAt.fun_sum (u := .range npr) fun p _ => (dline (gas (pa p) (pP p)) (e3 k) x).const_mul (oc a p))
  have K (i k) : HI volume (fun x => DD (ee i k) PS x^2) (∑ σ ∈ GG, BB (pK k) (oc (σ i)) (oc (σ i))) := by
    refine (one i (fun _ => 1) (fun a => DD (e3 k) (ob a)) (fun a b => BB (pK k) (oc a) (oc b)) fun a b => by simpa only [dob,one_mul] using hlin (pkin k) _ _).cg (fun x => ?_) rfl
    --> x : Fin 10 → Space
    --> ⊢ 1 * (∑ σ ∈ GG, sg σ * (DD (e3 k) (ob (σ i)) (x i) * ∏ k ∈ {i}ᶜ, ob (σ k) (x k))) ^ 2 = DD (ee i k) PS x ^ 2
    rw [one_mul]; congr 1; symm; apply dofl PSs; simp only [← ps i]
    --> ⊢ HasDerivAt (fun t => ∑ σ ∈ GG, sg σ * (ob (σ i) ((x + t • ee i k) i) * ∏ k_1 ∈ {i}ᶜ, ob (σ k_1) ((x + t • ee i k) k_1))) … 0
    refine HasDerivAt.fun_sum fun σ _ => HasDerivAt.const_mul _ (((dline (obs _) _ _).mul_const _).congr_of_eventuallyEq (.of_forall fun t => congrArg₂ (·*·) (by simp [ee]) (Finset.prod_congr rfl fun l hl => by simp at hl; /-> σ : Equiv.Perm (Fin 10);  x✝ : σ ∈ GG;  t : ℝ;  l : Fin 10;  hl : ¬l = i  ⊢ ob (σ l) ((x + t • ee i k) l) = ob (σ l) (x l) -/ simp [ee,hl])))
  have W (i j) : HI volume (fun x : Conf => 1/‖x i-x j‖*PS x^2) (∑ σ ∈ GG, (ER (σ i) (σ i) (σ j) (σ j)-(if (σ i).val/5 = (σ j).val/5 then 1 else 0)*ER (σ i) (σ j) (σ j) (σ i))) := by
    by_cases e : i = j
    --> e : i = j
    · simp [e,HI]
    --> e : ¬i = j
    refine (hsl fun σ a τ b => (hprod2 (O a b) (hER (σ i) (τ i) (σ j) (τ j)) e).cg (fun x => by simp only [← Finset.prod_mul_prod_compl {i,j},Finset.prod_pair e,Finset.prod_mul_distrib]; ring) rfl).cg (fun _ => rfl) (Finset.sum_congr rfl fun σ a => ?_)
    --> σ : Equiv.Perm (Fin 10);  a : σ ∈ GG
    --> ⊢ ∑ τ ∈ GG, sg σ * sg τ * (ER ↑(σ i) ↑(τ i) ↑(σ j) ↑(τ j) * ∏ k ∈ {i, j}ᶜ, if σ k = τ k then 1 else 0) = ER ↑(σ i) ↑(σ i) ↑(σ j) ↑(σ j) - …
    trans ∑ τ ∈ GG, ((if τ = σ then ER (σ i) (σ i) (σ j) (σ j) else 0)-if τ = σ*Equiv.swap i j then ER (σ i) (σ j) (σ j) (σ i) else 0)
    --> ⊢ … = ∑ τ ∈ GG, ((if τ = σ then ER ↑(σ i) ↑(σ i) ↑(σ j) ↑(σ j) else 0) - if τ = σ * Equiv.swap i j then ER ↑(σ i) ↑(σ j) ↑(σ j) ↑(σ i) else 0)
    · refine Finset.sum_congr rfl fun τ _ => ?_
      --> τ : Equiv.Perm (Fin 10);  x✝ : τ ∈ GG
      --> ⊢ sg σ * sg τ * (ER ↑(σ i) ↑(τ i) ↑(σ j) ↑(τ j) * ∏ k ∈ {i, j}ᶜ, if σ k = τ k then 1 else 0) = (if τ = σ then ER ↑(σ i) ↑(σ i) ↑(σ j) ↑(σ j) else 0) - if τ = σ * Equiv.swap i j then ER ↑(σ i) ↑(σ j) ↑(σ j) ↑(σ i) else 0
      by_cases u : τ = σ
      --> u : τ = σ
      · simp [u,sg2,e]
      --> u : ¬τ = σ
      rw [Finset.prod_boole,if_neg u]
      --> ⊢ sg σ * sg τ * (ER ↑(σ i) ↑(τ i) ↑(σ j) ↑(τ j) * if ∀ i_1 ∈ {i, j}ᶜ, σ i_1 = τ i_1 then 1 else 0) = 0 - …
      by_cases v : τ = σ*Equiv.swap i j
      --> v : τ = σ * Equiv.swap i j
      · rw [if_pos fun k hk => by simp at hk; simp [v,Equiv.swap_apply_def,hk]]; /-> ⊢ sg σ * sg τ * (ER ↑(σ i) ↑(τ i) ↑(σ j) ↑(τ j) * 1) = … -/ simp [v,sgs _ e,sg2]
      --> v : ¬τ = σ * Equiv.swap i j
      · rw [if_neg fun h => (two_perm fun k a b => h k (by simp [a,b])).elim u v]; /-> ⊢ sg σ * sg τ * (ER ↑(σ i) ↑(τ i) ↑(σ j) ↑(τ j) * 0) = … -/ simp [v]
    --> ⊢ ∑ τ ∈ GG, ((if τ = σ then ER ↑(σ i) ↑(σ i) ↑(σ j) ↑(σ j) else 0) - if τ = σ * Equiv.swap i j then ER ↑(σ i) ↑(σ j) ↑(σ j) ↑(σ i) else 0) = …
    · simp [a,GGs a,mGG.1 a]
  refine ⟨N,fun i => (HI.usum (K i)).1,((HI.usum fun i => (((HI.usum (K i)).mul (1/2)).add (V i)).add ((HI.usum (W i)).mul (1/2))).sub (N.mul E0)).cg (fun x => ?_) ?_⟩
  --> x : Fin 10 → Space
  --> ⊢ ∑ i, (1 / 2 * ∑ i_1, DD (ee i i_1) PS x ^ 2 + Vn (x i) * PS x ^ 2 + 1 / 2 * ∑ i_1, 1 / ‖x i - x i_1‖ * PS x ^ 2) - E0 * PS x ^ 2 = en E0 PS x
  · simp only [en_eq,coul2,kin,Finset.sum_add_distrib,← Finset.mul_sum,← Finset.sum_mul]; /-> ⊢ 1 / 2 * ∑ i, ∑ i_1, DD (ee i i_1) PS x ^ 2 + (∑ i, Vn (x i)) * PS x ^ 2 + 1 / 2 * ((∑ i, ∑ i_1, 1 / ‖x i - x i_1‖) * PS x ^ 2) - E0 * PS x ^ 2 = 1 / 2 * ∑ i, ∑ i_1, DD (ee i i_1) PS x ^ 2 + (∑ i, Vn (x i) + 1 / 2 * ∑ i, ∑ j, 1 / ‖x i - x j‖ - E0) * PS x ^ 2 -/ ring
  --> ⊢ ∑ i, (1 / 2 * ∑ i_1, ∑ σ ∈ GG, BB (pK i_1) (oc ↑(σ i)) (oc ↑(σ i)) + ∑ σ ∈ GG, BB (fun p q => hcore p q - 1 / 2 * ∑ k, pK k p q) (oc ↑(σ i)) (oc ↑(σ i)) + 1 / 2 * ∑ i_1, ∑ σ ∈ GG, (ER ↑(σ i) ↑(σ i) ↑(σ i_1) ↑(σ i_1) - (if ↑(σ i) / 5 = ↑(σ i_1) / 5 then 1 else 0) * ER ↑(σ i) ↑(σ i_1) ↑(σ i_1) ↑(σ i))) - E0 * ↑GG.card = ↑GG.card * (EU - E0)
  rw [mul_sub,mul_comm E0,← nsmul_eq_mul _ EU,← Finset.sum_const]; refine congrArg (·-_) ?_
  --> ⊢ … = ∑ _x ∈ GG, EU
  simp only [Finset.sum_comm (s := (Finset.univ : Finset (Fin _))) (t := GG),Finset.mul_sum GG,← Finset.sum_add_distrib]
  --> ⊢ ∑ y ∈ GG, ∑ x, (1 / 2 * ∑ x_1, BB (pK x_1) (oc ↑(y x)) (oc ↑(y x)) + BB … (oc ↑(y x)) (oc ↑(y x)) + 1 / 2 * ∑ x_1, (ER ↑(y x) ↑(y x) ↑(y x_1) ↑(y x_1) - (if ↑(y x) / 5 = ↑(y x_1) / 5 then 1 else 0) * ER ↑(y x) ↑(y x_1) ↑(y x_1) ↑(y x))) = ∑ _x ∈ GG, EU
  refine Finset.sum_congr rfl fun σ _ => ?_
  --> σ : Equiv.Perm (Fin 10);  x✝ : σ ∈ GG
  --> ⊢ ∑ x, (1 / 2 * ∑ x_1, BB (pK x_1) (oc ↑(σ x)) (oc ↑(σ x)) + BB … (oc ↑(σ x)) (oc ↑(σ x)) + 1 / 2 * ∑ x_1, (ER ↑(σ x) ↑(σ x) ↑(σ x_1) ↑(σ x_1) - (if ↑(σ x) / 5 = ↑(σ x_1) / 5 then 1 else 0) * ER ↑(σ x) ↑(σ x_1) ↑(σ x_1) ↑(σ x))) = EU
  rw [EUeq,Finset.mul_sum,← Finset.sum_add_distrib]; refine Fintype.sum_equiv σ _ _ fun i => congrArg₂ (·+·) ?_ (congrArg _ (Fintype.sum_equiv σ _ _ fun j => rfl))
  --> i : Fin 10
  --> ⊢ 1 / 2 * ∑ x, BB (pK x) (oc ↑(σ i)) (oc ↑(σ i)) + BB … (oc ↑(σ i)) (oc ↑(σ i)) = BB hcore (oc ↑(σ i)) (oc ↑(σ i))
  simp only [Fin.sum_univ_three,BB,Finset.mul_sum,← Finset.sum_add_distrib]; /-> ⊢ ∑ x ∈ Finset.range npr, ∑ x_1 ∈ Finset.range npr, (1 / 2 * (oc (↑(σ i)) x * oc (↑(σ i)) x_1 * pK 0 x x_1 + oc (↑(σ i)) x * oc (↑(σ i)) x_1 * pK 1 x x_1 + oc (↑(σ i)) x * oc (↑(σ i)) x_1 * pK 2 x x_1) + oc (↑(σ i)) x * oc (↑(σ i)) x_1 * (hcore x x_1 - 1 / 2 * (pK 0 x x_1 + pK 1 x x_1 + pK 2 x x_1))) = ∑ p ∈ Finset.range npr, ∑ q ∈ Finset.range npr, oc (↑(σ i)) p * oc (↑(σ i)) q * hcore p q -/ exact Finset.sum_congr rfl fun _ _ => Finset.sum_congr rfl fun _ _ => by ring
lemma TF.bm {ψ : Conf → ℝ} (T : TF ψ) : BM ψ := ⟨T.c.measurable,T.c.bounded_above_of_compact_support T.k⟩
lemma trial (H : Facts) : (∃ ψ, Mol.IsState ψ) ∧ E0 ≤ EU := by
  obtain ⟨N,K,E⟩ := PSe H
  --> N : HI volume (fun x => PS x ^ 2) ↑GG.card;  K : ∀ (i : Fin 10), Integrable (kin PS i) volume
  --> E : HI volume (en E0 PS) (↑GG.card * (EU - E0))
  have G : (0:ℝ) < GG.card := Nat.cast_pos.2 (Finset.card_pos.2 ⟨1,mGG.2 fun _ => rfl⟩)
  obtain ⟨c,T,c0,cs⟩ : ∃ c : Conf → ℝ, TF c ∧ c 0 = 1 ∧ ∀ (x : Conf) i j, c (x ∘ Equiv.swap i j) = c x := by
    let B : ContDiffBump (0 : Space) := ⟨1,2,by norm_num,by norm_num⟩
    refine ⟨fun x => ∏ i, B (x i),⟨contDiff_prod fun i _ => smi B.contDiff i,HasCompactSupport.intro (isCompact_univ_pi fun _ => B.hasCompactSupport) fun x hx => ?_⟩,Finset.prod_eq_one fun i _ => B.one_of_mem_closedBall (by simp [B]),fun x i j => Equiv.prod_comp _ fun i => B (x i)⟩
    --> x : Fin 10 → Space;  hx : x ∉ Set.univ.pi fun x => tsupport ↑B  ⊢ ∏ i, ↑B (x i) = 0
    obtain ⟨i,h⟩ := not_forall.1 (mt Set.mem_univ_pi.2 hx)
    --> i : Fin 10;  h : x i ∉ tsupport ↑B
    exact Finset.prod_eq_zero (Finset.mem_univ i) (image_eq_zero_of_notMem_tsupport h)
  have S (t : ℝ) : Sm fun x => c (t • x) := T.s.comp (contDiff_const_smul t)
  have A (t : ℝ) (h : 0 < t) : TF fun x => c (t • x)*PS x := ⟨(S t).mul PSs,(T.k.comp_smul h.ne').mul_right⟩
  have P (t : ℝ) : Pauli 5 fun x => c (t • x)*PS x := fun i j a b x => by beta_reduce; rw [PSp i j a b,mul_neg,← cs (t • x) i j]; /-> t : ℝ;  i j : Fin 10;  a : i ≠ j;  b : ↑i < 5 ↔ ↑j < 5;  x : Fin 10 → Space  ⊢ -(c (t • x ∘ ⇑(Equiv.swap i j)) * PS x) = -(c ((t • x) ∘ ⇑(Equiv.swap i j)) * PS x) -/ rfl
  have cc := T.c; have cd := T.d
  --> cc : Continuous c;  cd : ∀ (v : Fin 10 → Space), Continuous (DD v c)
  constructor
  --> ⊢ ∃ ψ, Mol.IsState ψ
  · obtain ⟨x,hx⟩ : ∃ x, PS x ≠ 0 := by by_contra! h; /-> h : ∀ (x : Fin 10 → Space), PS x = 0  ⊢ False -/ exact G.ne (by rw [← N.2]; /-> ⊢ 0 = ∫ (x : Fin 10 → Space), (fun x => PS x ^ 2) x -/ simp [h])
    obtain ⟨t,t0,h⟩ := (ContinuousAt.eventually_ne (g := fun t : ℝ => c (t • x)) (x := 0) (y := 0) (by fun_prop) (by simp [c0])).exists_gt
    --> t : ℝ;  t0 : 0 < t;  h : c (t • x) ≠ 0
    obtain ⟨_,_,s⟩ := normz (A t t0) (P t) (Function.ne_iff.2 ⟨x,mul_ne_zero h hx⟩); /-> left✝ : 0 < w✝;  s : Mol.IsState fun x => w✝ * (c (t • x) * PS x) -/ exact ⟨_,s⟩
  --> ⊢ E0 ≤ EU
  have L {b F : Conf → ℝ} (B : BM b) (C : Continuous b) (I : Integrable F) : ∃ g : ℝ → ℝ, Continuous g ∧ ∀ t, HI volume (fun x => b (t • x)*F x) (g t) := by
    have i (t : ℝ) := (B.comp (measurable_const_smul t)).imul I
    --> i : ∀ (t : ℝ), Integrable (fun x => b (t • x) * F x) volume
    obtain ⟨M,m⟩ := B.2
    --> M : ℝ;  m : ∀ (x : Fin 10 → Space), |b x| ≤ M
    exact ⟨_,continuous_of_dominated (fun t => (i t).1) (fun t => .of_forall fun x => norm_mul_le_of_le (m _) le_rfl) (I.norm.const_mul M) (.of_forall fun x => by fun_prop),fun t => (i t).hi⟩
  obtain ⟨g1,c1,h1⟩ := L T.bm.sq (by fun_prop) E.1
  --> g1 : ℝ → ℝ;  c1 : Continuous g1
  --> h1 : ∀ (t : ℝ), HI volume (fun x => c (t • x) ^ 2 * en E0 PS x) (g1 t)
  obtain ⟨g2,c2,h2⟩ := L T.bm.sq (by fun_prop) (HI.usum fun i => (K i).hi).1
  --> g2 : ℝ → ℝ;  c2 : Continuous g2
  --> h2 : ∀ (t : ℝ), HI volume (fun x => c (t • x) ^ 2 * ∑ i, kin PS i x) (g2 t)
  obtain ⟨g3,c3,h3⟩ := L (BM.sum .univ fun i => BM.sum .univ fun k => (TF.bm ⟨smD T.s (ee i k),T.k.fderiv_apply ℝ _⟩).sq) (by fun_prop) N.1
  --> g3 : ℝ → ℝ;  c3 : Continuous g3
  --> h3 : ∀ (t : ℝ), HI volume (fun x => (∑ i, ∑ i_1, DD (ee i i_1) c (t • x) ^ 2) * PS x ^ 2) (g3 t)
  have : 0 ≤ g1 0 := ge_of_tendsto (x := 𝓝[>] (0:ℝ)) (f := fun t => g1 t+t/2*g2 t+(t+t^2)/2*g3 t) ((Continuous.tendsto' (by fun_prop) 0 _ (by simp)).mono_left nhdsWithin_le_nhds) (eventually_nhdsWithin_of_forall fun t (p : 0 < t) => by
    --> t : ℝ;  p : 0 < t  ⊢ 0 ≤ g1 t + t / 2 * g2 t + (t + t ^ 2) / 2 * g3 t
    refine (varp (A t p) (P t)).trans (((A t p).he _).1.hi.le (((h1 t).add ((h2 t).mul _)).add ((h3 t).mul _)) fun x => ?_)
    --> x : Fin 10 → Space
    --> ⊢ en E0 (fun x => c (t • x) * PS x) x ≤ c (t • x) ^ 2 * en E0 PS x + t / 2 * (c (t • x) ^ 2 * ∑ i, kin PS i x) + (t + t ^ 2) / 2 * ((∑ i, ∑ i_1, DD (ee i i_1) c (t • x) ^ 2) * PS x ^ 2)
    have this (v) : DD v (fun x => c (t • x)*PS x) x^2 ≤ (1+t)*c (t • x)^2*DD v PS x^2+(t+t^2)*PS x^2*DD v c (t • x)^2 := by
      have : DD v (fun y => c (t • y)) x = t*DD v c (t • x) := by simp [DD,fderiv_comp_smul]
      simp only [DD_mul (S t) PSs,this]; /-> ⊢ (t * DD v c (t • x) * PS x + c (t • x) * DD v PS x) ^ 2 ≤ … -/ linarith [mul_nonneg p.le (sq_nonneg (c (t • x)*DD v PS x-PS x*DD v c (t • x)))]
    have := Finset.sum_le_sum (s := .univ) fun i _ => Finset.sum_le_sum (s := .univ) fun k _ => this (ee i k)
    --> this : ∑ i, ∑ i_1, DD (ee i i_1) (fun x => c (t • x) * PS x) x ^ 2 ≤ ∑ i, ∑ i_1, ((1 + t) * c (t • x) ^ 2 * DD (ee i i_1) PS x ^ 2 + (t + t ^ 2) * PS x ^ 2 * DD (ee i i_1) c (t • x) ^ 2)
    simp only [Finset.sum_add_distrib,← Finset.mul_sum] at this
    --> this : … ≤ (1 + t) * c (t • x) ^ 2 * ∑ i, ∑ i_1, DD (ee i i_1) PS x ^ 2 + (t + t ^ 2) * PS x ^ 2 * ∑ i, ∑ i_1, DD (ee i i_1) c (t • x) ^ 2
    simp only [en_eq,kin]; /-> ⊢ 1 / 2 * ∑ i, ∑ k, DD (ee i k) (fun x => c (t • x) * PS x) x ^ 2 + (coulomb nuclei x - E0) * (c (t • x) * PS x) ^ 2 ≤ c (t • x) ^ 2 * (1 / 2 * ∑ i, ∑ k, DD (ee i k) PS x ^ 2 + (coulomb nuclei x - E0) * PS x ^ 2) + t / 2 * (c (t • x) ^ 2 * ∑ i, ∑ k, DD (ee i k) PS x ^ 2) + … -/ linarith)
  rw [(h1 0).eq E (by simp [c0])] at this
  --> this : 0 ≤ ↑GG.card * (EU - E0)
  exact sub_nonneg.1 (nonneg_of_mul_nonneg_right this G)
end
end F_H
section F_P
open MeasureTheory Filter Topology Function Numerics
noncomputable section
def tc (c : ℝ) (k : Fin 3) (x : Space) : ℝ := x k-c*e3 k 2
def sf (c b : ℝ) (x : Space) : ℝ := √(x 0^2+x 1^2+(x 2-c)^2+b^2)
def qf (c b : ℝ) (x : Space) : ℝ := (sf c b x)⁻¹
lemma tcs (c k) : Sm (tc c k) := (contDiff_euclidean.1 contDiff_id k).sub contDiff_const
lemma tcd (c l k x) : HasDerivAt (fun t : ℝ => tc c l (x+t • e3 k)) (e3 k l) 0 := ((hasDerivAt_mul_const _).const_add _).sub_const _
def HL (f L : Space → ℝ) : Prop := Sm f ∧ ∀ x, ∑ k, DD (e3 k) (DD (e3 k) f) x = L x
lemma HL.add {f g L M} (h : HL f L) (k : HL g M) : HL (fun x => f x+g x) fun x => L x+M x :=
  ⟨h.1.add k.1,fun x => by simp only [DD_add h.1 k.1,DD_add (smD h.1 _) (smD k.1 _),Finset.sum_add_distrib,h.2,k.2]⟩
lemma HL.c (c : ℝ) : HL (fun _ => c) fun _ => 0 := ⟨contDiff_const,by simp [DD_const]⟩
lemma HL.sum (n) {f L : ℕ → Space → ℝ} (h : ∀ i, i < n → HL (f i) (L i)) : HL (fun x => ∑ i ∈ .range n, f i x) fun x => ∑ i ∈ .range n, L i x := by
  induction n with
  --> h : ∀ i < 0, HL (f i) (L i)
  --> ⊢ HL (fun x => ∑ i ∈ Finset.range 0, f i x) fun x => ∑ i ∈ Finset.range 0, L i x
  | zero => exact .c 0
  --> ih : (∀ i < n, HL (f i) (L i)) → HL (fun x => ∑ i ∈ Finset.range n, f i x) fun x => ∑ i ∈ Finset.range n, L i x
  --> h : ∀ i < n + 1, HL (f i) (L i)
  --> ⊢ HL (fun x => ∑ i ∈ Finset.range (n + 1), f i x) fun x => ∑ i ∈ Finset.range (n + 1), L i x
  | succ n ih => simp only [Finset.sum_range_succ]; /-> ⊢ HL (fun x => ∑ i ∈ Finset.range n, f i x + f n x) fun x => ∑ i ∈ Finset.range n, L i x + L n x -/ exact (ih fun i _ => h i (by omega)).add (h n (by omega))
lemma Ni.rs (n) {f : ℕ → Space → ℝ} (h : ∀ i, i < n → Ni (f i)) : Ni (fun x => ∑ i ∈ .range n, f i x) := by
  simp only [Finset.sum_range]; /-> ⊢ Ni fun x => ∑ i, f (↑i) x -/ exact Ni.sum _ fun i => h _ i.2
lemma HL.cg {f g L M} (h : HL f L) (a : ∀ x, f x = g x) (b : ∀ x, L x = M x) : HL g M := by rwa [← funext a,← funext b]
lemma BS.cg {n f g} (h : BS n f) (a : ∀ x, f x = g x) : BS n g := by rwa [← funext a]
lemma Ni.cg {f g} (h : Ni f) (a : ∀ x, f x = g x) : Ni g := by rwa [← funext a]
section
variable (c : ℝ) {b : ℝ} (h : 0 < b)
include h
lemma sfp (x) : 0 < sf c b x := by unfold sf; /-> ⊢ 0 < √(x.ofLp 0 ^ 2 + x.ofLp 1 ^ 2 + (x.ofLp 2 - c) ^ 2 + b ^ 2) -/ positivity
lemma qfp (x) : 0 < qf c b x := inv_pos.2 (sfp c h x)
lemma sfs : Sm (sf c b) := by
  have this (k) : Sm fun x : Space => x k := contDiff_euclidean.1 contDiff_id k
  exact (((((this 0).pow 2).add ((this 1).pow 2)).add (((this 2).sub contDiff_const).pow 2)).add contDiff_const).sqrt fun x => by positivity
lemma qfs : Sm (qf c b) := (sfs c h).inv fun x => (sfp c h x).ne'
lemma qf1 (x : Space) : (x 0^2+x 1^2+(x 2-c)^2+b^2)*qf c b x^2 = 1 := by rw [qf,inv_pow,sf,Real.sq_sqrt (by positivity)]; /-> ⊢ … * (x.ofLp 0 ^ 2 + x.ofLp 1 ^ 2 + (x.ofLp 2 - c) ^ 2 + b ^ 2)⁻¹ = 1 -/ field_simp
lemma sfd (k x) : HasDerivAt (fun t : ℝ => sf c b (x+t • e3 k)) (tc c k x*qf c b x) 0 := by
  have d (l) : HasDerivAt (fun t : ℝ => x l+t*e3 k l) (e3 k l) 0 := (hasDerivAt_mul_const _).const_add _
  refine ((((((d 0).fun_pow 2).fun_add ((d 1).fun_pow 2)).fun_add (((d 2).sub_const c).fun_pow 2)).add_const (b^2)).sqrt (by positivity)).congr_deriv ?_
  --> ⊢ (↑2 * (x.ofLp 0 + 0 * (e3 k).ofLp 0) ^ (2 - 1) * (e3 k).ofLp 0 + ↑2 * (x.ofLp 1 + 0 * (e3 k).ofLp 1) ^ (2 - 1) * (e3 k).ofLp 1 + ↑2 * (x.ofLp 2 + 0 * (e3 k).ofLp 2 - c) ^ (2 - 1) * (e3 k).ofLp 2) / (2 * √((x.ofLp 0 + 0 * (e3 k).ofLp 0) ^ 2 + (x.ofLp 1 + 0 * (e3 k).ofLp 1) ^ 2 + (x.ofLp 2 + 0 * (e3 k).ofLp 2 - c) ^ 2 + b ^ 2)) = tc c k x * qf c b x
  fin_cases k <;> simp [e3a,tc,qf,sf] <;> ring
lemma qfd (n : ℕ) (k x) : HasDerivAt (fun t : ℝ => qf c b (x+t • e3 k)^n) (-n*tc c k x*qf c b x^(n+2)) 0 := by
  refine (((sfd c h k x).fun_inv (sfp c h _).ne').fun_pow n).congr_deriv ?_
  --> ⊢ ↑n * (sf c b (x + 0 • e3 k))⁻¹ ^ (n - 1) * (-(tc c k x * qf c b x) / sf c b (x + 0 • e3 k) ^ 2) = -↑n * tc c k x * qf c b x ^ (n + 2)
  cases n <;> simp [qf]; /-> ⊢ (↑n✝ + 1) * (sf c b x ^ n✝)⁻¹ * (-(tc c k x * (sf c b x)⁻¹) / sf c b x ^ 2) = (-1 + -↑n✝) * tc c k x * (sf c b x ^ (n✝ + 1 + 2))⁻¹ -/ ring
lemma tmd (α β : ℝ) (n : ℕ) (l k x) : HasDerivAt (fun t : ℝ => (α+β*tc c l (x+t • e3 k))*qf c b (x+t • e3 k)^n) (β*e3 k l*qf c b x^n-n*(tc c k x*((α+β*tc c l x)*qf c b x^(n+2)))) 0 :=
  ((((tcd c l k x).const_mul β).const_add α).fun_mul (qfd c h n k x)).congr_deriv (by simp; /-> ⊢ β * (e3 k).ofLp l * qf c b x ^ n + -((α + β * tc c l x) * (↑n * tc c k x * qf c b x ^ (n + 2))) = β * (e3 k).ofLp l * qf c b x ^ n - ↑n * (tc c k x * ((α + β * tc c l x) * qf c b x ^ (n + 2))) -/ ring)
lemma tml (α β : ℝ) (n : ℕ) : HL (fun x => (α+β*tc c 2 x)*qf c b x^n) fun x => (n*(n-1)*(α+β*(x 2-c))-2*n*β*(x 2-c))*qf c b x^(n+2)-n*(n+2)*b^2*(α+β*(x 2-c))*qf c b x^(n+4) := by
  have S : Sm fun x => (α+β*tc c 2 x)*qf c b x^n := (contDiff_const.add (contDiff_const.mul (tcs _ _))).mul ((qfs c h).pow n)
  refine ⟨S,fun x => ?_⟩
  --> x : Space  ⊢ ∑ k, DD (e3 k) (DD (e3 k) fun x => (α + β * tc c 2 x) * qf c b x ^ n) x = (fun x => …) x
  have d (k) := dofl (smD S (e3 k)) ((((qfd c h n k x).const_mul (β*e3 k 2)).fun_sub (((tcd c k k x).fun_mul (tmd c h α β (n+2) 2 k x)).const_mul (n:ℝ))).congr_of_eventuallyEq (.of_forall fun t => dofl S (tmd c h α β n 2 k (x+t • e3 k))))
  --> d : ∀ (k : Fin 3), DD (e3 k) (DD (e3 k) fun x => (α + β * tc c 2 x) * qf c b x ^ n) x = β * (e3 k).ofLp 2 * (-↑n * tc c k x * qf c b x ^ (n + 2)) - ↑n * ((e3 k).ofLp k * ((α + β * tc c 2 (x + 0 • e3 k)) * qf c b (x + 0 • e3 k) ^ (n + 2)) + tc c k (x + 0 • e3 k) * (β * (e3 k).ofLp 2 * qf c b x ^ (n + 2) - ↑(n + 2) * (tc c k x * ((α + β * tc c 2 x) * qf c b x ^ (n + 2 + 2)))))
  simp only [d]; simp [Fin.sum_univ_three,e3a,tc]
  linear_combination (n*(n+2)*(α+β*(x 2-c))*qf c b x^(n+2))*qf1 c h x
lemma sfl (α : ℝ) : HL (fun x => α*sf c b x) fun x => α*(2*qf c b x+b^2*qf c b x^3) := by
  have S : Sm fun x => α*sf c b x := contDiff_const.mul (sfs c h)
  refine ⟨S,fun x => ?_⟩
  --> x : Space
  --> ⊢ ∑ k, DD (e3 k) (DD (e3 k) fun x => α * sf c b x) x = (fun x => α * (2 * qf c b x + b ^ 2 * qf c b x ^ 3)) x
  have d (k) := dofl (smD S (e3 k)) ((tmd c h 0 α 1 k k x).congr_of_eventuallyEq (.of_forall fun t => (dofl S ((sfd c h k (x+t • e3 k)).const_mul α)).trans (by ring)))
  --> d : ∀ (k : Fin 3), DD (e3 k) (DD (e3 k) fun x => α * sf c b x) x = α * (e3 k).ofLp k * qf c b x ^ 1 - ↑1 * (tc c k x * ((0 + α * tc c k x) * qf c b x ^ (1 + 2)))
  simp only [d]; simp [Fin.sum_univ_three,e3a,tc]
  --> ⊢ 3 * (α * qf c b x) - (x.ofLp 0 * (α * x.ofLp 0 * qf c b x ^ 3) + x.ofLp 1 * (α * x.ofLp 1 * qf c b x ^ 3) + (x.ofLp 2 - c) * (α * (x.ofLp 2 - c) * qf c b x ^ 3)) = …
  linear_combination (-α*qf c b x)*qf1 c h x
lemma tq1 (x) : ∑ k, (tc c k x*qf c b x)^2 ≤ 1 := by
  simp [Fin.sum_univ_three,e3a,tc]; /-> ⊢ (x.ofLp 0 * qf c b x) ^ 2 + (x.ofLp 1 * qf c b x) ^ 2 + ((x.ofLp 2 - c) * qf c b x) ^ 2 ≤ 1 -/ linarith [qf1 c h x,sq_nonneg (b*qf c b x)]
lemma tq2 (k x) : |tc c k x*qf c b x| ≤ 1 := (sq_le_one_iff_abs_le_one _).1 ((Finset.single_le_sum (fun k _ => sq_nonneg (tc c k x*qf c b x)) (Finset.mem_univ k)).trans (tq1 c h x))
lemma qfb (x) : qf c b x ≤ b⁻¹ := inv_anti₀ h (Real.le_sqrt_of_sq_le (le_add_of_nonneg_left (by positivity)))
lemma qfn0 (n) : BS n (qf c b) ∧ ∀ k, BS n fun x => tc c k x*qf c b x := by
  have z : BS 0 (qf c b) := ⟨qfs c h,(qfs c h).continuous.measurable,_,fun x => (abs_of_pos (qfp c h x)).trans_le (qfb c h x)⟩
  have s (k) := (tcs c k).mul (qfs c h)
  --> s : ∀ (k : Fin 3), ContDiff ℝ ↑⊤ fun x => tc c k x * qf c b x
  have y (k) : BS 0 fun x => tc c k x*qf c b x := ⟨s k,(s k).continuous.measurable,_,tq2 c h k⟩
  induction n with
  --> ⊢ BS 0 (qf c b) ∧ ∀ (k : Fin 3), BS 0 fun x => tc c k x * qf c b x
  | zero => exact ⟨z,y⟩
  | succ n ih =>
    --> ih : BS n (qf c b) ∧ ∀ (k : Fin 3), BS n fun x => tc c k x * qf c b x
    --> ⊢ BS (n + 1) (qf c b) ∧ ∀ (k : Fin 3), BS (n + 1) fun x => tc c k x * qf c b x
    refine ⟨⟨z,fun k => ((((Ni.const (-1) n).mul (ih.2 k)).mul ih.1).mul ih.1).cg fun x => ?_⟩,fun l => ⟨y l,fun k => (((Ni.const (e3 k l) n).add (((Ni.const (-1) n).mul (ih.2 k)).mul (ih.2 l))).mul ih.1).cg fun x => ?_⟩⟩
    --> k : Fin 3;  x : Space  ⊢ -1 * (tc c k x * qf c b x) * qf c b x * qf c b x = DD (e3 k) (qf c b) x
    · have := qfd c h 1 k x; simp only [pow_one] at this; rw [dofl z.1 this]; push_cast; /-> this : HasDerivAt (fun t => qf c b (x + t • e3 k)) (-↑1 * tc c k x * qf c b x ^ (1 + 2)) 0  ⊢ -1 * (tc c k x * qf c b x) * qf c b x * qf c b x = -1 * tc c k x * qf c b x ^ 3 -/ ring
    --> l k : Fin 3;  x : Space
    --> ⊢ ((e3 k).ofLp l + -1 * (tc c k x * qf c b x) * (tc c l x * qf c b x)) * qf c b x = DD (e3 k) (fun x => tc c l x * qf c b x) x
    · have := tmd c h 0 1 1 l k x; simp only [pow_one,zero_add,one_mul] at this; rw [dofl (s l) this]; push_cast; /-> this : HasDerivAt (fun t => tc c l (x + t • e3 k) * qf c b (x + t • e3 k)) ((e3 k).ofLp l * qf c b x - ↑1 * (tc c k x * (tc c l x * qf c b x ^ (1 + 2)))) 0  ⊢ … = (e3 k).ofLp l * qf c b x - 1 * (tc c k x * (tc c l x * qf c b x ^ 3)) -/ ring
lemma qfn : Ni (qf c b) := fun n => (qfn0 c h n).1
lemma tm1 (α β : ℝ) (l) : Ni fun x => (α+β*tc c l x)*qf c b x^1 := (((Ni.const α).mul (qfn c h)).add ((Ni.const β).mul fun n => (qfn0 c h n).2 l)).cg fun _ => by ring
lemma tm3 (α β : ℝ) (l) : Ni fun x => (α+β*tc c l x)*qf c b x^3 := (((tm1 c h α β l).mul (qfn c h)).mul (qfn c h)).cg fun _ => by ring
end
def rho (x : Space) : ℝ := √(x 0^2+x 1^2)
lemma rho2 (x) : rho x^2 = x 0^2+x 1^2 := Real.sq_sqrt (by positivity)
abbrev qk (k : ℕ) := qf (cen k 0) (cen k 1)
lemma qqe (k x) : qq k (rho x) (x 2) = qk k x := by simp [qq,rho2,qf,sf]
lemma sAe (a x) : sA a (rho x) (x 2) = sf 0 a x := by simp [sA,rho2,sf]
def XX (x : Space) : Space := WithLp.toLp 2 fun l => ∑ k ∈ .range nc, (bet k*e3 l 2+cen k 2*tc (cen k 0) l x)*qk k x^1
lemma XXe (x) : XX x 0 = x 0*fP (rho x) (x 2) ∧ XX x 1 = x 1*fP (rho x) (x 2) ∧ XX x 2 = fZ (rho x) (x 2) := by
  simp only [XX,fP,fZ,Finset.mul_sum,qqe]; refine ⟨?_,?_,?_⟩ <;> refine Finset.sum_congr rfl fun k _ => ?_ <;> simp only [tc,e3a,Fin.reduceEq,if_true,if_false] <;> ring
def gg (a : ℝ) (x : Space) : ℝ := gF (sA a (rho x) (x 2)) (rho x) (x 2)
def DQ (x : Space) (v : Fin 3 → ℝ) : ℝ := ∑ k, v k*∑ l, dX XX k l x*v l
lemma abm {a b c d : ℝ} (h : |a| ≤ c) (k : |b| ≤ d) : |a*b| ≤ c*d := norm_mul_le_of_le (α := ℝ) h k
lemma aba {a b c d : ℝ} (h : |a| ≤ c) (k : |b| ≤ d) : |a+b| ≤ c+d := norm_add_le_of_le (E := ℝ) h k
lemma abs' {a b c d : ℝ} (h : |a| ≤ c) (k : |b| ≤ d) : |a-b| ≤ c+d := norm_sub_le_of_le (E := ℝ) h k
lemma abp {a c : ℝ} (h : |a| ≤ c) (n : ℕ) : |a^n| ≤ c^n := by rw [abs_pow]; gcongr
lemma abc {a b c d : ℝ} (h : |a| ≤ c) (e : a = b) (f : c = d) : |b| ≤ d := by rwa [← e,← f]
lemma abr (a : ℝ) : |a| ≤ |a| := le_rfl
lemma absum {n} {f g : ℕ → ℝ} (h : ∀ k, k < n → |f k| ≤ g k) : |∑ k ∈ .range n, f k| ≤ ∑ k ∈ .range n, g k := (Finset.abs_sum_le_sum_abs _ _).trans (Finset.sum_le_sum fun k m => h k (Finset.mem_range.1 m))
section
variable (H : Facts)
include H
lemma cb0 {k} (h : k < nc) : 0 < cen k 1 := lt_of_lt_of_le (by norm_num) ((fact% H 0).2.2 k h).1
lemma q10 (x k) (h : k < nc) : |qk k x| ≤ 10 := (abs_of_pos (qfp _ (cb0 H h) x)).trans_le ((qfb _ (cb0 H h) x).trans (inv_le_of_inv_le₀ (by norm_num) (le_trans (by norm_num) ((fact% H 0).2.2 k h).1)))
lemma XV : VF XX := by
  obtain ⟨n,d,_⟩ := fact% H 0
  --> n : 1 < nc;  d : 0 < xdet;  right✝ : ∀ k < nc, 0.1 ≤ cen k 1 ∧ |cen k 0| ≤ 10
  have this (z) : fZ 0 z = xraw z+xk0*qq 0 0 z+xk1*qq 1 0 z := by
    simp [fZ,xraw,bet,add_mul,Finset.sum_add_distrib,n,show 0 < nc by omega]; /-> ⊢ ∑ x ∈ Finset.range nc, cen x 2 * (z - cen x 0) * qq x 0 z + (∑ x ∈ Finset.range nc, cen x 3 * qq x 0 z + xk0 * qq 0 0 z + xk1 * qq 1 0 z) = ∑ x ∈ Finset.range nc, cen x 2 * (z - cen x 0) * qq x 0 z + ∑ x ∈ Finset.range nc, cen x 3 * qq x 0 z + xk0 * qq 0 0 z + xk1 * qq 1 0 z -/ ring
  have a : fZ 0 1.274 = 0 := by rw [this,xk0,xk1]; field_simp; rw [xdet]; /-> ⊢ xraw 1.274 * (qq 0 0 1.274 * qq 1 0 (-1.274) - qq 1 0 1.274 * qq 0 0 (-1.274)) + (xraw (-1.274) * qq 1 0 1.274 - xraw 1.274 * qq 1 0 (-1.274)) * qq 0 0 1.274 + qq 1 0 1.274 * (xraw 1.274 * qq 0 0 (-1.274) - xraw (-1.274) * qq 0 0 1.274) = (qq 0 0 1.274 * qq 1 0 (-1.274) - qq 1 0 1.274 * qq 0 0 (-1.274)) * 0 -/ ring
  have b : fZ 0 (-1.274) = 0 := by rw [this,xk0,xk1]; field_simp; rw [xdet]; /-> ⊢ xraw (-1.274) * (qq 0 0 1.274 * qq 1 0 (-1.274) - qq 1 0 1.274 * qq 0 0 (-1.274)) + (xraw (-1.274) * qq 1 0 1.274 - xraw 1.274 * qq 1 0 (-1.274)) * qq 0 0 (-1.274) + qq 1 0 (-1.274) * (xraw 1.274 * qq 0 0 (-1.274) - xraw (-1.274) * qq 0 0 1.274) = (qq 0 0 1.274 * qq 1 0 (-1.274) - qq 1 0 1.274 * qq 0 0 (-1.274)) * 0 -/ ring
  refine ⟨fun l => Ni.rs _ fun k h => tm1 _ (cb0 H h) _ _ _,?_,?_⟩ <;> ext l <;> fin_cases l <;> simp [XXe,RA,RB,rho,a,b]
lemma dXe (j l x) : dX XX j l x = ∑ k ∈ .range nc, (cen k 2*e3 j l*qk k x^1-(1:ℕ)*(tc (cen k 0) j x*((bet k*e3 l 2+cen k 2*tc (cen k 0) l x)*qk k x^(1+2)))) :=
  dofl ((XV H).n l).s (HasDerivAt.fun_sum fun k h => tmd _ (cb0 H (Finset.mem_range.1 h)) _ _ 1 l j x)
lemma DQe (x v) : DQ x v = (v 0^2+v 1^2+v 2^2)*fP (rho x) (x 2)-(x 0*v 0+x 1*v 1)^2*f1 (rho x) (x 2)-2*(x 0*v 0+x 1*v 1)*v 2*f2 (rho x) (x 2)-v 2^2*f3 (rho x) (x 2) := by
  simp only [DQ,Fin.sum_univ_three]; simp only [dXe H,fP,f1,f2,f3,qqe,Finset.mul_sum,Finset.sum_mul,← Finset.sum_add_distrib,← Finset.sum_sub_distrib]
  exact Finset.sum_congr rfl fun k _ => by simp [tc,e3a]; /-> k : ℕ;  x✝ : k ∈ Finset.range nc  ⊢ (long) -/ ring
lemma tqv (x v : Space) {k} (h : k < nc) : |∑ l, (tc (cen k 0) l x*qk k x)*v l| ≤ ‖v‖ :=
  abs_le_of_sq_le_sq ((Finset.sum_mul_sq_le_sq_mul_sq _ _ _).trans ((mul_le_of_le_one_left (by positivity) (tq1 _ (cb0 H h) x)).trans_eq (by rw [nsq,Fin.sum_univ_three]))) (norm_nonneg _)
lemma DQb {x Q} (q : ∀ k, k < nc → |qk k x| ≤ Q) (v : Space) : |DQ x v| ≤ Lx Q*‖v‖^2 := by
  simp only [DQ,Fin.sum_univ_three]; simp only [dXe H,Finset.mul_sum,← Finset.sum_add_distrib,Lx,Finset.sum_mul]
  refine absum fun k h => ?_
  --> k : ℕ;  h : k < nc  ⊢ (long)
  have t := tqv H x v h
  --> t : |∑ l, tc (cen k 0) l x * qk k x * v.ofLp l| ≤ ‖v‖  ⊢ (long)
  exact abc (abs' (abm (abm (abr (cen k 2)) (q k h)) (abs' (abs_sq ‖v‖).le (abm t t))) (abm (abm (abr (bet k)) (abp (q k h) 2)) (abm t (co_le v 2)))) (by simp [Fin.sum_univ_three,e3a,nsq]; ring) (by ring)
lemma Xb (x v : Space) : |inner ℝ v (XX x)| ≤ 10000*‖v‖ := by
  obtain ⟨_,_,_,_,_,_,b,_⟩ := fact% H 1
  --> left✝⁵ : LG ≤ 10000;  left✝⁴ : Lx 1e-8 ≤ 1e-2;  left✝³ : 0.1 ≤ lam;  left✝² : lam + 2 * gz ≤ 10
  --> left✝¹ : 0 ≤ umax;  left✝ : mu + 9 * umax + 4e-3 + ∑ r ∈ Finset.range (rk 0), 5 * fin0 r ^ 2 ≤ 0
  --> b : ∑ k ∈ Finset.range nc, (|cen k 2| + |bet k| * 10) ≤ 10000
  --> right✝ : ∑ k ∈ Finset.range nc, (|cen k 4| * 1e-8 + |cen k 5| * 1e-8 ^ 3 + |cen k 6| * 1e-8 ^ 2) ≤ gz ∧ ∑ k ∈ Finset.range nc, (|l5 k| * 1e-8 ^ 5 + |l7 k| * 1e-8 ^ 7 + |l8 k| * 1e-8 ^ 6) ≤ 1e-3
  refine le_trans ?_ (mul_le_mul_of_nonneg_right b (norm_nonneg _))
  --> ⊢ |inner ℝ v (XX x)| ≤ (∑ k ∈ Finset.range nc, (|cen k 2| + |bet k| * 10)) * ‖v‖
  simp only [inn3,XX,Finset.mul_sum,← Finset.sum_add_distrib,Finset.sum_mul]
  --> ⊢ |∑ x_1 ∈ Finset.range nc, (v.ofLp 0 * ((bet x_1 * (e3 0).ofLp 2 + cen x_1 2 * tc (cen x_1 0) 0 x) * qk x_1 x ^ 1) + v.ofLp 1 * ((bet x_1 * (e3 1).ofLp 2 + cen x_1 2 * tc (cen x_1 0) 1 x) * qk x_1 x ^ 1) + v.ofLp 2 * ((bet x_1 * (e3 2).ofLp 2 + cen x_1 2 * tc (cen x_1 0) 2 x) * qk x_1 x ^ 1))| ≤ ∑ i ∈ Finset.range nc, (|cen i 2| + |bet i| * 10) * ‖v‖
  exact absum fun k h => abc (aba (abm (abr (cen k 2)) (tqv H x v h)) (abm (abm (abr (bet k)) (q10 H x k h)) (co_le v 2))) (by simp [Fin.sum_univ_three,e3a]; ring) (by ring)
lemma Xseg (x y : Space) : ∃ z, ‖z-x‖ ≤ ‖x-y‖ ∧ inner ℝ (x-y) (XX x-XX y) = DQ z (x-y : Space) := by
  have d (t : ℝ) : HasDerivAt (fun t : ℝ => ∑ l, (x-y) l*XX (x+t • (x-y)) l) (DQ (x+t • (x-y)) (x-y : Space)) t := by
    refine (HasDerivAt.fun_sum fun l _ => ((smd ((XV H).n l).s _).hasFDerivAt.comp_hasDerivAt t (((hasDerivAt_id' t).smul_const (x-y)).const_add x)).const_mul _).congr_deriv ?_
    --> ⊢ ∑ i, (x - y).ofLp i * (fderiv ℝ (fun x => (XX x).ofLp i) (x + t • (x - y))) (1 • (x - y)) = DQ (x + t • (x - y)) (x - y).ofLp
    simp only [one_smul,DD3 _ (x-y),DQ,dX,Fin.sum_univ_three]; ring
  obtain ⟨t,m,e⟩ := exists_hasDerivAt_eq_slope _ _ (show (-1:ℝ) < 0 by norm_num) (fun t _ => (d t).continuousAt.continuousWithinAt) fun t _ => d t
  --> t : ℝ;  m : t ∈ Set.Ioo (-1) 0
  --> e : DQ (x + t • (x - y)) (x - y).ofLp = (∑ l, (x - y).ofLp l * (XX (x + 0 • (x - y))).ofLp l - ∑ l, (x - y).ofLp l * (XX (x + -1 • (x - y))).ofLp l) / (0 - -1)
  refine ⟨x+t • (x-y),?_,?_⟩
  --> ⊢ ‖x + t • (x - y) - x‖ ≤ ‖x - y‖
  · rw [add_sub_cancel_left,norm_smul]; /-> ⊢ ‖t‖ * ‖x - y‖ ≤ ‖x - y‖ -/ exact mul_le_of_le_one_left (norm_nonneg _) (abs_le.2 ⟨m.1.le,by linarith [m.2]⟩)
  --> ⊢ inner ℝ (x - y) (XX x - XX y) = DQ (x + t • (x - y)) (x - y).ofLp
  · rw [e,inn3]; simp [Fin.sum_univ_three]; /-> ⊢ (x.ofLp 0 - y.ofLp 0) * ((XX x).ofLp 0 - (XX y).ofLp 0) + (x.ofLp 1 - y.ofLp 1) * ((XX x).ofLp 1 - (XX y).ofLp 1) + (x.ofLp 2 - y.ofLp 2) * ((XX x).ofLp 2 - (XX y).ofLp 2) = (x.ofLp 0 - y.ofLp 0) * (XX x).ofLp 0 + (x.ofLp 1 - y.ofLp 1) * (XX x).ofLp 1 + (x.ofLp 2 - y.ofLp 2) * (XX x).ofLp 2 - ((x.ofLp 0 - y.ofLp 0) * (XX y).ofLp 0 + (x.ofLp 1 - y.ofLp 1) * (XX y).ofLp 1 + (x.ofLp 2 - y.ofLp 2) * (XX y).ofLp 2) -/ ring
lemma Xlip (x y : Space) : |inner ℝ (x-y) (XX x-XX y)| ≤ LG*‖x-y‖^2 := by
  obtain ⟨z,_,e⟩ := Xseg H x y; rw [e]; /-> z : Space;  left✝ : ‖z - x‖ ≤ ‖x - y‖;  e : inner ℝ (x - y) (XX x - XX y) = DQ z (x - y).ofLp  ⊢ |DQ z (x - y).ofLp| ≤ LG * ‖x - y‖ ^ 2 -/ exact DQb H (q10 H z) _
lemma ggn {a} (p : 0 < a) : Ni (gg a) := by
  have b : (0:ℝ) < 0.15 := by norm_num
  have s := (sfs 0 b).sub (sfs 0 p)
  --> s : ContDiff ℝ ↑⊤ fun x => sf 0 0.15 x - sf 0 a x
  have D : Ni fun x => sf 0 0.15 x-sf 0 a x := fun n => by
    --> n : ℕ  ⊢ BS n fun x => sf 0 0.15 x - sf 0 a x
    refine BS.dn ⟨⟨s,s.continuous.measurable,0.15+a,fun x => ?_⟩,fun k => (((tm1 0 b 0 1 k).add (tm1 0 p 0 (-1) k)) n).cg fun x => ?_⟩
    --> x : Space  ⊢ |(fun x => sf 0 0.15 x - sf 0 a x) x| ≤ 0.15 + a
    · have this (a b) (h : 0 < a) (k : 0 < b) : sf 0 a x ≤ sf 0 b x+a := by
        have u := sfp 0 k x; have v : sf 0 b x^2 = _ := Real.sq_sqrt (by positivity)
        --> u : 0 < sf 0 b x;  v : sf 0 b x ^ 2 = x.ofLp 0 ^ 2 + x.ofLp 1 ^ 2 + (x.ofLp 2 - 0) ^ 2 + b ^ 2
        exact Real.sqrt_le_iff.2 ⟨by positivity,by linarith [mul_pos h u,sq_nonneg b]⟩
      exact abs_le.2 ⟨by linarith [this _ _ p b],by linarith [this _ _ b p]⟩
    --> k : Fin 3;  x : Space
    --> ⊢ (0 + 1 * tc 0 k x) * qf 0 0.15 x ^ 1 + (0 + -1 * tc 0 k x) * qf 0 a x ^ 1 = DD (e3 k) (fun x => sf 0 0.15 x - sf 0 a x) x
    · rw [dofl s ((sfd 0 b k x).sub (sfd 0 p k x))]; /-> ⊢ … = tc 0 k x * qf 0 0.15 x - tc 0 k x * qf 0 a x -/ ring
  refine ((((Ni.const gz).add (Ni.rs nc fun k h => (tm1 (cen k 0) (cb0 H h) (cen k 4) 0 2).add (tm3 (cen k 0) (cb0 H h) (cen k 5) (cen k 6) 2))).add ((Ni.const 2).mul (qfn 0 p))).add ((Ni.const 40).mul D)).cg fun x => ?_
  --> x : Space
  --> ⊢ gz + ∑ i ∈ Finset.range nc, ((cen i 4 + 0 * tc (cen i 0) 2 x) * qf (cen i 0) (cen i 1) x ^ 1 + (cen i 5 + cen i 6 * tc (cen i 0) 2 x) * qf (cen i 0) (cen i 1) x ^ 3) + 2 * qf 0 a x + 40 * (sf 0 0.15 x - sf 0 a x) = gg a x
  simp [gg,gF,sAe,fG,qqe,qf,tc,e3a]
lemma mlap {a} (p : 0 < a) : HL (fun x => ∑ k, dX XX k k x+gg a x) fun x => -4*uR (sA a (rho x) (x 2)) (rho x) (x 2)-6*a^2*qf 0 a x^5-40*a^2*qf 0 a x^3 := by
  have A : HL (fun x => ∑ k, dX XX k k x+fG (rho x) (x 2)) fun x => fL (rho x) (x 2) := by
    refine (HL.sum nc fun k h => (tml (cen k 0) (cb0 H h) (2*cen k 2+cen k 4) 0 1).add (tml (cen k 0) (cb0 H h) (m2 k) (cen k 6-bet k) 3)).cg (fun x => ?_) fun x => Finset.sum_congr rfl fun k _ => by simp only [qqe,l5,l7,l8,qk]; push_cast; /-> x : Space;  k : ℕ;  x✝ : k ∈ Finset.range nc  ⊢ (long) -/ ring
    --> x : Space
    --> ⊢ ∑ i ∈ Finset.range nc, ((2 * cen i 2 + cen i 4 + 0 * tc (cen i 0) 2 x) * qf (cen i 0) (cen i 1) x ^ 1 + (m2 i + (cen i 6 - bet i) * tc (cen i 0) 2 x) * qf (cen i 0) (cen i 1) x ^ 3) = …
    simp only [Fin.sum_univ_three]; simp only [dXe H,fG,← Finset.sum_add_distrib,qqe]
    refine Finset.sum_congr rfl fun k h => ?_
    --> k : ℕ;  h : k ∈ Finset.range nc  ⊢ (long)
    simp [tc,e3a,m2,qk]; linear_combination (cen k 2*qf (cen k 0) (cen k 1) x)*qf1 (cen k 0) (cb0 H (Finset.mem_range.1 h)) x
  exact ((((A.add (.c gz)).add (tml 0 p 2 0 1)).add (sfl 0 (b := 0.15) (by norm_num) 40)).add (sfl 0 p (-40))).cg (fun x => by simp only [gg,gF,sAe,qf]; ring) fun x => by simp only [uR,sAe,qf]; push_cast; /-> x : Space  ⊢ (long) -/ ring
end
open Real
def ag (t : ℝ) : ℝ := 2*π*t-π
def cy (t : ℝ) (p : ℝ × ℝ) : Space := (p.1*cos (ag t)) • e3 0+(p.1*sin (ag t)) • e3 1+p.2 • e3 2
lemma cya (t p) : cy t p 0 = p.1*cos (ag t) ∧ cy t p 1 = p.1*sin (ag t) ∧ cy t p 2 = p.2 := by simp [cy,e3a]
def cx (x : Space) : ℂ := x 0+x 1*Complex.I
def az (x : Space) : ℝ := (cx x).arg
lemma cxn (x) : ‖cx x‖ = rho x := Complex.norm_add_mul_I _ _
lemma aze (x : Space) : x 0 = rho x*cos (az x) ∧ x 1 = rho x*sin (az x) := by
  rw [← cxn,az,Complex.norm_mul_cos_arg,Complex.norm_mul_sin_arg]; /-> ⊢ x.ofLp 0 = (cx x).re ∧ x.ofLp 1 = (cx x).im -/ simp [cx]
def xiF (x : Space) : ℝ := (‖x-RB‖+‖x-RA‖)/2.548
def etF (x : Space) : ℝ := (‖x-RB‖-‖x-RA‖)/2.548
lemma nAB (x) : ‖x-RA‖ = 1.274*(xiF x-etF x) ∧ ‖x-RB‖ = 1.274*(xiF x+etF x) := by unfold xiF etF; /-> ⊢ ‖x - RA‖ = 1.274 * ((‖x - RB‖ + ‖x - RA‖) / 2.548 - (‖x - RB‖ - ‖x - RA‖) / 2.548) ∧ ‖x - RB‖ = 1.274 * ((‖x - RB‖ + ‖x - RA‖) / 2.548 + (‖x - RB‖ - ‖x - RA‖) / 2.548) -/ constructor <;> ring
lemma nAB2 (x) : ‖x-RA‖^2 = rho x^2+(x 2-1.274)^2 ∧ ‖x-RB‖^2 = rho x^2+(x 2+1.274)^2 := by simp [nsq,rho2,RA,RB]
lemma xrng (x) : 1 ≤ xiF x ∧ -1 ≤ etF x ∧ etF x ≤ 1 := by
  have : dist RA RB = 2.548 := by rw [dist_eq_norm,← sq_eq_sq₀ (norm_nonneg _) (by norm_num),nsq]; simp [RA,RB]; /-> ⊢ (1.274 + 1.274) ^ 2 = 2.548 ^ 2 -/ norm_num
  have a := dist_triangle_left RA RB x; have b := dist_triangle x RA RB; have c := dist_triangle_right x RA RB
  --> a : dist RA RB ≤ dist x RA + dist x RB;  b : dist x RB ≤ dist x RA + dist RA RB
  --> c : dist x RA ≤ dist x RB + dist RA RB
  rw [this] at a b c; simp only [dist_eq_norm,nAB] at a b c; /-> a : 2.548 ≤ 1.274 * (xiF x - etF x) + 1.274 * (xiF x + etF x);  b : 1.274 * (xiF x + etF x) ≤ 1.274 * (xiF x - etF x) + 2.548;  c : 1.274 * (xiF x - etF x) ≤ 1.274 * (xiF x + etF x) + 2.548 -/ refine ⟨?_,?_,?_⟩ <;> linarith
lemma xom (x) : 0 ≤ om 0 (xiF x) ∧ 0 ≤ om 1 (etF x) := by obtain ⟨a,b,c⟩ := xrng x; rw [om0,om1]; /-> a : 1 ≤ xiF x;  b : -1 ≤ etF x;  c : etF x ≤ 1  ⊢ 0 ≤ xiF x ^ 2 - 1 ∧ 0 ≤ 1 - etF x ^ 2 -/ constructor <;> nlinarith
lemma xrz (x) : rz (xiF x) (etF x) = (rho x,x 2) := by
  obtain ⟨a,b⟩ := nAB2 x; simp only [nAB] at a b
  --> a : (1.274 * (xiF x - etF x)) ^ 2 = rho x ^ 2 + (x.ofLp 2 - 1.274) ^ 2
  --> b : (1.274 * (xiF x + etF x)) ^ 2 = rho x ^ 2 + (x.ofLp 2 + 1.274) ^ 2
  have z : 1.274*xiF x*etF x = x 2 := by linarith
  refine Prod.ext ((sq_eq_sq₀ (by unfold rz; positivity) (sqrt_nonneg _)).1 ?_) z
  --> ⊢ (rz (xiF x) (etF x)).1 ^ 2 = √(x.ofLp 0 ^ 2 + x.ofLp 1 ^ 2) ^ 2
  show _ = rho x^2
  --> ⊢ (rz (xiF x) (etF x)).1 ^ 2 = rho x ^ 2
  simp only [rz,mul_pow,sq_sqrt (xom x).1,sq_sqrt (xom x).2]; rw [om0,om1]; rw [← z] at a; /-> a : (1.274 * (xiF x - etF x)) ^ 2 = rho x ^ 2 + (1.274 * xiF x * etF x - 1.274) ^ 2  ⊢ 1.274 ^ 2 * (xiF x ^ 2 - 1) * (1 - etF x ^ 2) = rho x ^ 2 -/ linarith
lemma rhocy (t) {p : ℝ × ℝ} (h : 0 ≤ p.1) : rho (cy t p) = p.1 := by simp [rho,cya,mul_pow,← mul_add,sqrt_sq h]
lemma rz0 (x y) : 0 ≤ (rz x y).1 := by unfold rz; /-> ⊢ 0 ≤ (1.274 * √(om 0 x) * √(om 1 y), 1.274 * x * y).1 -/ positivity
lemma xicy (t) {x y} (h : 1 ≤ x) (a : -1 ≤ y) (b : y ≤ 1) : xiF (cy t (rz x y)) = x ∧ etF (cy t (rz x y)) = y := by
  have r : (rz x y).1^2 = 1.274^2*(x^2-1)*(1-y^2) := by simp only [rz,mul_pow,om0,om1]; /-> ⊢ 1.274 ^ 2 * √(x ^ 2 - 1) ^ 2 * √(1 - y ^ 2) ^ 2 = 1.274 ^ 2 * (x ^ 2 - 1) * (1 - y ^ 2) -/ rw [sq_sqrt,sq_sqrt] <;> nlinarith
  obtain ⟨u,v⟩ := nAB2 (cy t (rz x y))
  --> u : ‖cy t (rz x y) - RA‖ ^ 2 = rho (cy t (rz x y)) ^ 2 + ((cy t (rz x y)).ofLp 2 - 1.274) ^ 2
  --> v : ‖cy t (rz x y) - RB‖ ^ 2 = rho (cy t (rz x y)) ^ 2 + ((cy t (rz x y)).ofLp 2 + 1.274) ^ 2
  rw [rhocy _ (rz0 _ _),r,(cya _ _).2.2,show (rz x y).2 = 1.274*x*y from rfl] at u v
  --> u : ‖cy t (rz x y) - RA‖ ^ 2 = 1.274 ^ 2 * (x ^ 2 - 1) * (1 - y ^ 2) + (1.274 * x * y - 1.274) ^ 2
  --> v : ‖cy t (rz x y) - RB‖ ^ 2 = 1.274 ^ 2 * (x ^ 2 - 1) * (1 - y ^ 2) + (1.274 * x * y + 1.274) ^ 2
  have u := (sq_eq_sq₀ (norm_nonneg _) (show 0 ≤ 1.274*(x-y) by linarith)).1 (u.trans (by ring))
  --> u : ‖cy t (rz x y) - RA‖ = 1.274 * (x - y)
  have v := (sq_eq_sq₀ (norm_nonneg _) (show 0 ≤ 1.274*(x+y) by linarith)).1 (v.trans (by ring))
  --> v : ‖cy t (rz x y) - RB‖ = 1.274 * (x + y)
  rw [xiF,etF,u,v]; /-> ⊢ (1.274 * (x + y) + 1.274 * (x - y)) / 2.548 = x ∧ (1.274 * (x + y) - 1.274 * (x - y)) / 2.548 = y -/ constructor <;> ring
lemma fNe (x) : inner ℝ (x-RA) (XX x) = fN 1.274 (rho x) (x 2) ∧ inner ℝ (x-RB) (XX x) = fN (-1.274) (rho x) (x 2) := by
  simp only [inn3,XXe,fN,rho2]; simp [RA,RB]; constructor <;> ring
lemma geo (H : Facts) {a : ℝ} (h : a^2 ≤ 0.000000000001) (x) : Geo a (xiF x) (etF x) (rho x) (x 2) := by
  have L : 0 ≤ LG := by unfold LG Lx; /-> ⊢ 0 ≤ ∑ k ∈ Finset.range nc, (2 * |cen k 2| * 10 + |bet k| * 10 ^ 2) -/ positivity
  refine ⟨(xom x).1,(xom x).2,(congrArg Prod.fst (xrz x)).symm,(congrArg Prod.snd (xrz x)).symm,fun _ => cb0 H,h,⟨L,sq_nonneg _,?_⟩,⟨L,sq_nonneg _,?_⟩⟩
  --> ⊢ |fN 1.274 (rho x) (x.ofLp 2)| ≤ LG * (1.274 * (xiF x - etF x)) ^ 2
  · simpa only [(XV H).a,sub_zero,fNe,nAB] using Xlip H x RA
  --> ⊢ |fN (-1.274) (rho x) (x.ofLp 2)| ≤ LG * (1.274 * (xiF x + etF x)) ^ 2
  · simpa only [(XV H).b,sub_zero,fNe,nAB] using Xlip H x RB
def idx (f : ℕ → ℝ) (n : ℕ) (x : ℝ) : ℕ := Nat.findGreatest (fun i => f i ≤ x) (n-1)
lemma idxl (f x) {n} (h : 0 < n) : idx f n x < n := (Nat.findGreatest_le _).trans_lt (by omega)
lemma idxs {f : ℕ → ℝ} {n x} (h : 0 < n) (a : f 0 ≤ x) (b : x ≤ f n) : f (idx f n x) ≤ x ∧ x ≤ f (idx f n x+1) := by
  refine ⟨Nat.findGreatest_spec (P := fun i => f i ≤ x) (Nat.zero_le _) a,?_⟩
  --> ⊢ x ≤ f (idx f n x + 1)
  by_cases e : idx f n x+1 = n
  --> e : idx f n x + 1 = n
  · rwa [e]
  --> e : ¬idx f n x + 1 = n
  exact (not_le.1 (Nat.findGreatest_is_greatest (P := fun i => f i ≤ x) (Nat.lt_add_one (idx f n x)) (by have := idxl f x h; omega))).le
lemma idxu {f : ℕ → ℝ} {n x i} (m : ∀ i, i < n → f i < f (i+1)) (h : i < n) (a : f i < x ∧ x < f (i+1)) : idx f n x = i := by
  refine Nat.findGreatest_eq_iff.2 ⟨by omega,fun _ => a.1.le,fun k (l : i+1 ≤ k) => ?_⟩
  --> k : ℕ;  l : i + 1 ≤ k  ⊢ k ≤ n - 1 → ¬f k ≤ x
  induction k,l using Nat.le_induction with
  --> ⊢ i + 1 ≤ n - 1 → ¬f (i + 1) ≤ x
  | base => exact fun _ => a.2.not_ge
  --> ih : k ≤ n - 1 → ¬f k ≤ x  ⊢ k + 1 ≤ n - 1 → ¬f (k + 1) ≤ x
  | succ k l ih => exact fun u v => ih (by omega) ((m k (by omega)).le.trans v)
@[fun_prop] lemma idxm (f n) : Measurable (idx f n) := measurable_findGreatest fun _ _ => measurableSet_Ici
def Inn (x : Space) : Prop := xiF x ≤ gr 0 nx
def ce (x : Space) : ℕ := cel (idx (gr 0) nx (xiF x)) (idx (gr 1) ny (etF x))
lemma nxy (H : Facts) : 0 < nx ∧ 0 < ny := by
  obtain ⟨a,b,c,d,_⟩ := fact% H 2
  --> a : gr 0 0 = 1;  b : 100000000 ≤ gr 0 nx;  c : gr 1 0 = -1;  d : gr 1 ny = 1
  --> right✝ : (∀ i < nx, 0 < hh 0 i) ∧ (∀ i < ny, 0 < hh 1 i) ∧ (∀ i < nx, ∀ j < ny, 0 < nsc i j) ∧ ∀ i < nx, ∀ j < ny, cel i j < na
  constructor <;> refine Nat.pos_of_ne_zero fun e => ?_
  --> e : nx = 0  ⊢ False
  · rw [e] at b; /-> b : 100000000 ≤ gr 0 0 -/ linarith
  --> e : ny = 0  ⊢ False
  · rw [e] at d; /-> d : gr 1 0 = 1 -/ linarith
lemma cel_ (H : Facts) (x) : ce x < na := (fact% H 2).2.2.2.2.2.2.2 _ (idxl _ _ (nxy H).1) _ (idxl _ _ (nxy H).2)
end
end F_P
section F_Q
open MeasureTheory Filter Topology Function Numerics
noncomputable section
open Real
@[fun_prop] lemma agc : Continuous ag := by unfold ag; /-> ⊢ Continuous fun t => 2 * π * t - π -/ fun_prop
lemma agd (t) : HasDerivAt ag (2*π) t := (hasDerivAt_const_mul _).sub_const _
@[fun_prop] lemma xiFc : Continuous xiF := by unfold xiF; /-> ⊢ Continuous fun x => (‖x - RB‖ + ‖x - RA‖) / 2.548 -/ fun_prop
@[fun_prop] lemma etFc : Continuous etF := by unfold etF; /-> ⊢ Continuous fun x => (‖x - RB‖ - ‖x - RA‖) / 2.548 -/ fun_prop
@[fun_prop] lemma azm : Measurable az := Complex.measurable_arg.comp (by unfold cx; fun_prop)
@[fun_prop] lemma cem : Measurable ce := (measurable_of_countable (uncurry cel)).comp (f := fun x => (idx (gr 0) nx (xiF x),idx (gr 1) ny (etF x))) (by fun_prop)
lemma Innm : MeasurableSet {x | Inn x} := measurableSet_le xiFc.measurable measurable_const
lemma azcy {t} {p : ℝ × ℝ} (h : 0 < p.1) (m : t ∈ Set.Ioc (0:ℝ) 1) : az (cy t p) = ag t := by
  refine Eq.trans (congrArg Complex.arg ?_) (Complex.arg_mul_cos_add_sin_mul_I h (θ := ag t) (by unfold ag; /-> ⊢ 2 * π * t - π ∈ Set.Ioc (-π) π -/ constructor <;> nlinarith [m.1,m.2,pi_pos]))
  --> ⊢ cx (cy t p) = ↑p.1 * (Complex.cos ↑(ag t) + Complex.sin ↑(ag t) * Complex.I)
  simp [cx,cya]; /-> ⊢ ↑p.1 * Complex.cos ↑(ag t) + ↑p.1 * Complex.sin ↑(ag t) * Complex.I = … -/ ring
def Rg (e n : ℕ) : Measure ℝ := volume.restrict (Set.Ioc (gr e 0) (gr e n))
instance (e n) : SFinite (Rg e n) := by unfold Rg; /-> ⊢ SFinite (volume.restrict (Set.Ioc (gr e 0) (gr e n))) -/ infer_instance
set_option maxHeartbeats 1000000 in
lemma prol (H : Facts) {F : Space → ℝ} {c} (h : HI (volume.restrict {x | Inn x}) F c) : HI ((Rg 0 nx).prod (Rg 1 ny)) (fun p => 2*π*1.274*(JJ p.1 p.2*∫ t, F (cy t (rz p.1 p.2)) ∂I1)) c := by
  obtain ⟨g0,_,g1,g2,_⟩ := fact% H 2
  --> g0 : gr 0 0 = 1;  left✝ : 100000000 ≤ gr 0 nx;  g1 : gr 1 0 = -1;  g2 : gr 1 ny = 1
  --> right✝ : (∀ i < nx, 0 < hh 0 i) ∧ (∀ i < ny, 0 < hh 1 i) ∧ (∀ i < nx, ∀ j < ny, 0 < nsc i j) ∧ ∀ i < nx, ∀ j < ny, cel i j < na
  let f (u : Space) := cy (u 0) (rz (u 1) (u 2))
  let S : Set Space := {u | (u 1 ∈ Set.Ioc 1 (gr 0 nx) ∧ u 2 ∈ Set.Ioo (-1) 1) ∧ u 0 ∈ Set.Ioc 0 1}
  have mS : MeasurableSet S := ((measurableSet_Ioc.preimage (by fun_prop)).inter (measurableSet_Ioo.preimage (by fun_prop))).inter (measurableSet_Ioc.preimage (by fun_prop))
  have o {u} (m : u ∈ S) : 0 < u 1^2-1 ∧ 0 < 1-u 2^2 := by obtain ⟨⟨⟨a,_⟩,b,c⟩,_⟩ := m; /-> h : HI (volume.restrict {x | Inn x}) F c✝;  right✝¹ : u.ofLp 0 ∈ Set.Ioc 0 1;  a : 1 < u.ofLp 1;  right✝ : u.ofLp 1 ≤ gr 0 nx;  b : -1 < u.ofLp 2;  c : u.ofLp 2 < 1 -/ constructor <;> nlinarith
  have iv {u} (m : u ∈ S) : xiF (f u) = u 1 ∧ etF (f u) = u 2 := xicy _ m.1.1.1.le m.1.2.1.le m.1.2.2.le
  have ia {u} (m : u ∈ S) : az (f u) = ag (u 0) := azcy (by obtain ⟨a,b⟩ := o m; simp only [rz,om0,om1]; positivity) m.2
  have inj : S.InjOn f := fun u a v b e => by
    --> u : Space;  a : u ∈ S;  v : Space;  b : v ∈ S;  e : f u = f v  ⊢ u = v
    have x := ia a; have y := iv a; rw [e] at x y; simp only [ia b,iv b] at x y
    --> x : ag (v.ofLp 0) = ag (u.ofLp 0);  y : v.ofLp 1 = u.ofLp 1 ∧ v.ofLp 2 = u.ofLp 2
    have : v 0 = u 0 := by simpa [ag,pi_ne_zero] using x
    ext k; /-> k : Fin 3  ⊢ u.ofLp k = v.ofLp k -/ fin_cases k <;> simp [this,y]
  have df {u} (m : u ∈ S) : DifferentiableAt ℝ f u := by
    have a := (o m).1.ne'; have b := (o m).2.ne'; simp only [f,cy,rz,om0,om1,ag]; /-> a : u.ofLp 1 ^ 2 - 1 ≠ 0;  b : 1 - u.ofLp 2 ^ 2 ≠ 0  ⊢ DifferentiableAt ℝ (fun u => (1.274 * √(u.ofLp 1 ^ 2 - 1) * √(1 - u.ofLp 2 ^ 2) * cos (2 * π * u.ofLp 0 - π)) • e3 0 + (1.274 * √(u.ofLp 1 ^ 2 - 1) * √(1 - u.ofLp 2 ^ 2) * sin (2 * π * u.ofLp 0 - π)) • e3 1 + (1.274 * u.ofLp 1 * u.ofLp 2) • e3 2) u -/ fun_prop (disch := assumption)
  have dt {u} (m : u ∈ S) : |(fderiv ℝ f u).det| = 2*π*1.274*JJ (u 1) (u 2) := by
    obtain ⟨a,b⟩ := o m
    --> a : 0 < u.ofLp 1 ^ 2 - 1;  b : 0 < 1 - u.ofLp 2 ^ 2
    have d (k l) : HasDerivAt (fun t : ℝ => u l+t*e3 k l) (e3 k l) 0 := (hasDerivAt_mul_const _).const_add _
    have r (k) := (((((d k 1).fun_pow 2).sub_const 1).sqrt (by simpa using a.ne')).const_mul (1.274:ℝ)).fun_mul ((((d k 2).fun_pow 2).const_sub 1).sqrt (by simpa using b.ne'))
    have t (k) := (agd _).comp (0:ℝ) (d k 0)
    --> t : ∀ (k : Fin 3), HasDerivAt (ag ∘ fun t => u.ofLp 0 + t * (e3 k).ofLp 0) (2 * π * (e3 k).ofLp 0) 0
    have e (k) := HasDerivAt.unique ((df m).hasFDerivAt.hasLineDerivAt (e3 k)) (((((r k).fun_mul (t k).cos).smul_const (e3 0)).fun_add (((r k).fun_mul (t k).sin).smul_const (e3 1))).fun_add ((((d k 1).const_mul (1.274:ℝ)).fun_mul (d k 2)).smul_const (e3 2)))
    have j : 0 ≤ JJ (u 1) (u 2) := by unfold JJ; /-> ⊢ 0 ≤ 1.274 ^ 2 * (u.ofLp 1 ^ 2 - u.ofLp 2 ^ 2) -/ linarith
    rw [abs_eq (by positivity)]; right
    --> ⊢ (fderiv ℝ f u).det = -(2 * π * 1.274 * JJ (u.ofLp 1) (u.ofLp 2))
    rw [ContinuousLinearMap.det,← LinearMap.det_toMatrix (EuclideanSpace.basisFun (Fin 3) ℝ).toBasis,Matrix.det_fin_three]
    have bs (k) : (EuclideanSpace.basisFun (Fin 3) ℝ).toBasis k = e3 k := by simp [e3]
    simp only [LinearMap.toMatrix_apply,bs,ContinuousLinearMap.coe_coe,e]
    simp [e3a,JJ]; field_simp; simp only [sq_sqrt a.le,sq_sqrt b.le,cos_sq']; /-> ⊢ sin (ag (u.ofLp 0)) ^ 2 * (-(u.ofLp 1 ^ 2 * (1 - u.ofLp 2 ^ 2)) + -((u.ofLp 1 ^ 2 - 1) * u.ofLp 2 ^ 2)) - u.ofLp 1 ^ 2 * (1 - u.ofLp 2 ^ 2) * (1 - sin (ag (u.ofLp 0)) ^ 2) + -((u.ofLp 1 ^ 2 - 1) * u.ofLp 2 ^ 2 * (1 - sin (ag (u.ofLp 0)) ^ 2)) = -(u.ofLp 1 ^ 2 - u.ofLp 2 ^ 2) -/ ring
  have im : f '' S =ᵐ[volume] {x | Inn x} := by
    have : ∀ᵐ x : Space, x 1 ≠ 0 := (PiLp.volume_preserving_ofLp (Fin 3)).quasiMeasurePreserving.ae (Measure.ae_eval_ne (fun _ => volume) 1 0)
    filter_upwards [this] with x n
    --> x : Space;  n : x.ofLp 1 ≠ 0  ⊢ (f '' S) x = {x | Inn x} x
    refine propext ⟨?_,fun i => ?_⟩
    --> ⊢ (f '' S) x → {x | Inn x} x
    · rintro ⟨u,m,rfl⟩; /-> u : Space;  m : u ∈ S;  n : (f u).ofLp 1 ≠ 0  ⊢ {x | Inn x} (f u) -/ exact (iv m).1.trans_le m.1.1.2
    --> i : {x | Inn x} x  ⊢ (f '' S) x
    have r : (rz (xiF x) (etF x)).1 ≠ 0 := by rw [xrz]; /-> ⊢ (rho x, x.ofLp 2).1 ≠ 0 -/ exact left_ne_zero_of_mul ((aze x).2 ▸ n)
    obtain ⟨a,b,c⟩ := xrng x
    --> h : HI (volume.restrict {x | Inn x}) F c✝;  a : 1 ≤ xiF x;  b : -1 ≤ etF x;  c : etF x ≤ 1
    refine ⟨!₂[(az x+π)/(2*π),xiF x,etF x],⟨⟨⟨a.lt_of_ne' fun e => r (by simp [rz,e,om]),i⟩,b.lt_of_ne' fun e => r (by simp [rz,e,om]),c.lt_of_ne fun e => r (by simp [rz,e,om])⟩,div_pos (by unfold az; linarith [Complex.neg_pi_lt_arg (cx x)]) two_pi_pos,(div_le_one two_pi_pos).2 (by unfold az; linarith [Complex.arg_le_pi (cx x)])⟩,?_⟩
    --> ⊢ f !₂[(az x + π) / (2 * π), xiF x, etF x] = x
    have : ag ((az x+π)/(2*π)) = az x := by unfold ag; field_simp; /-> ⊢ az x + π - π = az x -/ ring
    ext k; /-> k : Fin 3  ⊢ (f !₂[(az x + π) / (2 * π), xiF x, etF x]).ofLp k = x.ofLp k -/ fin_cases k <;> simp [f,xrz,cya,this,aze x]
  have a := integral_image_eq_integral_abs_det_fderiv_smul volume mS (fun x m => (df m).hasFDerivAt.hasFDerivWithinAt) inj F
  --> a : ∫ (x : Space) in f '' S, F x = ∫ (x : Space) in S, |(fderiv ℝ f x).det| • F (f x)
  have b := integrableOn_image_iff_integrableOn_abs_det_fderiv_smul volume mS (fun x m => (df m).hasFDerivAt.hasFDerivWithinAt) inj F
  --> b : IntegrableOn F (f '' S) volume ↔ IntegrableOn (fun x => |(fderiv ℝ f x).det| • F (f x)) S volume
  rw [← Measure.restrict_congr_set im] at h
  --> h : HI (volume.restrict (f '' S)) F c
  have e : S.EqOn (fun u => |(fderiv ℝ f u).det| • F (f u)) fun u => 2*π*1.274*(JJ (u 1) (u 2)*F (f u)) := fun u m => by simp only [dt m,smul_eq_mul]; /-> u : Space;  m : u ∈ S  ⊢ 2 * π * 1.274 * JJ (u.ofLp 1) (u.ofLp 2) * F (f u) = 2 * π * 1.274 * (JJ (u.ofLp 1) (u.ofLp 2) * F (f u)) -/ ring
  have K : HI (volume.restrict S) _ c := ⟨(b.1 h.1).congr_fun e mS,by rw [← setIntegral_congr_fun mS e,← a,h.2]⟩
  --> K : HI (volume.restrict S) (fun u => 2 * π * 1.274 * (JJ (u.ofLp 1) (u.ofLp 2) * F (f u))) c
  have M : MeasurePreserving (fun p : (ℝ × ℝ) × ℝ => (!₂[p.2,p.1.1,p.1.2] : Space)) ((volume.prod volume).prod volume) volume := by
    convert (PiLp.volume_preserving_toLp (Fin 3)).comp ((volume_preserving_piFinSuccAbove (fun _ : Fin 3 => ℝ) 0).symm.comp (((MeasurePreserving.id volume).prod (volume_preserving_finTwoArrow ℝ).symm).comp Measure.measurePreserving_swap)) using 1
    all_goals try (funext p; ext k; fin_cases k <;> rfl)
    --> ⊢ measureSpaceOfInnerProductSpace.toMeasurableSpace = WithLp.measurableSpace 2 (Fin 3 → ℝ)
    all_goals rfl
  have K := K.mp (M.restrict_preimage mS)
  --> K : HI (((volume.prod volume).prod volume).restrict ((fun p => !₂[p.2, p.1.1, p.1.2]) ⁻¹' S)) (fun x => 2 * π * 1.274 * (JJ (!₂[x.2, x.1.1, x.1.2].ofLp 1) (!₂[x.2, x.1.1, x.1.2].ofLp 2) * F (f !₂[x.2, x.1.1, x.1.2]))) c
  rw [show (fun p : (ℝ × ℝ) × ℝ => (!₂[p.2,p.1.1,p.1.2] : Space)) ⁻¹' S = (Set.Ioc 1 (gr 0 nx) ×ˢ Set.Ioo (-1) 1) ×ˢ Set.Ioc 0 1 from rfl,← Measure.prod_restrict,← Measure.prod_restrict,Measure.restrict_congr_set Ioo_ae_eq_Ioc] at K
  --> K : HI (((volume.restrict (Set.Ioc 1 (gr 0 nx))).prod (volume.restrict (Set.Ioc (-1) 1))).prod (volume.restrict (Set.Ioc 0 1))) … c
  simp only [Rg,g0,g1,g2,I1,Measure.restrict_congr_set (Ioo_ae_eq_Ioc (μ := (volume : Measure ℝ))),← integral_const_mul]; /-> ⊢ HI ((volume.restrict (Set.Ioc 1 (gr 0 nx))).prod (volume.restrict (Set.Ioc (-1) 1))) (fun p => ∫ (a : ℝ) in Set.Ioc 0 1, 2 * π * 1.274 * (JJ p.1 p.2 * F (cy a (rz p.1 p.2))) ∂volume) c -/ exact K.it
lemma rsum {e n} (h : ∀ i, i < n → 0 < hh e i) : Rg e n = Measure.sum fun i : Fin n => volume.restrict (Set.Ioc (gr e i) (gr e (i+1))) := by
  rw [Measure.sum_fintype,← Finset.sum_range fun i => volume.restrict (Set.Ioc (gr e i) (gr e (i+1)))]
  --> ⊢ Rg e n = ∑ i ∈ Finset.range n, volume.restrict (Set.Ioc (gr e i) (gr e (i + 1)))
  induction n with
  --> h : ∀ i < 0, 0 < hh e i
  --> ⊢ Rg e 0 = ∑ i ∈ Finset.range 0, volume.restrict (Set.Ioc (gr e i) (gr e (i + 1)))
  | zero => simp [Rg]
  --> ih : (∀ i < n, 0 < hh e i) → Rg e n = ∑ i ∈ Finset.range n, volume.restrict (Set.Ioc (gr e i) (gr e (i + 1)))
  --> h : ∀ i < n + 1, 0 < hh e i
  --> ⊢ Rg e (n + 1) = ∑ i ∈ Finset.range (n + 1), volume.restrict (Set.Ioc (gr e i) (gr e (i + 1)))
  | succ n ih => rw [Finset.sum_range_succ,← ih fun i _ => h i (by omega),Rg,Rg,← Measure.restrict_union (Set.Ioc_disjoint_Ioc_of_le le_rfl) measurableSet_Ioc,Set.Ioc_union_Ioc_eq_Ioc] <;> apply grm h <;> omega
lemma gpmp {e i} (h : 0 < hh e i) : MeasurePreserving (gp e i) (ENNReal.ofReal (hh e i) • I1) (volume.restrict (Set.Ioc (gr e i) (gr e (i+1)))) := by
  have a : MeasurePreserving (gp e i) (ENNReal.ofReal |hh e i| • volume) volume := (measurePreserving_add_left volume (gr e i)).comp ⟨measurable_const_mul _,by rw [Measure.map_smul]; /-> ⊢ ENNReal.ofReal |hh e i| • Measure.map (HMul.hMul (hh e i)) volume = volume -/ exact smul_map_volume_mul_left h.ne'⟩
  have b := a.restrict_preimage (measurableSet_Ioo (a := gr e i) (b := gr e (i+1)))
  --> b : MeasurePreserving (gp e i) ((ENNReal.ofReal |hh e i| • volume).restrict (gp e i ⁻¹' Set.Ioo (gr e i) (gr e (i + 1)))) (volume.restrict (Set.Ioo (gr e i) (gr e (i + 1))))
  rwa [Measure.restrict_congr_set Ioo_ae_eq_Ioc,abs_of_pos h,Measure.restrict_smul,show gp e i ⁻¹' Set.Ioo (gr e i) (gr e (i+1)) = Set.Ioo 0 1 by
    rw [show gr e (i+1) = gr e i+hh e i by simp [hh]]; ext t; simp [gp,h]] at b
lemma cells (H : Facts) {F : Space → ℝ} {c} (h : HI (volume.restrict {x | Inn x}) F c) : ∃ v : ℕ → ℕ → ℝ, c = ∑ j ∈ .range ny, ∑ i ∈ .range nx, WW i j*v i j ∧ ∀ i < nx, ∀ j < ny, HI I2 (fun p => Jp i j p*∫ t, F (cy t (rzp i j p)) ∂I1) (v i j) := by
  obtain ⟨_,_,_,_,a,b,_⟩ := fact% H 2
  --> left✝³ : gr 0 0 = 1;  left✝² : 100000000 ≤ gr 0 nx;  left✝¹ : gr 1 0 = -1;  left✝ : gr 1 ny = 1
  --> a : ∀ i < nx, 0 < hh 0 i;  b : ∀ i < ny, 0 < hh 1 i
  --> right✝ : (∀ i < nx, ∀ j < ny, 0 < nsc i j) ∧ ∀ i < nx, ∀ j < ny, cel i j < na
  have K := prol H h
  --> K : HI ((Rg 0 nx).prod (Rg 1 ny)) (fun p => 2 * π * 1.274 * (JJ p.1 p.2 * ∫ (t : ℝ), F (cy t (rz p.1 p.2)) ∂I1)) c
  rw [rsum a,rsum b,Measure.prod_sum] at K
  --> K : HI (Measure.sum fun p => (volume.restrict (Set.Ioc (gr 0 ↑p.1) (gr 0 (↑p.1 + 1)))).prod (volume.restrict (Set.Ioc (gr 1 ↑p.2) (gr 1 (↑p.2 + 1))))) … c
  have L (i : Fin nx) (j : Fin ny) := (K.1.mono_measure (Measure.le_sum _ (i,j))).hi.mp ((gpmp (a i i.2)).prod (gpmp (b j j.2)))
  simp only [Measure.prod_smul_left,Measure.prod_smul_right] at L
  refine ⟨fun i j => ∫ p, Jp i j p*∫ t, F (cy t (rzp i j p)) ∂I1 ∂I2,?_,fun i hi j hj => Integrable.hi ?_⟩
  --> ⊢ c = ∑ j ∈ Finset.range ny, ∑ i ∈ Finset.range nx, WW i j * (fun i j => ∫ (p : ℝ × ℝ), … ∂I2) i j
  · rw [← K.2,integral_sum_measure K.1,tsum_fintype,Fintype.sum_prod_type_right]; simp only [Finset.sum_range]
    --> ⊢ ∑ x, ∑ x_1, ∫ (x : ℝ × ℝ), 2 * π * 1.274 * (JJ x.1 x.2 * ∫ (t : ℝ), F (cy t (rz x.1 x.2)) ∂I1) ∂(volume.restrict (Set.Ioc (gr 0 ↑x_1) (gr 0 (↑x_1 + 1)))).prod (volume.restrict (Set.Ioc (gr 1 ↑x) (gr 1 (↑x + 1)))) = ∑ i, ∑ i_1, WW ↑i_1 ↑i * ∫ (p : ℝ × ℝ), Jp (↑i_1) (↑i) p * ∫ (t : ℝ), F (cy t (rzp (↑i_1) (↑i) p)) ∂I1 ∂I2
    refine Finset.sum_congr rfl fun j _ => Finset.sum_congr rfl fun i _ => ?_
    --> j : Fin ny;  x✝¹ : j ∈ Finset.univ;  i : Fin nx;  x✝ : i ∈ Finset.univ
    --> ⊢ ∫ (x : ℝ × ℝ), … ∂(volume.restrict (Set.Ioc (gr 0 ↑i) (gr 0 (↑i + 1)))).prod (volume.restrict (Set.Ioc (gr 1 ↑j) (gr 1 (↑j + 1)))) = WW ↑i ↑j * ∫ (p : ℝ × ℝ), Jp (↑i) (↑j) p * ∫ (t : ℝ), F (cy t (rzp (↑i) (↑j) p)) ∂I1 ∂I2
    rw [← (L i j).2]; simp only [integral_smul_measure,integral_const_mul,ENNReal.toReal_ofReal (a i i.2).le,ENNReal.toReal_ofReal (b j j.2).le,smul_eq_mul,WW,Jp,rzp,Prod.map]; /-> ⊢ 2 * π * 1.274 * (hh 1 ↑j * (hh 0 ↑i * ∫ (a : ℝ × ℝ), JJ (gp 0 (↑i) a.1) (gp 1 (↑j) a.2) * ∫ (t : ℝ), F (cy t (rz (gp 0 (↑i) a.1) (gp 1 (↑j) a.2))) ∂I1 ∂I1.prod I1)) = 2 * π * 1.274 * hh 0 ↑i * hh 1 ↑j * ∫ (a : ℝ × ℝ), JJ (gp 0 (↑i) a.1) (gp 1 (↑j) a.2) * ∫ (t : ℝ), F (cy t (rz (gp 0 (↑i) a.1) (gp 1 (↑j) a.2))) ∂I1 ∂I2 -/ ring
  --> i : ℕ;  hi : i < nx;  j : ℕ;  hj : j < ny
  --> ⊢ Integrable (fun p => Jp i j p * ∫ (t : ℝ), F (cy t (rzp i j p)) ∂I1) I2
  · have := (L ⟨i,hi⟩ ⟨j,hj⟩).1
    --> this : Integrable (fun x => 2 * π * 1.274 * (JJ (Prod.map (gp 0 ↑⟨i, hi⟩) (gp 1 ↑⟨j, hj⟩) x).1 (Prod.map (gp 0 ↑⟨i, hi⟩) (gp 1 ↑⟨j, hj⟩) x).2 * ∫ (t : ℝ), F (cy t (rz (Prod.map (gp 0 ↑⟨i, hi⟩) (gp 1 ↑⟨j, hj⟩) x).1 (Prod.map (gp 0 ↑⟨i, hi⟩) (gp 1 ↑⟨j, hj⟩) x).2)) ∂I1)) (ENNReal.ofReal (hh 1 ↑⟨j, hj⟩) • ENNReal.ofReal (hh 0 ↑⟨i, hi⟩) • I1.prod I1)
    rw [integrable_smul_measure (by simp [a i hi,b j hj]) (by simp),integrable_smul_measure (by simp [a i hi,b j hj]) (by simp),integrable_const_mul_iff (Ne.isUnit (by positivity))] at this
    --> this : Integrable (fun x => … * …) (I1.prod I1)
    exact this
structure Loc (i j : ℕ) (p : ℝ × ℝ) (x : Space) : Prop where
  inn : Inn x
  xi : xiF x = gp 0 i p.1
  et : etF x = gp 1 j p.2
  i : idx (gr 0) nx (xiF x) = i
  j : idx (gr 1) ny (etF x) = j
lemma Loc.c {i j p x} (L : Loc i j p x) : ce x = cel i j := by rw [ce,L.i,L.j]
lemma loc (H : Facts) {i j} {p : ℝ × ℝ} (hi : i < nx) (hj : j < ny) (m : p.1 ∈ Set.Ioo (0:ℝ) 1 ∧ p.2 ∈ Set.Ioo (0:ℝ) 1) (t) : Loc i j p (cy t (rzp i j p)) := by
  obtain ⟨a,b,c⟩ := gx_ H hi; obtain ⟨d,e,f⟩ := gy_ H hj
  --> a : 1 ≤ gr 0 i;  b : gr 0 i < gr 0 (i + 1);  c : gr 0 (i + 1) ≤ gr 0 nx;  d : -1 ≤ gr 1 j
  --> e : gr 1 j < gr 1 (j + 1);  f : gr 1 (j + 1) ≤ 1
  have u := gpm b m.1; have v := gpm e m.2
  --> u : gr 0 i < gp 0 i p.1 ∧ gp 0 i p.1 < gr 0 (i + 1)
  --> v : gr 1 j < gp 1 j p.2 ∧ gp 1 j p.2 < gr 1 (j + 1)
  obtain ⟨x,y⟩ := xicy t (a.trans u.1.le) (d.trans v.1.le) (v.2.le.trans f)
  --> x : xiF (cy t (rz (gp 0 i p.1) (gp 1 j p.2))) = gp 0 i p.1
  --> y : etF (cy t (rz (gp 0 i p.1) (gp 1 j p.2))) = gp 1 j p.2
  exact ⟨x.trans_le (u.2.le.trans c),x,y,by rw [rzp,x]; exact idxu (fun _ h => (gx_ H h).2.1) hi u,by rw [rzp,y]; /-> ⊢ idx (gr 1) ny (gp 1 j p.2) = j -/ exact idxu (fun _ h => (gy_ H h).2.1) hj v⟩
lemma cells2 (H : Facts) {F : Space → ℝ} (h : Integrable F) (z : ∀ x, ¬ Inn x → F x = 0) (c : ℕ → ℝ) (G : ℝ × ℝ → ℝ)
    (e : ∀ a q, 0 < q.1 → (∀ t, Inn (cy t q) ∧ ce (cy t q) = a) → ∫ t, F (cy t q) ∂I1 = c a*G q) : ∫ x, F x = ∑ j ∈ .range ny, ∑ i ∈ .range nx, WW i j*c (cel i j)*∫ p, Jp i j p*G (rzp i j p) ∂I2 := by
  obtain ⟨v,a,b⟩ := cells H h.restrict.hi
  --> v : ℕ → ℕ → ℝ
  --> a : ∫ (x : Space) in {x | Inn x}, F x = ∑ j ∈ Finset.range ny, ∑ i ∈ Finset.range nx, WW i j * v i j
  --> b : ∀ i < nx, ∀ j < ny, HI I2 (fun p => Jp i j p * ∫ (t : ℝ), F (cy t (rzp i j p)) ∂I1) (v i j)
  rw [← setIntegral_eq_integral_of_forall_compl_eq_zero (s := {x | Inn x}) z,a]
  --> ⊢ ∑ j ∈ Finset.range ny, ∑ i ∈ Finset.range nx, WW i j * v i j = …
  refine Finset.sum_congr rfl fun j hj => Finset.sum_congr rfl fun i hi => ?_
  --> j : ℕ;  hj : j ∈ Finset.range ny;  i : ℕ;  hi : i ∈ Finset.range nx
  --> ⊢ WW i j * v i j = WW i j * c (cel i j) * ∫ (p : ℝ × ℝ), Jp i j p * G (rzp i j p) ∂I2
  rw [Finset.mem_range] at hi hj
  --> hj : j < ny;  hi : i < nx
  rw [← (b i hi j hj).2,mul_assoc,← integral_const_mul (c _)]; congr 1; apply integral_congr_ae
  --> ⊢ (fun p => Jp i j p * ∫ (t : ℝ), F (cy t (rzp i j p)) ∂I1) =ᵐ[I2] fun a => c (cel i j) * (Jp i j a * G (rzp i j a))
  filter_upwards [aeI2] with p m
  --> p : ℝ × ℝ;  m : p.1 ∈ Set.Ioo 0 1 ∧ p.2 ∈ Set.Ioo 0 1
  --> ⊢ Jp i j p * ∫ (t : ℝ), F (cy t (rzp i j p)) ∂I1 = c (cel i j) * (Jp i j p * G (rzp i j p))
  rw [e _ _ (by have := omx H hi m.1; have := omy H hj m.2; unfold rzp rz; positivity) fun t => ⟨(loc H hi hj m t).inn,(loc H hi hj m t).c⟩]; /-> ⊢ Jp i j p * (c (cel i j) * G (rzp i j p)) = c (cel i j) * (Jp i j p * G (rzp i j p)) -/ ring
lemma wirt {f g : ℝ → ℝ} (d : ∀ t, HasDerivAt f (g t) t) (cg : Continuous g) (p : f 1 = f 0) (z : ∫ t, f t ∂I1 = 0) : (2*π)^2*∫ t, f t^2 ∂I1 ≤ ∫ t, g t^2 ∂I1 := by
  have cf : Continuous f := continuous_iff_continuousAt.2 fun t => (d t).continuousAt
  have P {f : ℝ → ℝ} (c : Continuous f) : HasSum (fun i => ‖fourierCoeffOn zero_lt_one (fun t => (f t : ℂ)) i‖^2) (∫ t, f t^2 ∂I1) := by
    simpa [I1i] using hasSum_sq_fourierCoeffOn (f := fun t => (f t : ℂ)) zero_lt_one ((memLp_two_iff_integrable_sq_norm (by fun_prop)).2 (Continuous.integrableOn_Ioc (by fun_prop)))
  refine hasSum_le (fun n => ?_) ((P cf).mul_left _) (P cg)
  --> n : ℤ
  --> ⊢ (2 * π) ^ 2 * ‖fourierCoeffOn ⋯ (fun t => ↑(f t)) n‖ ^ 2 ≤ ‖fourierCoeffOn ⋯ (fun t => ↑(g t)) n‖ ^ 2
  by_cases e : n = 0
  --> e : n = 0
  · rw [fourierCoeffOn_eq_integral]; /-> ⊢ (2 * π) ^ 2 * ‖(1 / (1 - 0)) • ∫ (x : ℝ) in 0..1, (fourier (-n)) ↑x • ↑(f x)‖ ^ 2 ≤ … -/ simp [e,intervalIntegral.integral_ofReal,I1i,z]
  --> e : ¬n = 0
  rw [fourierCoeffOn_of_hasDerivAt _ e (fun t _ => (d t).ofReal_comp) (Continuous.intervalIntegrable (by fun_prop) _ _),← mul_pow]
  --> ⊢ (2 * π * ‖1 / (-2 * ↑π * Complex.I * ↑n) * ((fourier (-n)) ↑0 * (↑(f 1) - ↑(f 0)) - (↑1 - ↑0) * …)‖) ^ 2 ≤ ‖fourierCoeffOn ⋯ (fun t => ↑(g t)) n‖ ^ 2
  gcongr
  --> ⊢ 2 * π * ‖1 / (-2 * ↑π * Complex.I * ↑n) * ((fourier (-n)) ↑0 * (↑(f 1) - ↑(f 0)) - (↑1 - ↑0) * fourierCoeffOn ⋯ (fun t => ↑(g t)) n)‖ ≤ ‖fourierCoeffOn ⋯ (fun t => ↑(g t)) n‖
  have : (1:ℝ) ≤ |(n:ℝ)| := by exact_mod_cast Int.one_le_abs e
  simp [p,abs_of_pos pi_pos]; field_simp; /-> ⊢ ‖fourierCoeffOn ⋯ (fun t => ↑(g t)) n‖ ≤ |↑n| * ‖fourierCoeffOn ⋯ (fun t => ↑(g t)) n‖ -/ nlinarith [norm_nonneg (fourierCoeffOn zero_lt_one (fun t => (g t : ℂ)) n)]
def cR (f : Space → ℝ) (t : ℝ) (p : ℝ × ℝ) : ℝ := cos (ag t)*DD (e3 0) f (cy t p)+sin (ag t)*DD (e3 1) f (cy t p)
def cT (f : Space → ℝ) (t : ℝ) (p : ℝ × ℝ) : ℝ := cos (ag t)*DD (e3 1) f (cy t p)-sin (ag t)*DD (e3 0) f (cy t p)
def cV (f : Space → ℝ) (t : ℝ) (p : ℝ × ℝ) : ℝ := f (cy t p)
def av (F : ℝ → ℝ × ℝ → ℝ) (p : ℝ × ℝ) : ℝ := ∫ t, F t p ∂I1
def pe (F : ℝ → ℝ × ℝ → ℝ) (t : ℝ) (p : ℝ × ℝ) : ℝ := F t p-av F p
lemma c1s {f : Space → ℝ} (T : TF f) : C1 (av (cV f)) (av (cR f)) (av (cV (DD (e3 2) f))) ∧ ∀ t, C1 (pe (cV f) t) (pe (cR f) t) (pe (cV (DD (e3 2) f)) t) := by
  have c := T.c; have cd := T.d
  --> c : Continuous f;  cd : ∀ (v : Space), Continuous (DD v f)
  let L (p t) := cR f t p • ContinuousLinearMap.fst ℝ ℝ ℝ+cV (DD (e3 2) f) t p • ContinuousLinearMap.snd ℝ ℝ ℝ
  have d (t p) : HasFDerivAt (cV f t) (L p t) p := by
    refine ((smd T.s (cy t p)).hasFDerivAt.comp p ((((hasFDerivAt_fst.mul_const (cos (ag t))).smul_const (e3 0)).fun_add ((hasFDerivAt_fst.mul_const (sin (ag t))).smul_const (e3 1))).fun_add (hasFDerivAt_snd.smul_const (e3 2)))).congr_fderiv ?_
    --> ⊢ fderiv ℝ f (cy t p) ∘SL ((cos (ag t) • ContinuousLinearMap.fst ℝ ℝ ℝ).smulRight (e3 0) + (sin (ag t) • ContinuousLinearMap.fst ℝ ℝ ℝ).smulRight (e3 1) + (ContinuousLinearMap.snd ℝ ℝ ℝ).smulRight (e3 2)) = L p t
    ext <;> simp [L,cR,cV,DD]
  have cL : Continuous (uncurry L) := by unfold uncurry L cR cV cy; /-> ⊢ Continuous fun a => (cos (ag a.2) * DD (e3 0) f ((a.1.1 * cos (ag a.2)) • e3 0 + (a.1.1 * sin (ag a.2)) • e3 1 + a.1.2 • e3 2) + sin (ag a.2) * DD (e3 1) f ((a.1.1 * cos (ag a.2)) • e3 0 + (a.1.1 * sin (ag a.2)) • e3 1 + a.1.2 • e3 2)) • ContinuousLinearMap.fst ℝ ℝ ℝ + DD (e3 2) f ((a.1.1 * cos (ag a.2)) • e3 0 + (a.1.1 * sin (ag a.2)) • e3 1 + a.1.2 • e3 2) • ContinuousLinearMap.snd ℝ ℝ ℝ -/ fun_prop
  have A : C1 (av (cV f)) (av (cR f)) (av (cV (DD (e3 2) f))) := by
    refine ⟨by unfold av cV cy; fun_prop,by unfold av cR cy; fun_prop,by unfold av cV cy; fun_prop,fun p => ?_⟩
    --> p : ℝ × ℝ
    --> ⊢ HasFDerivAt (av (cV f)) (av (cR f) p • ContinuousLinearMap.fst ℝ ℝ ℝ + av (cV (DD (e3 2) f)) p • ContinuousLinearMap.snd ℝ ℝ ℝ) p
    obtain ⟨C,b⟩ := ((isCompact_closedBall p 1).prod (isCompact_Icc (a := (0:ℝ)) (b := 1))).exists_bound_of_continuousOn cL.continuousOn
    --> C : ℝ;  b : ∀ x ∈ Metric.closedBall p 1 ×ˢ Set.Icc 0 1, ‖uncurry L x‖ ≤ C
    have i (p) := (hi1 (f := fun t => cV f t p) (by unfold cV cy; fun_prop)).1
    --> i : ∀ (p : ℝ × ℝ), Integrable (fun t => cV f t p) I1
    refine (hasFDerivAt_integral_of_dominated_of_fderiv_le (F' := L) (Metric.closedBall_mem_nhds p one_pos) (.of_forall fun p => (i p).1) (i p) (cL.uncurry_left p).aestronglyMeasurable ?_ (integrable_const C) (.of_forall fun t q _ => d t q)).congr_fderiv ?_
    --> ⊢ ∀ᵐ (a : ℝ) ∂I1, ∀ x ∈ Metric.closedBall p 1, ‖L x a‖ ≤ C
    · rw [I1c]; /-> ⊢ ∀ᵐ (a : ℝ) ∂volume.restrict (Set.Icc 0 1), ∀ x ∈ Metric.closedBall p 1, ‖L x a‖ ≤ C -/ filter_upwards [ae_restrict_mem measurableSet_Icc] with t m q n using b (q,t) ⟨n,m⟩
    --> ⊢ ∫ (a : ℝ), L p a ∂I1 = … + …
    · simp only [L]; rw [integral_add ((hi1 (by unfold cR cy; fun_prop)).1.smul_const _) ((hi1 (by unfold cV cy; fun_prop)).1.smul_const _),integral_smul_const,integral_smul_const]; /-> ⊢ (∫ (x : ℝ), cR f x p ∂I1) • ContinuousLinearMap.fst ℝ ℝ ℝ + (∫ (x : ℝ), cV (DD (e3 2) f) x p ∂I1) • ContinuousLinearMap.snd ℝ ℝ ℝ = … -/ rfl
  exact ⟨A,fun t => ⟨Continuous.sub (by unfold cV cy; fun_prop) A.f,Continuous.sub (by unfold cR cy; fun_prop) A.r,Continuous.sub (by unfold cV cy; fun_prop) A.z,fun p => ((d t p).sub (A.d p)).congr_fderiv (by ext <;> simp [L,pe])⟩⟩
lemma pe0 {F : ℝ → ℝ × ℝ → ℝ} (p) (c : Continuous fun t => F t p) : HI I1 (fun t => pe F t p) 0 := ((hi1 c).sub (hic (av F p))).cg (fun _ => rfl) (sub_self _)
lemma wirt2 {f : Space → ℝ} (T : TF f) (p) : ∫ t, pe (cV f) t p^2 ∂I1 ≤ p.1^2*∫ t, cT f t p^2 ∂I1 := by
  have c := T.c; have cd := T.d
  --> c : Continuous f;  cd : ∀ (v : Space), Continuous (DD v f)
  have := wirt (f := fun t => pe (cV f) t p) (g := fun t => (2*π)*(p.1*cT f t p)) (fun t => (((smd T.s (cy t p)).hasFDerivAt.comp_hasDerivAt t (((((agd t).cos.const_mul p.1).smul_const (e3 0)).fun_add (((agd t).sin.const_mul p.1).smul_const (e3 1))).add_const (p.2 • e3 2))).sub_const _).congr_deriv (by simp [cT,DD]; ring)) (by unfold cT cy; fun_prop) (by simp [pe,cV,cy,ag]) (pe0 p (by unfold cV cy; fun_prop)).2
  --> this : (2 * π) ^ 2 * ∫ (t : ℝ), pe (cV f) t p ^ 2 ∂I1 ≤ ∫ (t : ℝ), (2 * π * (p.1 * cT f t p)) ^ 2 ∂I1
  simp only [mul_pow,integral_const_mul] at this
  --> this : 2 ^ 2 * π ^ 2 * ∫ (t : ℝ), pe (cV f) t p ^ 2 ∂I1 ≤ 2 ^ 2 * π ^ 2 * (p.1 ^ 2 * ∫ (a : ℝ), cT f a p ^ 2 ∂I1)
  exact le_of_mul_le_mul_left this (by positivity)
lemma LDc0 {F R Z : ℝ → ℝ × ℝ → ℝ} (a : Continuous fun z : ℝ × ℝ × ℝ => F z.1 z.2) (b : Continuous fun z : ℝ × ℝ × ℝ => R z.1 z.2) (c : Continuous fun z : ℝ × ℝ × ℝ => Z z.1 z.2) (i j) : Continuous fun z : ℝ × ℝ × ℝ => LD 1 i j (F z.1) (R z.1) (Z z.1) z.2 := by
  have v (k) : Continuous fun t => vv i j (fun p => F t (rzp i j p)) k := by unfold vv; split <;> fun_prop
  obtain ⟨X,x,e⟩ : ∃ X : ℕ → ℝ → ℝ, (∀ r, Continuous (X r)) ∧ ∀ t r, xx i j (vv i j fun p => F t (rzp i j p)) r = X r t := ⟨fun r t => xx i j (vv i j fun p => F t (rzp i j p)) r,fun r => continuous_finset_sum _ fun k _ => continuous_const.mul (v k),fun _ _ => rfl⟩
  simp only [LD,Ld,ld,af,aff,e]; fun_prop
lemma LDc {f : Space → ℝ} (T : TF f) (i j) : Continuous fun z : ℝ × ℝ × ℝ => LD 1 i j (pe (cV f) z.1) (pe (cR f) z.1) (pe (cV (DD (e3 2) f)) z.1) z.2 := by
  have c := T.c; have cd := T.d
  --> c : Continuous f;  cd : ∀ (v : Space), Continuous (DD v f)
  apply LDc0 <;> simp only [pe,av,cV,cR,cy] <;> fun_prop
lemma tkr (H : Facts) {l} (h : l < nl) {k} (b : k ≤ nk l) : 0 ≤ tk l k ∧ tk l k ≤ 1 := by
  obtain ⟨x,y,m⟩ := (fact% H 4).2 l h
  --> x : tk l 0 = 0;  y : tk l (nk l) = 1;  m : ∀ k < nk l, tk l k < tk l (k + 1)
  have M {a b} (u : a ≤ b) (k : b ≤ nk l) : tk l a ≤ tk l b := by
    induction b,u using Nat.le_induction with
    --> k : a ≤ nk l  ⊢ tk l a ≤ tk l a
    | base => rfl
    --> ih : b ≤ nk l → tk l a ≤ tk l b;  k : b + 1 ≤ nk l  ⊢ tk l a ≤ tk l (b + 1)
    | succ b u ih => exact (ih (by omega)).trans (m b k).le
  exact ⟨x ▸ M (by omega) b,y ▸ M b le_rfl⟩
def ki (l : ℕ) (t : ℝ) : ℕ := idx (tk l) (nk l) (arccos (cos t)/π)
lemma nk0 (H : Facts) {l} (h : l < nl) : 0 < nk l := by
  obtain ⟨x,y,m⟩ := (fact% H 4).2 l h; /-> x : tk l 0 = 0;  y : tk l (nk l) = 1;  m : ∀ k < nk l, tk l k < tk l (k + 1) -/ exact Nat.pos_of_ne_zero fun e => by rw [e] at y; /-> y : tk l 0 = 1;  e : nk l = 0  ⊢ False -/ linarith
lemma bmn {α : Type} [MeasurableSpace α] {k : α → ℕ} {n} (m : Measurable k) (b : ∀ x, k x < n) (F : ℕ → α → ℝ) (h : ∀ i < n, BM (F i)) : BM fun x => F (k x) x := by
  have := BM.sum (.univ : Finset (Fin n)) (f := fun i x => (if k x = i then 1 else 0)*F i x) fun i => BM.mul ⟨Measurable.ite (m (measurableSet_singleton _)) measurable_const measurable_const,1,fun x => by beta_reduce; split_ifs <;> simp⟩ (h i i.2)
  --> this : BM fun x => ∑ i, (if k x = ↑i then 1 else 0) * F (↑i) x
  convert this using 2 with x
  --> x : α  ⊢ F (k x) x = ∑ i, (if k x = ↑i then 1 else 0) * F (↑i) x
  rw [← Finset.sum_range fun i => (if k x = i then 1 else 0)*F i x]; /-> ⊢ F (k x) x = ∑ i ∈ Finset.range n, (if k x = i then 1 else 0) * F i x -/ simp [b x]
lemma angi (H : Facts) {l} (h : l < nl) (F : ℕ → ℝ) (s : ℝ) : ∫ t, F (ki l (s-ag t)) ∂I1 = ∑ k ∈ .range (nk l), (tk l (k+1)-tk l k)*F k := by
  obtain ⟨x,y,m⟩ := (fact% H 4).2 l h
  --> x : tk l 0 = 0;  y : tk l (nk l) = 1;  m : ∀ k < nk l, tk l k < tk l (k + 1)
  let G (t : ℝ) := F (ki l (π*t))
  have B : BM G := bmn (k := fun t => ki l (π*t)) (by unfold ki; fun_prop) (fun _ => idxl _ _ (nk0 H h)) (fun k _ => F k) fun _ _ => .const _
  have I (a b) : IntervalIntegrable G volume a b := ⟨B.int,B.int⟩
  have P : Periodic G 2 := fun t => by simp [G,ki,mul_add,mul_comm π 2]
  have e (t) : F (ki l (s-ag t)) = G ((s/π+1)-2*t) := by simp only [G,ag]; congr 2; field_simp; /-> ⊢ s - π * (2 * t - 1) = s + π - 2 * π * t -/ ring
  have u := P.intervalIntegral_add_eq (s/π+1-2) (-1)
  --> u : ∫ (x : ℝ) in s / π + 1 - 2..s / π + 1 - 2 + 2, G x = ∫ (x : ℝ) in -1..-1 + 2, G x
  have v := intervalIntegral.integral_comp_neg (a := 0) (b := 1) G
  --> v : ∫ (x : ℝ) in 0..1, G (-x) = ∫ (x : ℝ) in -1..-0, G x
  simp only [show ∀ t, G (-t) = G t by simp [G,ki],neg_zero] at v
  --> v : ∫ (x : ℝ) in 0..1, G x = ∫ (x : ℝ) in -1..0, G x
  rw [sub_add_cancel,show (-1:ℝ)+2 = 1 by norm_num] at u
  --> u : ∫ (x : ℝ) in s / π + 1 - 2..s / π + 1, G x = ∫ (x : ℝ) in -1..1, G x
  simp only [e]; rw [← I1i,intervalIntegral.integral_comp_sub_mul _ two_ne_zero,mul_one,mul_zero,sub_zero,u,← intervalIntegral.integral_add_adjacent_intervals (I _ 0) (I _ _),← v,← two_mul,smul_eq_mul,inv_mul_cancel_left₀ two_ne_zero]
  --> ⊢ ∫ (x : ℝ) in 0..1, G x = ∑ k ∈ Finset.range (nk l), (tk l (k + 1) - tk l k) * F k
  have w := intervalIntegral.sum_integral_adjacent_intervals (a := tk l) (n := nk l) fun _ _ => I _ _
  --> w : ∑ k ∈ Finset.range (nk l), ∫ (x : ℝ) in tk l k..tk l (k + 1), G x = ∫ (x : ℝ) in tk l 0..tk l (nk l), G x
  rw [x,y] at w; rw [← w]; refine Finset.sum_congr rfl fun k hk => ?_
  --> w : ∑ k ∈ Finset.range (nk l), ∫ (x : ℝ) in tk l k..tk l (k + 1), G x = ∫ (x : ℝ) in 0..1, G x;  k : ℕ
  --> hk : k ∈ Finset.range (nk l)
  --> ⊢ ∫ (x : ℝ) in tk l k..tk l (k + 1), G x = (tk l (k + 1) - tk l k) * F k
  rw [Finset.mem_range] at hk
  --> hk : k < nk l
  rw [intervalIntegral.integral_of_le (m k hk).le,integral_Ioc_eq_integral_Ioo,setIntegral_congr_fun measurableSet_Ioo (g := fun _ => F k)]
  --> ⊢ ∫ (x : ℝ) in Set.Ioo (tk l k) (tk l (k + 1)), F k ∂volume = (tk l (k + 1) - tk l k) * F k
  · simp [(m k hk).le]
  --> ⊢ Set.EqOn G (fun x => F k) (Set.Ioo (tk l k) (tk l (k + 1)))
  intro t n; refine congrArg F (idxu m hk ?_)
  --> t : ℝ;  n : t ∈ Set.Ioo (tk l k) (tk l (k + 1))
  --> ⊢ tk l k < arccos (cos (π * t)) / π ∧ arccos (cos (π * t)) / π < tk l (k + 1)
  rwa [arccos_cos (mul_nonneg pi_pos.le ((tkr H h hk.le).1.trans n.1.le)) (mul_le_of_le_one_right pi_pos.le (n.2.le.trans (tkr H h hk).2)),mul_div_cancel_left₀ _ pi_ne_zero]
lemma angs (H : Facts) {l} (h : l < nl) (t) : ∃ p : Sy, tmid l (ki l t)+trad l (ki l t)*p.v = 1-cos t := by
  obtain ⟨x,y,m⟩ := (fact% H 4).2 l h
  --> x : tk l 0 = 0;  y : tk l (nk l) = 1;  m : ∀ k < nk l, tk l k < tk l (k + 1)
  have k : ki l t < nk l := idxl _ _ (nk0 H h)
  obtain ⟨a,b⟩ := idxs (f := tk l) (x := arccos (cos t)/π) (nk0 H h) (by rw [x]; exact div_nonneg (arccos_nonneg _) pi_pos.le) (by rw [y]; /-> ⊢ arccos (cos t) / π ≤ 1 -/ exact (div_le_one pi_pos).2 (arccos_le_pi _))
  --> a : tk l (idx (tk l) (nk l) (arccos (cos t) / π)) ≤ arccos (cos t) / π
  --> b : arccos (cos t) / π ≤ tk l (idx (tk l) (nk l) (arccos (cos t) / π) + 1)
  have a := cos_le_cos_of_nonneg_of_le_pi (mul_nonneg pi_pos.le (tkr H h k.le).1) (arccos_le_pi _) ((le_div_iff₀' pi_pos).1 a)
  --> a : cos (arccos (cos t)) ≤ cos (π * tk l (ki l t))
  have b := cos_le_cos_of_nonneg_of_le_pi (arccos_nonneg _) (mul_le_of_le_one_right pi_pos.le (tkr H h (k := ki l t+1) k).2) ((div_le_iff₀' pi_pos).1 b)
  --> b : cos (π * tk l (ki l t + 1)) ≤ cos (arccos (cos t))
  rw [cos_arccos (neg_one_le_cos _) (cos_le_one _)] at a b
  --> a : cos t ≤ cos (π * tk l (ki l t));  b : cos (π * tk l (ki l t + 1)) ≤ cos t
  obtain ⟨p,u,v⟩ := intermediate_value_Icc (show (-1:ℝ) ≤ 1 by norm_num) (f := fun p => tmid l (ki l t)+trad l (ki l t)*p) (by fun_prop) (a := -1) (show 1-cos t ∈ _ from by simp only [tmid,trad]; /-> ⊢ 1 - cos t ∈ Set.Icc (1 - (cos (π * tk l (ki l t)) + cos (π * tk l (ki l t + 1))) / 2 + (cos (π * tk l (ki l t)) - cos (π * tk l (ki l t + 1))) / 2 * -1) (1 - (cos (π * tk l (ki l t)) + cos (π * tk l (ki l t + 1))) / 2 + (cos (π * tk l (ki l t)) - cos (π * tk l (ki l t + 1))) / 2 * 1) -/ constructor <;> linarith)
  --> p : ℝ;  u : p ∈ Set.Icc (-1) 1;  v : (fun p => tmid l (ki l t) + trad l (ki l t) * p) p = 1 - cos t
  exact ⟨⟨p,abs_le.2 u⟩,v⟩
end
end F_Q
section F_R
open MeasureTheory Filter Topology Function Numerics
noncomputable section
open Real
instance (x) : Decidable (Inn x) := Classical.dec _
lemma good (H : Facts) {a : ℝ} (h : a^2 ≤ 0.000000000001) {x} (I : Inn x) {i j} (hi : idx (gr 0) nx (xiF x) = i) (hj : idx (gr 1) ny (etF x) = j) :
    Good a i j (2*((xiF x-gr 0 i)/hh 0 i)-1) (2*((etF x-gr 1 j)/hh 1 j)-1) (xiF x) (etF x) (rho x) (x 2) := by
  obtain ⟨g0,_,g1,g2,p1,p2,n,_⟩ := fact% H 2
  --> g0 : gr 0 0 = 1;  left✝ : 100000000 ≤ gr 0 nx;  g1 : gr 1 0 = -1;  g2 : gr 1 ny = 1
  --> p1 : ∀ i < nx, 0 < hh 0 i;  p2 : ∀ i < ny, 0 < hh 1 i;  n : ∀ i < nx, ∀ j < ny, 0 < nsc i j
  --> right✝ : ∀ i < nx, ∀ j < ny, cel i j < na
  replace n := n i (hi ▸ idxl _ _ (nxy H).1) j (hj ▸ idxl _ _ (nxy H).2)
  --> n : 0 < nsc i j
  have n' : (0:ℝ) < (nsc i j) := Nat.cast_pos.2 n
  have S {e l y} (p : 0 < hh e l) (m : gr e l ≤ y ∧ y ≤ gr e (l+1)) : ∃ u < (nsc i j), ∃ p : Sy, 2*((y-gr e l)/hh e l)-1 = (2*(u:ℝ)+1+p.v)/(nsc i j)-1 := by
    have a := div_nonneg (sub_nonneg.2 m.1) p.le
    --> h : a✝ ^ 2 ≤ 1e-12;  a : 0 ≤ (y - gr e l) / hh e l
    have b : (y-gr e l)/hh e l ≤ 1 := (div_le_one p).2 (sub_le_sub_right m.2 _)
    generalize (y-gr e l)/hh e l = t at *
    --> t : ℝ;  a : 0 ≤ t;  b : t ≤ 1  ⊢ ∃ u < nsc i j, ∃ p, 2 * t - 1 = (2 * ↑u + 1 + p.v) / ↑(nsc i j) - 1
    obtain ⟨c,d⟩ := idxs (f := fun k => k) (x := (nsc i j)*t) n (by simpa using mul_nonneg n'.le a) (mul_le_of_le_one_right n'.le b)
    --> c : ↑(idx (fun k => ↑k) (nsc i j) (↑(nsc i j) * t)) ≤ ↑(nsc i j) * t
    --> d : ↑(nsc i j) * t ≤ ↑(idx (fun k => ↑k) (nsc i j) (↑(nsc i j) * t) + 1)
    push_cast at d
    --> d : ↑(nsc i j) * t ≤ ↑(idx (fun k => ↑k) (nsc i j) (↑(nsc i j) * t)) + 1
    exact ⟨_,idxl (fun k => k) ((nsc i j)*t) n,⟨2*((nsc i j)*t-idx (fun k => k) (nsc i j) ((nsc i j)*t))-1,abs_le.2 ⟨by linarith,by linarith⟩⟩,by field_simp; /-> ⊢ (2 * t - 1) * ↑(nsc i j) = 2 * ↑(idx (fun k => ↑k) (nsc i j) (t * ↑(nsc i j))) + 1 + (2 * (t * ↑(nsc i j) - ↑(idx (fun k => ↑k) (nsc i j) (t * ↑(nsc i j)))) - 1) - ↑(nsc i j) -/ ring⟩
  have li : i < nx := hi ▸ idxl _ _ (nxy H).1; have lj : j < ny := hj ▸ idxl _ _ (nxy H).2
  have p1 := p1 i li; have p2 := p2 j lj
  --> p1 : 0 < hh 0 i;  p2 : 0 < hh 1 j
  obtain ⟨u,hu,p,hp⟩ := S p1 (hi ▸ idxs (nxy H).1 (g0.trans_le (xrng x).1) I)
  --> u : ℕ;  hu : u < nsc i j;  p : Sy
  --> hp : 2 * ((xiF x - gr 0 i) / hh 0 i) - 1 = (2 * ↑u + 1 + p.v) / ↑(nsc i j) - 1
  obtain ⟨v,hv,q,hq⟩ := S p2 (hj ▸ idxs (nxy H).2 (g1.trans_le (xrng x).2.1) ((xrng x).2.2.trans g2.ge))
  --> v : ℕ;  hv : v < nsc i j;  q : Sy
  --> hq : 2 * ((etF x - gr 1 j) / hh 1 j) - 1 = (2 * ↑v + 1 + q.v) / ↑(nsc i j) - 1
  exact subc_ok p q hp hq (by field_simp; ring) (by field_simp; ring) (geo H h x) ((fact% H 3) i li j lj u hu v hv)
abbrev lP (x : Space) := lcp (ce x) (xiF x)
abbrev lQ (x : Space) := lcq (ce x) (etF x)
lemma z12 : (0:ℝ)^2 ≤ 0.000000000001 := by norm_num
lemma lPb (H : Facts) {x} (I : Inn x) : |lP x| ≤ 1 := (good H z12 I rfl rfl).p
lemma lQb (H : Facts) {x} (I : Inn x) : |lQ x| ≤ 1 := (good H z12 I rfl rfl).q
def uu (x : Space) : ℝ := if Inn x then cF (ce x) 5 (lP x) (lQ x) else -umax-0.0002
def FT (m r : ℕ) (x : Space) : ℝ := if Inn x then Ft m (ce x) r (lP x) (lQ x) else 0
def KK (x y : Space) : ℝ := ∑ m ∈ .range 4, (∑ r ∈ .range (rk m), FT m r x*FT m r y)*cos (m*(az x-az y))
def LF (x : Space) : ℝ := ∑ r ∈ .range (rk 0), 10*fin0 r*FT 0 r x+∑ r ∈ .range (rk 0), 5*fin0 r^2
def UE (x : Space) : ℝ := 9*uu x-1/2*∑ m ∈ .range 4, ∑ r ∈ .range (rk m), FT m r x^2-LF x
lemma UEge (H : Facts) {x} (I : Inn x) : uE (ce x) (xiF x) (etF x) ≤ UE x := by
  have this (m r) : 1/2*FT m r x^2 ≤ (Fc m (ce x) r 0^2+Fr (ce x) (off m+r)^2)/2+Fc m (ce x) r 0*Fc m (ce x) r 1*lP x+Fc m (ce x) r 0*Fc m (ce x) r 2*lQ x := by
    have := (abs_le.1 (abp (Ft_en m (ce x) r ⟨_,lPb H I⟩ ⟨_,lQb H I⟩) 2)).2
    --> this : (Ft m (ce x) r { v := lP x, b := ⋯ }.v { v := lQ x, b := ⋯ }.v - Fc m (ce x) r 0) ^ 2 ≤ Fr (ce x) (off m + r) ^ 2
    simp only [FT,if_pos I,Ft,aff] at this ⊢; /-> this : (Fc m (ce x) r 0 + Fc m (ce x) r 1 * lP x + Fc m (ce x) r 2 * lQ x - Fc m (ce x) r 0) ^ 2 ≤ Fr (ce x) (off m + r) ^ 2  ⊢ 1 / 2 * (Fc m (ce x) r 0 + Fc m (ce x) r 1 * lP x + Fc m (ce x) r 2 * lQ x) ^ 2 ≤ … -/ linarith
  have := Finset.sum_le_sum (s := .range 4) fun m _ => Finset.sum_le_sum (s := .range (rk m)) fun r _ => this m r
  --> this : ∑ i ∈ Finset.range 4, ∑ i_1 ∈ Finset.range (rk i), 1 / 2 * FT i i_1 x ^ 2 ≤ ∑ i ∈ Finset.range 4, ∑ i_1 ∈ Finset.range (rk i), ((Fc i (ce x) i_1 0 ^ 2 + Fr (ce x) (off i + i_1) ^ 2) / 2 + Fc i (ce x) i_1 0 * Fc i (ce x) i_1 1 * lP x + Fc i (ce x) i_1 0 * Fc i (ce x) i_1 2 * lQ x)
  simp only [Finset.sum_add_distrib,← Finset.sum_mul,← Finset.mul_sum,lP,lQ] at this
  --> this : 1 / 2 * ∑ i ∈ Finset.range 4, ∑ i_1 ∈ Finset.range (rk i), FT i i_1 x ^ 2 ≤ ∑ x_1 ∈ Finset.range 4, ∑ x_2 ∈ Finset.range (rk x_1), (Fc x_1 (ce x) x_2 0 ^ 2 + Fr (ce x) (off x_1 + x_2) ^ 2) / 2 + (∑ i ∈ Finset.range 4, ∑ i_1 ∈ Finset.range (rk i), …) * lcp (ce x) (xiF x) + (∑ i ∈ Finset.range 4, ∑ i_1 ∈ Finset.range (rk i), …) * lcq (ce x) (etF x)
  rw [UE,show LF x = _ from by simp only [LF,FT,if_pos I,Ft,aff,mul_add,← mul_assoc,Finset.sum_add_distrib,← Finset.sum_mul]; /-> ⊢ ∑ x_1 ∈ Finset.range (rk 0), 10 * fin0 x_1 * Fc 0 (ce x) x_1 0 + (∑ i ∈ Finset.range (rk 0), 10 * fin0 i * Fc 0 (ce x) i 1) * lP x + (∑ i ∈ Finset.range (rk 0), 10 * fin0 i * Fc 0 (ce x) i 2) * lQ x + ∑ r ∈ Finset.range (rk 0), 5 * fin0 r ^ 2 = ?m.192 -/ rfl]
  --> ⊢ uE (ce x) (xiF x) (etF x) ≤ 9 * uu x - 1 / 2 * ∑ m ∈ Finset.range 4, ∑ r ∈ Finset.range (rk m), FT m r x ^ 2 - (∑ x_1 ∈ Finset.range (rk 0), 10 * fin0 x_1 * Fc 0 (ce x) x_1 0 + (∑ i ∈ Finset.range (rk 0), 10 * fin0 i * Fc 0 (ce x) i 1) * lP x + (∑ i ∈ Finset.range (rk 0), 10 * fin0 i * Fc 0 (ce x) i 2) * lQ x + ∑ r ∈ Finset.range (rk 0), 5 * fin0 r ^ 2)
  simp only [uE,uu,if_pos I,ue,aff,cF,if_true,one_ne_zero,OfNat.ofNat_ne_zero,if_false,lP,lQ]; linarith
lemma nR : ‖RA‖ = 1.274 ∧ ‖RB‖ = 1.274 := by constructor <;> rw [← sq_eq_sq₀ (norm_nonneg _) (by norm_num),nsq] <;> simp [RA,RB]
lemma outn (H : Facts) {x} (I : ¬ Inn x) : 120000000 ≤ ‖x‖ := by
  linarith [not_le.1 I,(fact% H 2).2.1,(nAB x).1,(nAB x).2,norm_sub_le x RA,norm_sub_le x RB,nR.1,nR.2]
lemma sffar {x : Space} (h : 110000000 ≤ ‖x‖) {c : ℝ} (k : |c| ≤ 10) (b) : 100000000 ≤ sf c b x := by
  have a : ‖x-c • e3 2‖ ≤ sf c b x := le_sqrt_of_sq_le (by simp [nsq,e3a,sq_nonneg])
  have : ‖c • e3 2‖ = |c| := by simp [norm_smul,e3]
  linarith [norm_sub_norm_le x (c • e3 2)]
lemma qfar (H : Facts) {x : Space} (h : 110000000 ≤ ‖x‖) (k) (m : k < nc) : |qk k x| ≤ 0.00000001 :=
  (abs_of_pos (qfp _ (cb0 H m) x)).trans_le ((inv_anti₀ (by norm_num) (sffar h ((fact% H 0).2.2 k m).2 _)).trans (by norm_num))
lemma DQfar (H : Facts) {x : Space} (h : 110000000 ≤ ‖x‖) (v : Space) : -0.01*‖v‖^2 ≤ DQ x v := by
  linarith [(abs_le.1 (DQb H (qfar H h) v)).1,mul_le_mul_of_nonneg_right (fact% H 1).2.1 (sq_nonneg ‖v‖)]
def Sa (a : ℝ) : Prop := 0 < a ∧ a^2 ≤ 0.000000000001
lemma ggT {a} (h : Sa a) (x) : gF (sT a (rho x) (x 2)) (rho x) (x 2) ≤ gg a x := by
  have : sA a (rho x) (x 2) ≤ sT a (rho x) (x 2) := sqrt_le_sqrt (le_max_left _ _)
  have p : 0 < sA a (rho x) (x 2) := by rw [sAe]; /-> ⊢ 0 < sf 0 a x -/ exact sfp _ h.1 _
  unfold gg gF; /-> ⊢ gz + fG (rho x) (x.ofLp 2) + 2 * (sT a (rho x) (x.ofLp 2))⁻¹ + 40 * (sA 0.15 (rho x) (x.ofLp 2) - sT a (rho x) (x.ofLp 2)) ≤ gz + fG (rho x) (x.ofLp 2) + 2 * (sA a (rho x) (x.ofLp 2))⁻¹ + 40 * (sA 0.15 (rho x) (x.ofLp 2) - sA a (rho x) (x.ofLp 2)) -/ gcongr
lemma ggfar (H : Facts) {a} (h : Sa a) {x} (I : ¬ Inn x) : 0 ≤ gg a x ∧ lam+gg a x ≤ 20 := by
  have f : 110000000 ≤ ‖x‖ := by linarith [outn H I]
  obtain ⟨_,_,_,l,_,_,_,g,_⟩ := fact% H 1
  --> left✝⁵ : LG ≤ 10000;  left✝⁴ : Lx 1e-8 ≤ 1e-2;  left✝³ : 0.1 ≤ lam;  l : lam + 2 * gz ≤ 10
  --> left✝² : 0 ≤ umax;  left✝¹ : mu + 9 * umax + 4e-3 + ∑ r ∈ Finset.range (rk 0), 5 * fin0 r ^ 2 ≤ 0
  --> left✝ : ∑ k ∈ Finset.range nc, (|cen k 2| + |bet k| * 10) ≤ 10000
  --> g : ∑ k ∈ Finset.range nc, (|cen k 4| * 1e-8 + |cen k 5| * 1e-8 ^ 3 + |cen k 6| * 1e-8 ^ 2) ≤ gz
  --> right✝ : ∑ k ∈ Finset.range nc, (|l5 k| * 1e-8 ^ 5 + |l7 k| * 1e-8 ^ 7 + |l8 k| * 1e-8 ^ 6) ≤ 1e-3
  have G : |fG (rho x) (x 2)| ≤ gz := le_trans (absum fun k m => abc (aba (aba (abm (abr (cen k 4)) (qfar H f k m)) (abm (abr (cen k 5)) (abp (qfar H f k m) 3))) (abm (abm (abr (cen k 6)) (abp (qfar H f k m) 2)) (tq2 (cen k 0) (cb0 H m) 2 x))) (by simp [qqe,tc,e3a]; ring) (by ring)) g
  have s := sffar f (c := 0) (by simp) a
  --> s : 100000000 ≤ sf 0 a x
  have u : sf 0 a x ≤ sf 0 0.15 x := sqrt_le_sqrt (by linarith [h.2])
  have e : sf 0 a x^2 = _ := sq_sqrt (by positivity)
  --> e : sf 0 a x ^ 2 = x.ofLp 0 ^ 2 + x.ofLp 1 ^ 2 + (x.ofLp 2 - 0) ^ 2 + a ^ 2
  have v : sf 0 0.15 x ≤ sf 0 a x+0.15 := sqrt_le_iff.2 ⟨by positivity,by linarith [sq_nonneg a]⟩
  have i := inv_pos.2 (sfp 0 h.1 x); have j := inv_anti₀ (by norm_num) s
  --> i : 0 < (sf 0 a x)⁻¹;  j : (sf 0 a x)⁻¹ ≤ 100000000⁻¹
  simp only [gg,gF,sAe]; /-> ⊢ 0 ≤ gz + fG (rho x) (x.ofLp 2) + 2 * (sf 0 a x)⁻¹ + 40 * (sf 0 0.15 x - sf 0 a x) ∧ lam + (gz + fG (rho x) (x.ofLp 2) + 2 * (sf 0 a x)⁻¹ + 40 * (sf 0 0.15 x - sf 0 a x)) ≤ 20 -/ constructor <;> linarith [(abs_le.1 G).1,(abs_le.1 G).2]
lemma gg0 (H : Facts) {a} (h : Sa a) (x) : 0 ≤ gg a x := by
  by_cases I : Inn x; /-> I : Inn x -/ exacts [(good H h.2 I rfl rfl).g0.trans (ggT h x),(ggfar H h I).1]
def nuF (R x : Space) : ℝ := inner ℝ (x-R) (XX x)/‖x-R‖^2
lemma nuFb (H : Facts) {R} (z : XX R = 0) (x) : |nuF R x| ≤ 10000 := by
  rw [nuF,abs_div,abs_sq]; refine div_le_of_le_mul₀ (sq_nonneg _) (by norm_num) ?_
  --> ⊢ |inner ℝ (x - R) (XX x)| ≤ 10000 * ‖x - R‖ ^ 2
  simpa only [z,sub_zero] using (Xlip H x R).trans (mul_le_mul_of_nonneg_right (fact% H 1).1 (sq_nonneg _))
def UU (a : ℝ) (x : Space) : ℝ := -6*((lam+gg a x+nuF RA x)/‖x-RA‖+(lam+gg a x+nuF RB x)/‖x-RB‖)+uR (sA a (rho x) (x 2)) (rho x) (x 2)
def hd (a : ℝ) (x : Space) (u : ℝ) (v : Fin 3 → ℝ) : ℝ := (lam+gg a x)/2*(∑ k, v k^2)+DQ x v+(UU a x+UE x-mu)*u^2
lemma hdfar (H : Facts) {a} (h : Sa a) {x} (I : ¬ Inn x) (u v) : 0 ≤ hd a x u v := by
  have f : 110000000 ≤ ‖x‖ := by linarith [outn H I]
  obtain ⟨_,_,l,_,_,m,_,_,g⟩ := fact% H 1
  --> left✝⁵ : LG ≤ 10000;  left✝⁴ : Lx 1e-8 ≤ 1e-2;  l : 0.1 ≤ lam;  left✝³ : lam + 2 * gz ≤ 10
  --> left✝² : 0 ≤ umax;  m : mu + 9 * umax + 4e-3 + ∑ r ∈ Finset.range (rk 0), 5 * fin0 r ^ 2 ≤ 0
  --> left✝¹ : ∑ k ∈ Finset.range nc, (|cen k 2| + |bet k| * 10) ≤ 10000
  --> left✝ : ∑ k ∈ Finset.range nc, (|cen k 4| * 1e-8 + |cen k 5| * 1e-8 ^ 3 + |cen k 6| * 1e-8 ^ 2) ≤ gz
  --> g : ∑ k ∈ Finset.range nc, (|l5 k| * 1e-8 ^ 5 + |l7 k| * 1e-8 ^ 7 + |l8 k| * 1e-8 ^ 6) ≤ 1e-3
  obtain ⟨g0,g1⟩ := ggfar H h I
  --> g0 : 0 ≤ gg a x;  g1 : lam + gg a x ≤ 20
  refine add_nonneg ?_ (mul_nonneg ?_ (sq_nonneg _))
  --> ⊢ 0 ≤ (lam + gg a x) / 2 * ∑ k, v k ^ 2 + DQ x v
  · have := DQfar H f (WithLp.toLp 2 v); simp only [nsq] at this
    --> this : -1e-2 * (v 0 ^ 2 + v 1 ^ 2 + v 2 ^ 2) ≤ DQ x v
    rw [Fin.sum_univ_three]; /-> ⊢ 0 ≤ (lam + gg a x) / 2 * (v 0 ^ 2 + v 1 ^ 2 + v 2 ^ 2) + DQ x v -/ linarith [mul_nonneg (show 0 ≤ (lam+gg a x)/2-0.01 by linarith) (show 0 ≤ v 0^2+v 1^2+v 2^2 by positivity)]
  --> ⊢ 0 ≤ UU a x + UE x - mu
  have G : |fL (rho x) (x 2)| ≤ 0.001 := le_trans (absum fun k m => abc (aba (aba (abm (abr (l5 k)) (abp (qfar H f k m) 5)) (abm (abr (l7 k)) (abp (qfar H f k m) 7))) (abm (abm (abr (l8 k)) (abp (qfar H f k m) 6)) (tq2 (cen k 0) (cb0 H m) 2 x))) (by simp [qqe,tc,e3a]; ring) (by ring)) g
  have n {R} (z : XX R = 0) (r : ‖R‖ = 1.274) : (lam+gg a x+nuF R x)/‖x-R‖ ≤ 0.0001 := div_le_of_le_mul₀ (norm_nonneg _) (by norm_num) (by linarith [norm_sub_norm_le x R,(abs_le.1 (nuFb H z x)).2])
  have i := inv_pos.2 (sfp 0 h.1 x); have j := inv_anti₀ (by norm_num) (sffar f (c := 0) (by simp) 0.15)
  --> i : 0 < (sf 0 a x)⁻¹;  j : (sf 0 0.15 x)⁻¹ ≤ 100000000⁻¹
  have k := pow_le_pow_left₀ (inv_pos.2 (sfp 0 (by norm_num) x)).le j 3
  --> k : (sf 0 0.15 x)⁻¹ ^ 3 ≤ 100000000⁻¹ ^ 3
  simp only [UU,uR,sAe,UE,LF,uu,FT,if_neg I,mul_zero,zero_pow two_ne_zero,Finset.sum_const_zero]
  --> ⊢ 0 ≤ -6 * ((lam + gg a x + nuF RA x) / ‖x - RA‖ + (lam + gg a x + nuF RB x) / ‖x - RB‖) + (20 * (sf 0 a x)⁻¹ - 20 * (sf 0 0.15 x)⁻¹ - 0.225 * (sf 0 0.15 x)⁻¹ ^ 3 - fL (rho x) (x.ofLp 2) / 4) + (9 * (-umax - 2e-4) - 0 - (0 + ∑ r ∈ Finset.range (rk 0), 5 * fin0 r ^ 2)) - mu
  linarith [n (XV H).a nR.1,n (XV H).b nR.2,(abs_le.1 G).2]
lemma UUge {a} (h : Sa a) {x} (p : 1 < xiF x) : JU (sT a (rho x) (x 2)) (xiF x) (etF x) (rho x) (x 2) ≤ JJ (xiF x) (etF x)*UU a x := by
  obtain ⟨_,b,c⟩ := xrng x
  --> left✝ : 1 ≤ xiF x;  b : -1 ≤ etF x;  c : etF x ≤ 1
  have z : 1.274*xiF x*etF x = x 2 := congrArg Prod.snd (xrz x)
  have u : xiF x-etF x ≠ 0 := by linarith
  have v : xiF x+etF x ≠ 0 := by linarith
  rw [show JJ (xiF x) (etF x)*UU a x = JU (sA a (rho x) (x 2)) (xiF x) (etF x) (rho x) (x 2) by simp only [UU,nuF,fNe,nAB,JU,JJ,gg]; field_simp; ring,sT]
  --> ⊢ JU (√(max (rho x ^ 2 + x.ofLp 2 ^ 2 + a ^ 2) 16e-4)) (xiF x) (etF x) (rho x) (x.ofLp 2) ≤ JU (sA a (rho x) (x.ofLp 2)) (xiF x) (etF x) (rho x) (x.ofLp 2)
  rcases le_total 0.0016 (rho x^2+x 2^2+a^2) with m|m
  --> m : 16e-4 ≤ rho x ^ 2 + x.ofLp 2 ^ 2 + a ^ 2
  · rw [max_eq_left m]; /-> ⊢ JU (√(rho x ^ 2 + x.ofLp 2 ^ 2 + a ^ 2)) (xiF x) (etF x) (rho x) (x.ofLp 2) ≤ … -/ rfl
  --> m : rho x ^ 2 + x.ofLp 2 ^ 2 + a ^ 2 ≤ 16e-4
  rw [max_eq_right m,show (0.0016:ℝ) = 0.04^2 by norm_num,sqrt_sq (by norm_num)]
  --> ⊢ JU 4e-2 (xiF x) (etF x) (rho x) (x.ofLp 2) ≤ JU (sA a (rho x) (x.ofLp 2)) (xiF x) (etF x) (rho x) (x.ofLp 2)
  have s0 : 0 < sA a (rho x) (x 2) := by rw [sAe]; exact sfp _ h.1 _
  have s1 : sA a (rho x) (x 2) ≤ 0.04 := sqrt_le_iff.2 ⟨by norm_num,by linarith⟩
  generalize sA a (rho x) (x 2) = s at *
  --> s : ℝ;  s0 : 0 < s;  s1 : s ≤ 4e-2
  --> ⊢ JU 4e-2 (xiF x) (etF x) (rho x) (x.ofLp 2) ≤ JU s (xiF x) (etF x) (rho x) (x.ofLp 2)
  have e : etF x^2 ≤ 0.001 := by rw [← z] at m; /-> m : rho x ^ 2 + (1.274 * xiF x * etF x) ^ 2 + a ^ 2 ≤ 16e-4 -/ linarith [sq_nonneg a,sq_nonneg (rho x),mul_nonneg (sq_nonneg (etF x)) (show 0 ≤ xiF x^2-1 by nlinarith)]
  have j : 12*1.274*xiF x ≤ 9.5*JJ (xiF x) (etF x) := by unfold JJ; /-> ⊢ 12 * 1.274 * xiF x ≤ 9.5 * (1.274 ^ 2 * (xiF x ^ 2 - etF x ^ 2)) -/ linarith [sq_nonneg (xiF x-1)]
  have i : 50-625*s ≤ s⁻¹ := by rw [← one_div,le_div_iff₀ s0]; /-> ⊢ (50 - 625 * s) * s ≤ 1 -/ linarith [sq_nonneg (25*s-1)]
  simp only [JU,gF,uR]
  linarith [mul_nonneg (sub_nonneg.2 i) (show 0 ≤ 20*JJ (xiF x) (etF x)-24*1.274*xiF x by linarith),mul_nonneg (sub_nonneg.2 s1) (show 0 ≤ 625*(20*JJ (xiF x) (etF x)-24*1.274*xiF x)-480*1.274*xiF x by linarith)]
lemma DQc (H : Facts) {x : Space} {t} (e : x 0 = rho x*cos t ∧ x 1 = rho x*sin t) (v : Fin 3 → ℝ) (k : ℝ) : k*(∑ l, v l^2)+DQ x v = (Drr (rho x) (x 2)+k)*(cos t*v 0+sin t*v 1)^2+2*Drz (rho x) (x 2)*(cos t*v 0+sin t*v 1)*v 2+(Dzz (rho x) (x 2)+k)*v 2^2+(fP (rho x) (x 2)+k)*(cos t*v 1-sin t*v 0)^2 := by
  simp only [DQe H,e,Fin.sum_univ_three,Drr,Drz,Dzz]; linear_combination (-(fP (rho x) (x 2)+k)*(v 0^2+v 1^2))*sin_sq_add_cos_sq t
lemma Arot {x y} (j : JJ x y = cA x y^2+cB x y^2) (p : 0 < JJ x y) (g r z R Z : ℝ) : A11 g x y r z*(cA x y*R+cB x y*Z)^2+2*A12 x y r z*(cA x y*R+cB x y*Z)*(cA x y*Z-cB x y*R)+A22 g x y r z*(cA x y*Z-cB x y*R)^2 = JJ x y*((Drr r z+(lam+g)/2)*R^2+2*Drz r z*R*Z+(Dzz r z+(lam+g)/2)*Z^2) := by
  unfold A11 A12 A22; rw [j] at *; field_simp; /-> j : cA x y ^ 2 + cB x y ^ 2 = cA x y ^ 2 + cB x y ^ 2;  p : 0 < cA x y ^ 2 + cB x y ^ 2  ⊢ (long) -/ ring
set_option maxHeartbeats 2000000 in
lemma ringb (H : Facts) {a} (h : Sa a) {f : Space → ℝ} (T : TF f) {i j} {p : ℝ × ℝ} (hi : i < nx) (hj : j < ny) (m : p.1 ∈ Set.Ioo (0:ℝ) 1 ∧ p.2 ∈ Set.Ioo (0:ℝ) 1) :
    LD 0 i j (av (cV f)) (av (cR f)) (av (cV (DD (e3 2) f))) p+∫ t, LD 1 i j (pe (cV f) t) (pe (cR f) t) (pe (cV (DD (e3 2) f)) t) p ∂I1 ≤ Jp i j p*∫ t, hd a (cy t (rzp i j p)) (f (cy t (rzp i j p))) (fun k => DD (e3 k) f (cy t (rzp i j p))) ∂I1 := by
  have c := T.c; have cd := T.d
  --> c : Continuous f;  cd : ∀ (v : Space), Continuous (DD v f)
  have L := loc H hi hj m
  --> L : ∀ (t : ℝ), Loc i j p (cy t (rzp i j p))
  have ro (t) : rho (cy t (rzp i j p)) = (rzp i j p).1 := rhocy t (rz0 _ _)
  have G := good H h.2 (L 0).inn (L 0).i (L 0).j
  --> G : Good a i j (2 * ((xiF (cy 0 (rzp i j p)) - gr 0 i) / hh 0 i) - 1) (2 * ((etF (cy 0 (rzp i j p)) - gr 1 j) / hh 1 j) - 1) (xiF (cy 0 (rzp i j p))) (etF (cy 0 (rzp i j p))) (rho (cy 0 (rzp i j p))) ((cy 0 (rzp i j p)).ofLp 2)
  have K := geo H h.2 (cy 0 (rzp i j p))
  --> K : Geo a (xiF (cy 0 (rzp i j p))) (etF (cy 0 (rzp i j p))) (rho (cy 0 (rzp i j p))) ((cy 0 (rzp i j p)).ofLp 2)
  have g := ggT h (cy 0 (rzp i j p))
  --> g : gF (sT a (rho (cy 0 (rzp i j p))) ((cy 0 (rzp i j p)).ofLp 2)) (rho (cy 0 (rzp i j p))) ((cy 0 (rzp i j p)).ofLp 2) ≤ gg a (cy 0 (rzp i j p))
  have u1 := UUge h (x := cy 0 (rzp i j p)) (by rw [(L 0).xi]; /-> ⊢ 1 < gp 0 i p.1 -/ exact (gx_ H hi).1.trans_lt (gpm (gx_ H hi).2.1 m.1).1)
  --> u1 : JU (sT a (rho (cy 0 (rzp i j p))) ((cy 0 (rzp i j p)).ofLp 2)) (xiF (cy 0 (rzp i j p))) (etF (cy 0 (rzp i j p))) (rho (cy 0 (rzp i j p))) ((cy 0 (rzp i j p)).ofLp 2) ≤ JJ (xiF (cy 0 (rzp i j p))) (etF (cy 0 (rzp i j p))) * UU a (cy 0 (rzp i j p))
  have u2 := UEge H (L 0).inn
  --> u2 : uE (ce (cy 0 (rzp i j p))) (xiF (cy 0 (rzp i j p))) (etF (cy 0 (rzp i j p))) ≤ UE (cy 0 (rzp i j p))
  have pp {e i} (D : Dir e i) (t) : (gp e i t-gr e i)/hh e i = t := by simp [gp,D.h.ne']
  simp only [(L 0).xi,(L 0).et,(L 0).c,ro,cya,pp (dirx H hi),pp (diry H hj)] at G K g u1 u2
  --> G : Good a i j (2 * p.1 - 1) (2 * p.2 - 1) (gp 0 i p.1) (gp 1 j p.2) (rzp i j p).1 (rzp i j p).2
  --> K : Geo a (gp 0 i p.1) (gp 1 j p.2) (rzp i j p).1 (rzp i j p).2
  --> g : gF (sT a (rzp i j p).1 (rzp i j p).2) (rzp i j p).1 (rzp i j p).2 ≤ gg a (cy 0 (rzp i j p))
  --> u1 : JU (sT a (rzp i j p).1 (rzp i j p).2) (gp 0 i p.1) (gp 1 j p.2) (rzp i j p).1 (rzp i j p).2 ≤ JJ (gp 0 i p.1) (gp 1 j p.2) * UU a (cy 0 (rzp i j p))
  --> u2 : uE (cel i j) (gp 0 i p.1) (gp 1 j p.2) ≤ UE (cy 0 (rzp i j p))
  have o1 := omx H hi m.1; have o2 := omy H hj m.2
  --> o1 : 0 < om 0 (gp 0 i p.1);  o2 : 0 < om 1 (gp 1 j p.2)
  have J0 : 0 < JJ (gp 0 i p.1) (gp 1 j p.2) := by rw [om0] at o1; rw [om1] at o2; unfold JJ; /-> o1 : 0 < gp 0 i p.1 ^ 2 - 1;  o2 : 0 < 1 - gp 1 j p.2 ^ 2  ⊢ 0 < 1.274 ^ 2 * (gp 0 i p.1 ^ 2 - gp 1 j p.2 ^ 2) -/ linarith
  have cl := hi1 (LDc T i j |>.comp (Continuous.prodMk_left p))
  --> cl : HI I1 ((fun z => LD 1 i j (pe (cV f) z.1) (pe (cR f) z.1) (pe (cV (DD (e3 2) f)) z.1) z.2) ∘ fun x => (x, p)) (∫ (t : ℝ), ((fun z => LD 1 i j (pe (cV f) z.1) (pe (cR f) z.1) (pe (cV (DD (e3 2) f)) z.1) z.2) ∘ fun x => (x, p)) t ∂I1)
  simp only [comp_def] at cl
  --> cl : HI I1 (fun x => LD 1 i j (pe (cV f) x) (pe (cR f) x) (pe (cV (DD (e3 2) f)) x) p) (∫ (x : ℝ), LD 1 i j (pe (cV f) x) (pe (cR f) x) (pe (cV (DD (e3 2) f)) x) p ∂I1)
  unfold LD Jp cAp cBp at *
  generalize rzp i j p = q at *
  --> q : ℝ × ℝ;  L : ∀ (t : ℝ), Loc i j p (cy t q);  ro : ∀ (t : ℝ), rho (cy t q) = q.1
  --> G : Good a i j (2 * p.1 - 1) (2 * p.2 - 1) (gp 0 i p.1) (gp 1 j p.2) q.1 q.2
  --> K : Geo a (gp 0 i p.1) (gp 1 j p.2) q.1 q.2;  g : gF (sT a q.1 q.2) q.1 q.2 ≤ gg a (cy 0 q)
  --> u1 : JU (sT a q.1 q.2) (gp 0 i p.1) (gp 1 j p.2) q.1 q.2 ≤ JJ (gp 0 i p.1) (gp 1 j p.2) * UU a (cy 0 q)
  --> u2 : uE (cel i j) (gp 0 i p.1) (gp 1 j p.2) ≤ UE (cy 0 q)  ⊢ (long)
  have E (t) : hd a (cy t q) (f (cy t q)) (fun k => DD (e3 k) f (cy t q)) = (Drr q.1 q.2+(lam+gg a (cy 0 q))/2)*cR f t q^2+2*Drz q.1 q.2*cR f t q*cV (DD (e3 2) f) t q+(Dzz q.1 q.2+(lam+gg a (cy 0 q))/2)*cV (DD (e3 2) f) t q^2+(fP q.1 q.2+(lam+gg a (cy 0 q))/2)*cT f t q^2+(UU a (cy 0 q)+UE (cy 0 q)-mu)*cV f t q^2 := by
    rw [hd,DQc H (t := ag t) (by simp only [ro,cya,and_self])]
    simp only [UU,UE,LF,uu,FT,lP,lQ,gg,nuF,fNe,nAB,ro,cya,(L _).xi,(L _).et,(L _).c,(L _).inn,if_true,cR,cV,cT]
  simp only [E]; clear E
  have du := G.du; have U0 := G.u0; have U1 := G.u1; have At := G.t
  --> U0 : 0 ≤ JU (sT a q.1 q.2) (gp 0 i p.1) (gp 1 j p.2) q.1 q.2 + JJ (gp 0 i p.1) (gp 1 j p.2) * (uE (cel i j) (gp 0 i p.1) (gp 1 j p.2) - mu) - aff (fe i j 13) (fe i j 14) (fe i j 15) (2 * p.1 - 1) (2 * p.2 - 1)
  --> U1 : 0 ≤ JU (sT a q.1 q.2) (gp 0 i p.1) (gp 1 j p.2) q.1 q.2 + JJ (gp 0 i p.1) (gp 1 j p.2) * (uE (cel i j) (gp 0 i p.1) (gp 1 j p.2) - mu) + ((lam + gF (sT a q.1 q.2) q.1 q.2) / 2 + fP q.1 q.2) * ((max (om 0 (gp 0 i p.1)) (qk4 (fe i j 22)))⁻¹ + (max (om 1 (gp 1 j p.2)) (qk4 (fe i j 23)))⁻¹) - aff (fe i j 16) (fe i j 17) (fe i j 18) (2 * p.1 - 1) (2 * p.2 - 1)
  --> At : 0 ≤ (lam + gF (sT a q.1 q.2) q.1 q.2) / 2 + fP q.1 q.2  ⊢ (long)
  generalize gF (sT a q.1 q.2) q.1 q.2 = γ at du U0 U1 At g
  --> γ : ℝ;  U1 : 0 ≤ … + ((lam + γ) / 2 + fP q.1 q.2) * … - …;  At : 0 ≤ (lam + γ) / 2 + fP q.1 q.2
  --> g : γ ≤ gg a (cy 0 q)  ⊢ (long)
  have D (m X u R Z) : Ld m i j X p u (cA (gp 0 i p.1) (gp 1 j p.2)*R+cB (gp 0 i p.1) (gp 1 j p.2)*Z) (cA (gp 0 i p.1) (gp 1 j p.2)*Z-cB (gp 0 i p.1) (gp 1 j p.2)*R) ≤ JJ (gp 0 i p.1) (gp 1 j p.2)*((Drr q.1 q.2+(lam+γ)/2)*R^2+2*Drz q.1 q.2*R*Z+(Dzz q.1 q.2+(lam+γ)/2)*Z^2)+af (fe i j (13+3*m)) (fe i j (14+3*m)) (fe i j (15+3*m)) p*u^2 := by
    rw [← Arot K.j J0]
    generalize cA _ _*R+_ = x; generalize cA _ _*Z-_ = y
    --> x y : ℝ
    --> ⊢ Ld m i j X p u x y ≤ A11 γ (gp 0 i p.1) (gp 1 j p.2) q.1 q.2 * x ^ 2 + 2 * A12 (gp 0 i p.1) (gp 1 j p.2) q.1 q.2 * x * y + A22 γ (gp 0 i p.1) (gp 1 j p.2) q.1 q.2 * y ^ 2 + …
    have := du x y (af (X 0) (X 1) 0 p) (af (X 2) 0 (X 3) p)
    simp only [Ld,ld,af,aff] at this ⊢; linarith
  have B : (max (om 0 (gp 0 i p.1)) (qk4 (fe i j 22)))⁻¹+(max (om 1 (gp 1 j p.2)) (qk4 (fe i j 23)))⁻¹ ≤ JJ (gp 0 i p.1) (gp 1 j p.2)/q.1^2 := by
    refine (add_le_add (inv_anti₀ o1 (le_max_left _ _)) (inv_anti₀ o2 (le_max_left _ _))).trans_eq ?_
    --> ⊢ (om 0 (gp 0 i p.1))⁻¹ + (om 1 (gp 1 j p.2))⁻¹ = JJ (gp 0 i p.1) (gp 1 j p.2) / q.1 ^ 2
    rw [K.rr]; field_simp; rw [om0,om1,JJ]; /-> ⊢ (1 - gp 1 j p.2 ^ 2 + (gp 0 i p.1 ^ 2 - 1)) * 1.274 ^ 2 = 1.274 ^ 2 * (gp 0 i p.1 ^ 2 - gp 1 j p.2 ^ 2) -/ ring
  have B := mul_le_mul_of_nonneg_left B At
  --> B : ((lam + γ) / 2 + fP q.1 q.2) * (… + …) ≤ ((lam + γ) / 2 + fP q.1 q.2) * (JJ (gp 0 i p.1) (gp 1 j p.2) / q.1 ^ 2)
  --> ⊢ (long)
  have q0 : 0 < q.1^2 := by rw [K.rr]; /-> ⊢ 0 < 1.274 ^ 2 * om 0 (gp 0 i p.1) * om 1 (gp 1 j p.2) -/ positivity
  have u2 := mul_le_mul_of_nonneg_left u2 J0.le
  --> u2 : JJ (gp 0 i p.1) (gp 1 j p.2) * … ≤ JJ (gp 0 i p.1) (gp 1 j p.2) * UE (cy 0 q)  ⊢ (long)
  clear du G K
  generalize JJ (gp 0 i p.1) (gp 1 j p.2) = J at *
  --> J : ℝ;  J0 : 0 < J;  u1 : JU (sT a q.1 q.2) (gp 0 i p.1) (gp 1 j p.2) q.1 q.2 ≤ J * UU a (cy 0 q)
  --> U0 : 0 ≤ … + J * … - …;  U1 : 0 ≤ … + J * … + … - …
  --> D : ∀ (m : ℕ) (X : ℕ → ℝ) (u R Z : ℝ), … ≤ J * … + …
  --> B✝ : (max (om 0 (gp 0 i p.1)) (qk4 (fe i j 22)))⁻¹ + (max (om 1 (gp 1 j p.2)) (qk4 (fe i j 23)))⁻¹ ≤ J / q.1 ^ 2
  --> B : … ≤ ((lam + γ) / 2 + fP q.1 q.2) * (J / q.1 ^ 2)
  --> u2 : J * uE (cel i j) (gp 0 i p.1) (gp 1 j p.2) ≤ J * UE (cy 0 q)  ⊢ (long)
  have V0 : af (fe i j (13+3*0)) (fe i j (14+3*0)) (fe i j (15+3*0)) p ≤ J*(UU a (cy 0 q)+UE (cy 0 q)-mu) := by simp only [af,Nat.reduceMul,Nat.reduceAdd]; /-> ⊢ aff (fe i j 13) (fe i j 14) (fe i j 15) (2 * p.1 - 1) (2 * p.2 - 1) ≤ J * (UU a (cy 0 q) + UE (cy 0 q) - mu) -/ linarith
  have V1 : af (fe i j (13+3*1)) (fe i j (14+3*1)) (fe i j (15+3*1)) p ≤ J*(UU a (cy 0 q)+UE (cy 0 q)-mu)+((lam+γ)/2+fP q.1 q.2)*(J/q.1^2) := by simp only [af,Nat.reduceMul,Nat.reduceAdd]; /-> ⊢ aff (fe i j 16) (fe i j 17) (fe i j 18) (2 * p.1 - 1) (2 * p.2 - 1) ≤ … -/ linarith
  generalize UU a (cy 0 q)+UE (cy 0 q)-mu = V at *
  --> V : ℝ;  V0 : af (fe i j (13 + 3 * 0)) (fe i j (14 + 3 * 0)) (fe i j (15 + 3 * 0)) p ≤ J * V
  --> V1 : af (fe i j (13 + 3 * 1)) (fe i j (14 + 3 * 1)) (fe i j (15 + 3 * 1)) p ≤ J * V + ((lam + γ) / 2 + fP q.1 q.2) * (J / q.1 ^ 2)
  --> ⊢ (long)
  have W := mul_nonneg (mul_nonneg At J0.le) (sub_nonneg.2 ((inv_mul_le_iff₀ q0).2 (wirt2 T q)))
  --> W : 0 ≤ ((lam + γ) / 2 + fP q.1 q.2) * J * (∫ (t : ℝ), cT f t q ^ 2 ∂I1 - (q.1 ^ 2)⁻¹ * ∫ (t : ℝ), pe (cV f) t q ^ 2 ∂I1)
  --> ⊢ (long)
  have HW := ((hi1 (f := fun t => cT f t q^2) (by unfold cT cy; fun_prop)).sub ((hi1 (f := fun t => pe (cV f) t q^2) (by unfold pe cV cy; fun_prop)).mul (q.1^2)⁻¹)).mul (((lam+γ)/2+fP q.1 q.2)*J)
  --> HW : HI I1 (fun x => ((lam + γ) / 2 + fP q.1 q.2) * J * (cT f x q ^ 2 - (q.1 ^ 2)⁻¹ * pe (cV f) x q ^ 2)) (((lam + γ) / 2 + fP q.1 q.2) * J * (∫ (t : ℝ), cT f t q ^ 2 ∂I1 - (q.1 ^ 2)⁻¹ * ∫ (t : ℝ), pe (cV f) t q ^ 2 ∂I1))
  --> ⊢ (long)
  have D0 := D 0 (xx i j (vv i j fun p => av (cV f) (rzp i j p))) (av (cV f) q) (av (cR f) q) (av (cV (DD (e3 2) f)) q)
  generalize Ld 0 i j _ _ _ _ _ = l0 at D0 ⊢
  --> l0 : ℝ
  --> D0 : l0 ≤ J * ((Drr q.1 q.2 + (lam + γ) / 2) * av (cR f) q ^ 2 + 2 * Drz q.1 q.2 * av (cR f) q * av (cV (DD (e3 2) f)) q + (Dzz q.1 q.2 + (lam + γ) / 2) * av (cV (DD (e3 2) f)) q ^ 2) + af (fe i j (13 + 3 * 0)) (fe i j (14 + 3 * 0)) (fe i j (15 + 3 * 0)) p * av (cV f) q ^ 2
  --> ⊢ (long)
  refine le_trans (by linarith only [W]) (((((((hic l0).add cl).add HW).add ((pe0 (F := cV f) q (by unfold cV cy; fun_prop)).mul (2*J*V*av (cV f) q))).add
    ((pe0 (F := cR f) q (by unfold cR cy; fun_prop)).mul (2*J*((Drr q.1 q.2+(lam+γ)/2)*av (cR f) q+Drz q.1 q.2*av (cV (DD (e3 2) f)) q)))).add
    ((pe0 (F := cV (DD (e3 2) f)) q (by unfold cV cy; fun_prop)).mul (2*J*((Dzz q.1 q.2+(lam+γ)/2)*av (cV (DD (e3 2) f)) q+Drz q.1 q.2*av (cR f) q)))).le ((hi1 (by unfold cR cT cV cy; fun_prop)).mul J) fun t => ?_)
  --> t : ℝ  ⊢ (long)
  have D1 := D 1 (xx i j (vv i j fun p => pe (cV f) t (rzp i j p))) (pe (cV f) t q) (pe (cR f) t q) (pe (cV (DD (e3 2) f)) t q)
  generalize Ld 1 i j _ _ _ _ _ = l1 at D1 ⊢
  --> l1 : ℝ
  --> D1 : l1 ≤ J * ((Drr q.1 q.2 + (lam + γ) / 2) * pe (cR f) t q ^ 2 + 2 * Drz q.1 q.2 * pe (cR f) t q * pe (cV (DD (e3 2) f)) t q + (Dzz q.1 q.2 + (lam + γ) / 2) * pe (cV (DD (e3 2) f)) t q ^ 2) + af (fe i j (13 + 3 * 1)) (fe i j (14 + 3 * 1)) (fe i j (15 + 3 * 1)) p * pe (cV f) t q ^ 2
  --> ⊢ (long)
  have a0 := mul_le_mul_of_nonneg_right V0 (sq_nonneg (av (cV f) q))
  --> a0 : af (fe i j (13 + 3 * 0)) (fe i j (14 + 3 * 0)) (fe i j (15 + 3 * 0)) p * av (cV f) q ^ 2 ≤ J * V * av (cV f) q ^ 2
  --> ⊢ (long)
  have a1 := mul_le_mul_of_nonneg_right V1 (sq_nonneg (pe (cV f) t q))
  --> a1 : af (fe i j (13 + 3 * 1)) (fe i j (14 + 3 * 1)) (fe i j (15 + 3 * 1)) p * pe (cV f) t q ^ 2 ≤ (J * V + ((lam + γ) / 2 + fP q.1 q.2) * (J / q.1 ^ 2)) * pe (cV f) t q ^ 2
  --> ⊢ (long)
  have a2 := mul_le_mul_of_nonneg_right g (show 0 ≤ J/2*(cR f t q^2+cV (DD (e3 2) f) t q^2+cT f t q^2) by positivity)
  --> a2 : γ * (J / 2 * (cR f t q ^ 2 + cV (DD (e3 2) f) t q ^ 2 + cT f t q ^ 2)) ≤ gg a (cy 0 q) * (J / 2 * (cR f t q ^ 2 + cV (DD (e3 2) f) t q ^ 2 + cT f t q ^ 2))
  --> ⊢ (long)
  unfold pe at D1 a1 ⊢
  --> D1 : l1 ≤ J * ((Drr q.1 q.2 + (lam + γ) / 2) * (cR f t q - av (cR f) q) ^ 2 + 2 * Drz q.1 q.2 * (cR f t q - av (cR f) q) * (cV (DD (e3 2) f) t q - av (cV (DD (e3 2) f)) q) + (Dzz q.1 q.2 + (lam + γ) / 2) * (cV (DD (e3 2) f) t q - av (cV (DD (e3 2) f)) q) ^ 2) + … * (cV f t q - av (cV f) q) ^ 2
  --> a1 : … * (cV f t q - av (cV f) q) ^ 2 ≤ … * (cV f t q - av (cV f) q) ^ 2  ⊢ (long)
  linear_combination D0+D1+a0+a1+a2
def lf (h : ℕ → ℝ) (x : Space) : ℝ := if Inn x then h (ce x) else 0
lemma bmite {α : Type} [MeasurableSpace α] {P : α → Prop} [DecidablePred P] (m : MeasurableSet {x | P x}) {f : α → ℝ} (h : BM f) (c : ℝ) : BM fun x => if P x then f x else c := by
  obtain ⟨a,C,b⟩ := h; /-> a : Measurable f;  C : ℝ;  b : ∀ (x : α), |f x| ≤ C -/ exact ⟨Measurable.ite m a measurable_const,max C |c|,fun x => by beta_reduce; /-> x : α  ⊢ |if P x then f x else c| ≤ max C |c| -/ split_ifs <;> simp [b x]⟩
lemma lfb (H : Facts) (h) : BM (lf h) := bmite Innm (bmn cem (cel_ H) (fun a _ => h a) fun _ _ => .const _) 0
lemma UEb (H : Facts) : BM UE := by
  have this (A B C : ℕ → ℝ) (c : ℝ) : BM fun x => if Inn x then aff (A (ce x)) (B (ce x)) (C (ce x)) (lP x) (lQ x) else c := by
    have m (k) : Measurable fun x => cmap (ce x) k := (measurable_of_countable (cmap · k)).comp cem
    have p : BM fun x => if Inn x then lP x else 0 := ⟨Measurable.ite Innm ((xiFc.measurable.sub (m 0)).mul (m 1)) measurable_const,1,fun x => by beta_reduce; split_ifs with I; /-> x : Space;  I : Inn x  ⊢ |lP x| ≤ 1 -/ exacts [lPb H I,by simp]⟩
    have q : BM fun x => if Inn x then lQ x else 0 := ⟨Measurable.ite Innm ((etFc.measurable.sub (m 2)).mul (m 3)) measurable_const,1,fun x => by beta_reduce; split_ifs with I; /-> x : Space;  I : Inn x  ⊢ |lQ x| ≤ 1 -/ exacts [lQb H I,by simp]⟩
    convert bmite Innm (((lfb H A).add ((lfb H B).mul p)).add ((lfb H C).mul q)) c using 2 with x
    --> x : Space
    --> ⊢ (if Inn x then … else c) = if Inn x then (lf A x + lf B x * if Inn x then lP x else 0) + lf C x * if Inn x then lQ x else 0 else c
    by_cases I : Inn x <;> simp [I,lf,aff]
  refine BM.sub ?_ ((BM.sum _ fun r => (BM.const _).mul (this (Fc 0 · r 0) (Fc 0 · r 1) (Fc 0 · r 2) 0)).add (BM.const _))
  --> ⊢ BM fun x => 9 * uu x - 1 / 2 * ∑ m ∈ Finset.range 4, ∑ r ∈ Finset.range (rk m), FT m r x ^ 2
  exact ((BM.const 9).mul (this (fd · 5 0) (fd · 5 1) (fd · 5 2) _)).sub ((BM.const _).mul (BM.sum _ fun m => BM.sum _ fun r => (this (Fc m · r 0) (Fc m · r 1) (Fc m · r 2) 0).sq))
set_option maxHeartbeats 1000000 in
lemma oneb (H : Facts) {a} (h : Sa a) {f : Space → ℝ} (T : TF f) (I : Integrable fun x => hd a x (f x) fun k => DD (e3 k) f x) :
    0 ≤ (∫ x, hd a x (f x) fun k => DD (e3 k) f x)+∑ r ∈ .range 10, lco r*(∫ x, lf (lr r) x*f x)^2 := by
  obtain ⟨v,e,b⟩ := cells H I.restrict.hi
  --> v : ℕ → ℕ → ℝ
  --> e : (∫ (x : Space) in {x | Inn x}, hd a x (f x) fun k => DD (e3 k) f x) = ∑ j ∈ Finset.range ny, ∑ i ∈ Finset.range nx, WW i j * v i j
  --> b : ∀ i < nx, ∀ j < ny, HI I2 (fun p => Jp i j p * ∫ (t : ℝ), hd a (cy t (rzp i j p)) (f (cy t (rzp i j p))) fun k => DD (e3 k) f (cy t (rzp i j p)) ∂I1) (v i j)
  have l (r) := cells2 H ((lfb H (lr r)).imul (T.int f T.c fun _ a _ => a)) (fun x n => by simp [lf,n]) (lr r) (av (cV f)) fun a q _ k => by simp only [lf,k,if_true,integral_const_mul,av,cV]
  --> l : ∀ (r : ℕ), ∫ (x : Space), lf (lr r) x * f x = ∑ j ∈ Finset.range ny, ∑ i ∈ Finset.range nx, WW i j * lr r (cel i j) * ∫ (p : ℝ × ℝ), Jp i j p * av (cV f) (rzp i j p) ∂I2
  have F0 := fem H (m := 0) (by omega) (c1s T).1
  --> F0 : 0 ≤ ∑ j ∈ Finset.range ny, ∑ i ∈ Finset.range nx, WW i j * ∫ (p : ℝ × ℝ), LD 0 i j (av (cV f)) (av (cR f)) (av (cV (DD (e3 2) f))) p ∂I2 + ∑ r ∈ Finset.range (nr 0), lco r * (∑ j ∈ Finset.range ny, ∑ i ∈ Finset.range nx, WW i j * lr r (cel i j) * ∫ (p : ℝ × ℝ), Jp i j p * av (cV f) (rzp i j p) ∂I2) ^ 2
  have K (i j) : Integrable (fun z : ℝ × ℝ × ℝ => LD 1 i j (pe (cV f) z.1) (pe (cR f) z.1) (pe (cV (DD (e3 2) f)) z.1) z.2) (I1.prod I2) := by
    rw [I2,I1c,Measure.prod_restrict,Measure.prod_restrict]; /-> ⊢ Integrable … ((volume.prod (volume.prod volume)).restrict (Set.Icc 0 1 ×ˢ Set.Icc 0 1 ×ˢ Set.Icc 0 1)) -/ exact (LDc T i j).continuousOn.integrableOn_compact (isCompact_Icc.prod (isCompact_Icc.prod isCompact_Icc))
  have F1 := (HI.sum (.range ny) fun j _ => HI.sum (.range nx) fun i _ => (K i j).hi.it.mul (WW i j)).pos fun t => by simpa [nr] using fem H (m := 1) (by omega) ((c1s T).2 t)
  --> F1 : 0 ≤ ∑ i ∈ Finset.range ny, ∑ i_1 ∈ Finset.range nx, WW i_1 i * ∫ (x : ℝ × ℝ × ℝ), LD 1 i_1 i (pe (cV f) x.1) (pe (cR f) x.1) (pe (cV (DD (e3 2) f)) x.1) x.2 ∂I1.prod I2
  have S := Finset.sum_le_sum (s := .range ny) fun j hj => Finset.sum_le_sum (s := .range nx) fun i hi => mul_le_mul_of_nonneg_left
    (((hi2 (f := LD 0 i j (av (cV f)) (av (cR f)) (av (cV (DD (e3 2) f)))) (by obtain ⟨a,b,c,_⟩ := (c1s T).1; unfold LD Ld ld af aff; fun_prop)).add ((K i j).hi.mp Measure.measurePreserving_swap).it).lea (b i (Finset.mem_range.1 hi) j (Finset.mem_range.1 hj)) (aeI2.mono fun p m => ringb H h T (Finset.mem_range.1 hi) (Finset.mem_range.1 hj) m))
    (show 0 ≤ WW i j by have := (dirx H (Finset.mem_range.1 hi)).h; have := (diry H (Finset.mem_range.1 hj)).h; unfold WW; /-> this✝ : 0 < hh 0 i;  this : 0 < hh 1 j  ⊢ 0 ≤ 2 * π * 1.274 * hh 0 i * hh 1 j -/ positivity)
  --> S : ∑ i ∈ Finset.range ny, ∑ i_1 ∈ Finset.range nx, WW i_1 i * (∫ (t : ℝ × ℝ), LD 0 i_1 i (av (cV f)) (av (cR f)) (av (cV (DD (e3 2) f))) t ∂I2 + ∫ (x : ℝ × ℝ × ℝ), LD 1 i_1 i (pe (cV f) x.1) (pe (cR f) x.1) (pe (cV (DD (e3 2) f)) x.1) x.2 ∂I1.prod I2) ≤ ∑ i ∈ Finset.range ny, ∑ i_1 ∈ Finset.range nx, WW i_1 i * v i_1 i
  simp only [mul_add,Finset.sum_add_distrib] at S
  --> S : ∑ x ∈ Finset.range ny, ∑ x_1 ∈ Finset.range nx, WW x_1 x * ∫ (t : ℝ × ℝ), LD 0 x_1 x (av (cV f)) (av (cR f)) (av (cV (DD (e3 2) f))) t ∂I2 + ∑ x ∈ Finset.range ny, ∑ x_1 ∈ Finset.range nx, WW x_1 x * ∫ (x_2 : ℝ × ℝ × ℝ), LD 1 x_1 x (pe (cV f) x_2.1) (pe (cR f) x_2.1) (pe (cV (DD (e3 2) f)) x_2.1) x_2.2 ∂I1.prod I2 ≤ …
  rw [← integral_add_compl Innm I,e]; simp only [l]; rw [show nr 0 = 10 from rfl] at F0
  --> F0 : 0 ≤ … + ∑ r ∈ Finset.range 10, …
  --> ⊢ 0 ≤ ∑ j ∈ Finset.range ny, ∑ i ∈ Finset.range nx, WW i j * v i j + ∫ (x : Space) in {x | Inn x}ᶜ, hd a x (f x) fun k => DD (e3 k) f x ∂volume + ∑ x ∈ Finset.range 10, lco x * (∑ j ∈ Finset.range ny, ∑ i ∈ Finset.range nx, WW i j * lr x (cel i j) * ∫ (p : ℝ × ℝ), Jp i j p * av (cV f) (rzp i j p) ∂I2) ^ 2
  linarith [setIntegral_nonneg (μ := volume) Innm.compl fun x n => hdfar H h n (f x) fun k => DD (e3 k) f x]
end
end F_R
section F_S
open MeasureTheory Filter Topology Function Numerics
noncomputable section
open Real
def ww (a : ℝ) (x y : Space) : ℝ := (lam+gg a x+gg a y)/‖x-y‖+inner ℝ (x-y) (XX x-XX y)/‖x-y‖^3
lemma inns (x y : Space) : inner ℝ (x-y) (XX x-XX y) = inner ℝ (y-x) (XX y-XX x) := by rw [← inner_neg_neg,neg_sub,neg_sub]
lemma wws (a x y) : ww a x y = ww a y x := by rw [ww,ww,inns,norm_sub_rev]; /-> ⊢ (lam + gg a x + gg a y) / ‖y - x‖ + inner ℝ (y - x) (XX y - XX x) / ‖y - x‖ ^ 3 = (lam + gg a y + gg a x) / ‖y - x‖ + inner ℝ (y - x) (XX y - XX x) / ‖y - x‖ ^ 3 -/ ring
lemma KKs (x y) : KK x y = KK y x := by unfold KK; rw [← neg_sub]; /-> ⊢ ∑ m ∈ Finset.range 4, (∑ r ∈ Finset.range (rk m), FT m r x * FT m r y) * cos (↑m * -(az y - az x)) = ∑ m ∈ Finset.range 4, (∑ r ∈ Finset.range (rk m), FT m r y * FT m r x) * cos (↑m * (az y - az x)) -/ simp only [mul_neg,cos_neg,mul_comm (FT _ _ x)]
lemma cFe (H : Facts) {x} (I : Inn x) {k v e} (h : En v (cF (ce x) k (lP x) (lQ x)) e) : En v (fd (ce x) k 0) (e+|fd (ce x) k 2|+|fd (ce x) k 1|) := (h.dr (lQb H I)).dr (lPb H I)
lemma nearb (H : Facts) {x z} (I : Inn x) (d : ‖z-x‖ ≤ ck (ce x) 2) (v : Space) : -ck (ce x) 1*‖v‖^2 ≤ DQ z v := by
  by_cases J : Inn z
  swap
  --> J : ¬Inn z
  · linarith [DQfar H (x := z) (by linarith [outn H J]) v,mul_le_mul_of_nonneg_right ((fact% H 5) _ (cel_ H x)).2.1 (sq_nonneg ‖v‖)]
  --> J : Inn z
  have G := good H z12 I rfl rfl; have K := good H z12 J rfl rfl
  --> G : Good 0 (idx (gr 0) nx (xiF x)) (idx (gr 1) ny (etF x)) (2 * ((xiF x - gr 0 (idx (gr 0) nx (xiF x))) / hh 0 (idx (gr 0) nx (xiF x))) - 1) (2 * ((etF x - gr 1 (idx (gr 1) ny (etF x))) / hh 1 (idx (gr 1) ny (etF x))) - 1) (xiF x) (etF x) (rho x) (x.ofLp 2)
  --> K : Good 0 (idx (gr 0) nx (xiF z)) (idx (gr 1) ny (etF z)) (2 * ((xiF z - gr 0 (idx (gr 0) nx (xiF z))) / hh 0 (idx (gr 0) nx (xiF z))) - 1) (2 * ((etF z - gr 1 (idx (gr 1) ny (etF z))) / hh 1 (idx (gr 1) ny (etF z))) - 1) (xiF z) (etF z) (rho z) (z.ofLp 2)
  have t {u v k} (a : En u (fd (ce x) k 0) (frad (ce x) k)) (b : En v (fd (ce z) k 0) (frad (ce z) k)) (c : En v u ‖z-x‖) : ¬ ck (ce x) 2+frad (ce x) k+frad (ce z) k < |fd (ce x) k 0-fd (ce z) k 0| := by
    rw [not_lt,abs_le]; /-> ⊢ -(ck (ce x) 2 + frad (ce x) k + frad (ce z) k) ≤ fd (ce x) k 0 - fd (ce z) k 0 ∧ fd (ce x) k 0 - fd (ce z) k 0 ≤ … -/ constructor <;> linarith [a.lo,a.up,b.lo,b.up,c.lo,c.up]
  have r : |rho z-rho x| ≤ ‖z-x‖ := by
    rw [← cxn,← cxn]; refine (abs_norm_sub_norm_le _ _).trans ?_
    --> ⊢ ‖cx z - cx x‖ ≤ ‖z - x‖
    rw [show cx z-cx x = cx (z-x) by simp [cx]; ring,cxn]; /-> ⊢ rho (z - x) ≤ ‖z - x‖ -/ exact sqrt_le_iff.2 ⟨norm_nonneg _,by rw [nsq]; /-> ⊢ (z - x).ofLp 0 ^ 2 + (z - x).ofLp 1 ^ 2 ≤ (z - x).ofLp 0 ^ 2 + (z - x).ofLp 1 ^ 2 + (z - x).ofLp 2 ^ 2 -/ exact le_add_of_nonneg_right (sq_nonneg _)⟩
  have k := ((fact% H 6) _ (cel_ H x) _ (cel_ H z)).resolve_right (not_or.2 ⟨t (cFe H I G.e0) (cFe H J K.e0) r,t (cFe H I G.e1) (cFe H J K.e1) (co_le (z-x) 2)⟩)
  --> k : ck (ce z) 0 ≤ ck (ce x) 1
  have := (add_nonneg (K.k2 _ _) (mul_nonneg K.k1 (sq_nonneg _))).trans_eq (DQc H (aze z) v (ck (ce z) 0)).symm
  --> this : 0 ≤ ck (ce z) 0 * ∑ l, v.ofLp l ^ 2 + DQ z v.ofLp
  rw [Fin.sum_univ_three,← nsq] at this
  --> this : 0 ≤ ck (ce z) 0 * ‖v‖ ^ 2 + DQ z v.ofLp
  linarith [mul_le_mul_of_nonneg_right k (sq_nonneg ‖v‖)]
lemma psum_eq (a b l m c) : psum a b l m c = ∑ k ∈ Finset.range (nk l), (tk l (k+1)-tk l k)*hm m c (slack a b l k) := by
  unfold psum slack; /-> ⊢ (if a % 2 = 0 then psu (mir a) (mir b) l m c else psu a b l m c) = ∑ k ∈ Finset.range (nk l), (tk l (k + 1) - tk l k) * hm m c (if a % 2 = 0 then slk (mir a) (mir b) l k else slk a b l k) -/ split_ifs <;> exact psu_eq ..
lemma ps0 (H : Facts) (a) (ha : a < na) (b) (hb : b < a+1) : psum a b (lev a b) 0 0 = 0 := by
  obtain ⟨⟨e,m⟩,p⟩ := fact% H 12
  --> p : ∀ a < na, ∀ b < a + 1, a % 2 = 0 ∨ psu a b (lev a b) 0 0 = 0;  e : na % 2 = 0
  --> m : ∀ a < na, ck (mir a) 1 = ck a 1 ∧ ck (mir a) 2 = ck a 2 ∧ (∀ f < 6, ∀ c < 4, fd (mir a) f c = sgf f c * fd a f c) ∧ (∀ m < 4, ∀ r < rk m, fsg (off m + r) ^ 2 = 1 ∧ ∀ c < 3, Fc m (mir a) r c = fsg (off m + r) * sg2_ c * Fc m a r c) ∧ ∀ b < a + 1, lev (mir a) (mir b) = lev a b
  unfold psum; split_ifs with h
  --> h : a % 2 = 0  ⊢ psu (mir a) (mir b) (lev a b) 0 0 = 0
  · rw [← (m a ha).2.2.2.2 b hb]
    --> ⊢ psu (mir a) (mir b) (lev (mir a) (mir b)) 0 0 = 0
    exact (p _ (by unfold mir; split_ifs; omega) _ (by unfold mir; split_ifs <;> omega)).resolve_left (by unfold mir; split_ifs; /-> ⊢ ¬(a + 1) % 2 = 0 -/ omega)
  --> h : ¬a % 2 = 0  ⊢ psu a b (lev a b) 0 0 = 0
  · exact (p a ha b hb).resolve_left h
lemma slack_ok (F : Facts) {p1 p2 p3 p4 : Sy} {l k a b : ℕ} (ha : a < na) (hb : b < na) (p5 : Sy) {a0 a1 a2 a3 a4 a5 b0 b1 b2 b3 b4 b5 r w c : ℝ} (Ha : InC a p1.v p2.v a0 a1 a2 a3 a4 a5) (Hb : InC b p3.v p4.v b0 b1 b2 b3 b4 b5) (hc : tmid l k+trad l k*p5.v = 1-c)
    (hr : r^2 = a0^2+b0^2-2*a0*b0*c+(a1-b1)^2) (H : WB r (a4+b4+lam) (a2*a0+b2*b0-(a2*b0+b2*a0)*c+(a3-b3)*(a1-b1)) (ck a 1) (ck a 2^2) w) (z1 : 0 ≤ a0) (z2 : 0 ≤ b0) (z3 : c ≤ 1) :
    SL (slack a b l k) (w-(a5+b5+KM 0 a b p1.v p2.v p3.v p4.v+KM 1 a b p1.v p2.v p3.v p4.v*c+KM 2 a b p1.v p2.v p3.v p4.v*(2*c^2-1)+KM 3 a b p1.v p2.v p3.v p4.v*(4*c^3-3*c))) := by
  unfold slack; split_ifs
  swap; /-> h✝ : ¬a % 2 = 0  ⊢ SL (slk a b l k) … -/ · exact slk_ok p5 Ha Hb hc hr H z1 z2 z3
  --> h✝ : a % 2 = 0  ⊢ SL (slk (mir a) (mir b) l k) …
  have M := (fact% F 12).1.2
  --> M : ∀ a < na, ck (mir a) 1 = ck a 1 ∧ ck (mir a) 2 = ck a 2 ∧ (∀ f < 6, ∀ c < 4, fd (mir a) f c = sgf f c * fd a f c) ∧ (∀ m < 4, ∀ r < rk m, fsg (off m + r) ^ 2 = 1 ∧ ∀ c < 3, Fc m (mir a) r c = fsg (off m + r) * sg2_ c * Fc m a r c) ∧ ∀ b < a + 1, lev (mir a) (mir b) = lev a b
  have I {a p q a0 a1 a2 a3 a4 a5} (h : a < na) (k : InC a p q a0 a1 a2 a3 a4 a5) : InC (mir a) p (-q) a0 (-a1) a2 (-a3) a4 a5 := by
    have e (f c) (u : f < 6) (v : c < 4) := (M a h).2.2.1 f u c v
    --> e : ∀ (f c : ℕ), f < 6 → c < 4 → fd (mir a) f c = sgf f c * fd a f c
    have n {x l e} (h : En x l e) : En (-x) (-l) e := by simpa using h.sm (-1)
    refine ⟨k.e0.cv ?_ ?_,(n k.e1).cv ?_ ?_,k.e2.cv ?_ ?_,(n k.e3).cv ?_ ?_,k.e4.cv ?_ rfl,k.e5.cv ?_ rfl⟩ <;> simp [aff,e,sgf,sg2_] <;> ring
  have K (m) (h : m < 4) (p q u v) : KM m (mir a) (mir b) p (-q) u (-v) = KM m a b p q u v := Finset.sum_congr rfl fun r hr => by
    --> hr✝ : r✝ ^ 2 = a0 ^ 2 + b0 ^ 2 - 2 * a0 * b0 * c + (a1 - b1) ^ 2
    --> H : WB r✝ (a4 + b4 + lam) … (ck a 1) (ck a 2 ^ 2) w;  m : ℕ;  h : m < 4;  p q u v : ℝ;  r : ℕ
    --> hr : r ∈ Finset.range (rk m)
    --> ⊢ Ft m (mir a) r p (-q) * Ft m (mir b) r u (-v) = Ft m a r p q * Ft m b r u v
    have t {a} (ha : a < na) (p q) : Ft m (mir a) r p (-q) = fsg (off m+r)*Ft m a r p q := by
      have e := ((M a ha).2.2.2.1 m h r (Finset.mem_range.1 hr)).2
      --> e : ∀ c < 3, Fc m (mir a) r c = fsg (off m + r) * sg2_ c * Fc m a r c
      simp [Ft,aff,e,sg2_]; /-> ⊢ fsg (off m + r) * Fc m a r 0 + fsg (off m + r) * Fc m a r 1 * p + fsg (off m + r) * Fc m a r 2 * q = fsg (off m + r) * (Fc m a r 0 + Fc m a r 1 * p + Fc m a r 2 * q) -/ ring
    rw [t ha,t hb]; /-> ⊢ fsg (off m + r) * Ft m a r p q * (fsg (off m + r) * Ft m b r u v) = Ft m a r p q * Ft m b r u v -/ linear_combination (Ft m a r p q*Ft m b r u v)*((M a ha).2.2.2.1 m h r (Finset.mem_range.1 hr)).1
  have S := slk_ok (p1 := p1) (p2 := ⟨-p2.v,by simpa using p2.b⟩) (p3 := p3) (p4 := ⟨-p4.v,by simpa using p4.b⟩) (r := r) (w := w) p5 (I ha Ha) (I hb Hb) hc (by linarith) (by rw [(M a ha).1,(M a ha).2.1]; convert H using 1; ring) z1 z2 z3
  --> S : SL (slk (mir a) (mir b) l k) (w - (a5 + b5 + KM 0 (mir a) (mir b) p1.v { v := -p2.v, b := ⋯ }.v p3.v { v := -p4.v, b := ⋯ }.v + KM 1 (mir a) (mir b) p1.v { v := -p2.v, b := ⋯ }.v p3.v { v := -p4.v, b := ⋯ }.v * c + KM 2 (mir a) (mir b) p1.v { v := -p2.v, b := ⋯ }.v p3.v { v := -p4.v, b := ⋯ }.v * (2 * c ^ 2 - 1) + KM 3 (mir a) (mir b) p1.v { v := -p2.v, b := ⋯ }.v p3.v { v := -p4.v, b := ⋯ }.v * (4 * c ^ 3 - 3 * c)))
  simpa only [K 0 (by omega),K 1 (by omega),K 2 (by omega),K 3 (by omega)] using S
def lv (a b : ℕ) : ℕ := lev (max a b) (min a b)
def sk (a b k : ℕ) : ℝ := slack (max a b) (min a b) (lv a b) k
def sl (x y : Space) : ℝ := sk (ce x) (ce y) (ki (lv (ce x) (ce y)) (az x-az y))
lemma sls (x y) : sl x y = sl y x := by unfold sl sk lv ki; rw [max_comm,min_comm,← neg_sub,cos_neg]
lemma lvl (H : Facts) (a b) : lv a b < nl := Nat.mod_lt _ (fact% H 4).1
lemma sl0 (H : Facts) (x y) : 0 < sl x y := by
  have l := lvl H (ce x) (ce y)
  --> l : lv (ce x) (ce y) < nl
  have m := ((fact% H 4).2 _ l).2.2
  --> m : ∀ k < nk (lv (ce x) (ce y)), tk (lv (ce x) (ce y)) k < tk (lv (ce x) (ce y)) (k + 1)
  have k : ki _ (az x-az y) < _ := idxl _ _ (nk0 H l)
  --> k : ki (lv (ce x) (ce y)) (az x - az y) < nk (lv (ce x) (ce y))
  have := ps0 H _ (max_lt (cel_ H x) (cel_ H y)) (min (ce x) (ce y)) (by omega)
  --> this : psum (max (ce x) (ce y)) (min (ce x) (ce y)) (lev (max (ce x) (ce y)) (min (ce x) (ce y))) 0 0 = 0
  rw [psum_eq,← lv,Finset.sum_eq_zero_iff_of_nonneg fun k h => mul_nonneg (sub_pos.2 (m k (Finset.mem_range.1 h))).le (by rw [hm,if_pos rfl]; positivity)] at this
  --> this : ∀ i ∈ Finset.range (nk (lv (ce x) (ce y))), (tk (lv (ce x) (ce y)) (i + 1) - tk (lv (ce x) (ce y)) i) * hm 0 0 (slack (max (ce x) (ce y)) (min (ce x) (ce y)) (lv (ce x) (ce y)) i) = 0
  have := (mul_eq_zero.1 (this _ (Finset.mem_range.2 k))).resolve_left (sub_pos.2 (m _ k)).ne'
  --> this : hm 0 0 (slack (max (ce x) (ce y)) (min (ce x) (ce y)) (lv (ce x) (ce y)) (ki (lv (ce x) (ce y)) (az x - az y))) = 0
  simpa [hm,sl,sk] using this
lemma pairin (H : Facts) {a} (h : Sa a) {x y} (I : Inn x) (J : Inn y) (n : x ≠ y) : uu x+uu y+KK x y+sl x y ≤ ww a x y := by
  wlog o : ce y ≤ ce x generalizing x y
  --> this : ∀ {x y : Space}, Inn x → Inn y → x ≠ y → ce y ≤ ce x → uu x + uu y + KK x y + sl x y ≤ ww a x y
  --> o : ¬ce y ≤ ce x
  · linarith [this J I n.symm (by omega),wws a x y,KKs x y,sls x y]
  --> o : ce y ≤ ce x
  have C {x} (I : Inn x) : InC (ce x) (lP x) (lQ x) (rho x) (x 2) (rho x*fP (rho x) (x 2)) (fZ (rho x) (x 2)) (cF (ce x) 4 (lP x) (lQ x)) (cF (ce x) 5 (lP x) (lQ x)) :=
    have G := good H z12 I rfl rfl; ⟨G.e0,G.e1,G.e2,G.e3,.rf _,.rf _⟩
  have g {x} (I : Inn x) : 0 ≤ cF (ce x) 4 (lP x) (lQ x)+lam/2 ∧ cF (ce x) 4 (lP x) (lQ x) ≤ gg a x :=
    ⟨by linarith [(cFe H I (k := 4) (.rf _)).lo,((fact% H 5) _ (cel_ H x)).2.2.1],(sub_nonneg.1 (good H h.2 I rfl rfl).g).trans (ggT h x)⟩
  obtain ⟨p,hp⟩ := angs H (lvl H (ce x) (ce y)) (az x-az y)
  --> p : Sy
  --> hp : tmid (lv (ce x) (ce y)) (ki (lv (ce x) (ce y)) (az x - az y)) + trad (lv (ce x) (ce y)) (ki (lv (ce x) (ce y)) (az x - az y)) * p.v = 1 - cos (az x - az y)
  have d0 := ((fact% H 5) _ (cel_ H x)).1
  --> d0 : 0 < ck (ce x) 2
  have cs : rho x*rho y*cos (az x-az y) = x 0*y 0+x 1*y 1 := by simp only [aze,cos_sub]; /-> ⊢ rho x * rho y * (cos (az x) * cos (az y) + sin (az x) * sin (az y)) = rho x * cos (az x) * (rho y * cos (az y)) + rho x * sin (az x) * (rho y * sin (az y)) -/ ring
  have S := slack_ok (p1 := ⟨_,lPb H I⟩) (p2 := ⟨_,lQb H I⟩) (p3 := ⟨_,lPb H J⟩) (p4 := ⟨_,lQb H J⟩) (r := ‖x-y‖) (w := ww a x y) H (cel_ H x) (cel_ H y) p (C I) (C J) hp (by simp only [nsq,rho2,PiLp.sub_apply]; linarith) (by
    --> ⊢ WB ‖x - y‖ (cF (ce x) 4 (lP x) (lQ x) + cF (ce y) 4 (lP y) (lQ y) + lam) (rho x * fP (rho x) (x.ofLp 2) * rho x + rho y * fP (rho y) (y.ofLp 2) * rho y - (rho x * fP (rho x) (x.ofLp 2) * rho y + rho y * fP (rho y) (y.ofLp 2) * rho x) * cos (az x - az y) + (fZ (rho x) (x.ofLp 2) - fZ (rho y) (y.ofLp 2)) * (x.ofLp 2 - y.ofLp 2)) (ck (ce x) 1) (ck (ce x) 2 ^ 2) (ww a x y)
    have : WB ‖x-y‖ (cF (ce x) 4 (lP x) (lQ x)+cF (ce y) 4 (lP y) (lQ y)+lam) (inner ℝ (x-y) (XX x-XX y)) (ck (ce x) 1) (ck (ce x) 2^2) (ww a x y) := by
      refine ⟨norm_sub_pos_iff.2 n,by linarith [(g I).1,(g J).1],by positivity,add_le_add (div_le_div_of_nonneg_right (by linarith [(g I).2,(g J).2]) (norm_nonneg _)) le_rfl,fun d => ?_⟩
      --> d : ‖x - y‖ ^ 2 ≤ ck (ce x) 2 ^ 2  ⊢ -ck (ce x) 1 * ‖x - y‖ ^ 2 ≤ inner ℝ (x - y) (XX x - XX y)
      obtain ⟨z,m,e⟩ := Xseg H x y; rw [e]; /-> z : Space;  m : ‖z - x‖ ≤ ‖x - y‖;  e : inner ℝ (x - y) (XX x - XX y) = DQ z (x - y).ofLp  ⊢ -ck (ce x) 1 * ‖x - y‖ ^ 2 ≤ DQ z (x - y).ofLp -/ exact nearb H I (m.trans (le_of_sq_le_sq d d0.le)) _
    convert this using 1
    --> ⊢ … + … = inner ℝ (x - y) (XX x - XX y)
    simp only [inn3,PiLp.sub_apply,XXe]; linear_combination fP (rho x) (x 2)*(rho2 x-cs)+fP (rho y) (y 2)*(rho2 y-cs)) (sqrt_nonneg _) (sqrt_nonneg _) (cos_le_one _)
  have s := sl0 H x y
  --> s : 0 < sl x y
  rw [sl,sk,max_eq_left o,min_eq_right o] at s ⊢
  --> s : 0 < slack (ce x) (ce y) (lv (ce x) (ce y)) (ki (lv (ce x) (ce y)) (az x - az y))
  --> ⊢ uu x + uu y + KK x y + slack (ce x) (ce y) (lv (ce x) (ce y)) (ki (lv (ce x) (ce y)) (az x - az y)) ≤ ww a x y
  have S := S s
  simp only [KM] at S
  simp only [uu,KK,FT,if_pos I,if_pos J,Finset.sum_range_succ,Finset.sum_range_zero,Nat.cast_ofNat,Nat.cast_zero,Nat.cast_one,zero_mul,one_mul,cos_zero,cos_two_mul,cos_three_mul]; linarith
lemma pairout (H : Facts) {a} (h : Sa a) {x y} (I : ¬ Inn x) (n : x ≠ y) : uu x+uu y+KK x y ≤ ww a x y := by
  obtain ⟨_,_,l,_,m,_⟩ := fact% H 1
  --> left✝² : LG ≤ 10000;  left✝¹ : Lx 1e-8 ≤ 1e-2;  l : 0.1 ≤ lam;  left✝ : lam + 2 * gz ≤ 10
  --> m : 0 ≤ umax
  --> right✝ : mu + 9 * umax + 4e-3 + ∑ r ∈ Finset.range (rk 0), 5 * fin0 r ^ 2 ≤ 0 ∧ ∑ k ∈ Finset.range nc, (|cen k 2| + |bet k| * 10) ≤ 10000 ∧ ∑ k ∈ Finset.range nc, (|cen k 4| * 1e-8 + |cen k 5| * 1e-8 ^ 3 + |cen k 6| * 1e-8 ^ 2) ≤ gz ∧ ∑ k ∈ Finset.range nc, (|l5 k| * 1e-8 ^ 5 + |l7 k| * 1e-8 ^ 7 + |l8 k| * 1e-8 ^ 6) ≤ 1e-3
  have u : uu y ≤ umax := by
    unfold uu; split_ifs with J
    --> J : Inn y  ⊢ cF (ce y) 5 (lP y) (lQ y) ≤ umax
    · linarith [(cFe H J (k := 5) (.rf _)).up,((fact% H 5) _ (cel_ H y)).2.2.2]
    --> J : ¬Inn y  ⊢ -umax - 2e-4 ≤ umax
    · linarith
  have r := norm_sub_pos_iff.2 n
  --> r : 0 < ‖x - y‖
  have : -0.0002 ≤ ww a x y := by
    rw [show ww a x y = ((lam+gg a x+gg a y)*‖x-y‖^2+inner ℝ (x-y) (XX x-XX y))/‖x-y‖^3 by unfold ww; field_simp,le_div_iff₀ (by positivity)]
    --> ⊢ -2e-4 * ‖x - y‖ ^ 3 ≤ (lam + gg a x + gg a y) * ‖x - y‖ ^ 2 + inner ℝ (x - y) (XX x - XX y)
    have g := mul_nonneg (show 0 ≤ lam+gg a x+gg a y-0.01 by linarith [gg0 H h x,gg0 H h y]) (sq_nonneg ‖x-y‖)
    --> g : 0 ≤ (lam + gg a x + gg a y - 1e-2) * ‖x - y‖ ^ 2
    rcases le_total ‖x-y‖ 10000 with d|d
    --> d : ‖x - y‖ ≤ 10000
    · obtain ⟨z,m,e⟩ := Xseg H x y
      --> z : Space;  m : ‖z - x‖ ≤ ‖x - y‖;  e : inner ℝ (x - y) (XX x - XX y) = DQ z (x - y).ofLp
      linarith [DQfar H (x := z) (by linarith [outn H I,norm_sub_norm_le x z,norm_sub_rev x z]) (x-y),pow_pos r 3]
    --> d : 10000 ≤ ‖x - y‖
    · rw [inner_sub_right]
      --> ⊢ -2e-4 * ‖x - y‖ ^ 3 ≤ … + (inner ℝ (x - y) (XX x) - inner ℝ (x - y) (XX y))
      linarith [(abs_le.1 (Xb H x (x-y))).1,(abs_le.1 (Xb H y (x-y))).2,sq_nonneg ‖x-y‖,mul_le_mul_of_nonneg_right (pow_le_pow_left₀ (by norm_num) d 2) r.le]
  rw [show KK x y = 0 by simp [KK,FT,I],uu,if_neg I]; /-> ⊢ -umax - 2e-4 + uu y + 0 ≤ ww a x y -/ linarith
def l2 (F : ℕ → ℕ → ℝ → ℝ) (p : Space × Space) : ℝ := if Inn p.1 ∧ Inn p.2 then F (ce p.1) (ce p.2) (sl p.1 p.2) else 0
lemma l2b (H : Facts) (F) : BM (l2 F) := by
  refine bmite (P := fun p : Space × Space => Inn p.1 ∧ Inn p.2) (Innm.prod Innm) ?_ 0
  --> ⊢ BM fun x => F (ce x.1) (ce x.2) (sl x.1 x.2)
  refine bmn (cem.comp measurable_fst) (fun _ => cel_ H _) (fun a (p : Space × Space) => F a (ce p.2) (sk a (ce p.2) (ki (lv a (ce p.2)) (az p.1-az p.2)))) fun a _ => ?_
  --> a : ℕ;  x✝ : a < na
  --> ⊢ BM fun p => F a (ce p.2) (sk a (ce p.2) (ki (lv a (ce p.2)) (az p.1 - az p.2)))
  refine bmn (cem.comp measurable_snd) (fun _ => cel_ H _) (fun b (p : Space × Space) => F a b (sk a b (ki (lv a b) (az p.1-az p.2)))) fun b _ => ?_
  --> b : ℕ;  x✝ : b < na  ⊢ BM fun p => F a b (sk a b (ki (lv a b) (az p.1 - az p.2)))
  exact bmn (k := fun p : Space × Space => ki (lv a b) (az p.1-az p.2)) (by unfold ki; fun_prop) (fun _ => idxl _ _ (nk0 H (lvl H a b))) (fun k _ => F a b (sk a b k)) fun _ _ => .const _
def sg_ (p : ℕ) := l2 fun a b s => if cls a = p ∧ cls b = p then s else 0
lemma sg0 (H : Facts) (p y) : 0 ≤ sg_ p y := by have := sl0 H y.1 y.2; simp only [sg_,l2]; /-> this : 0 < sl y.1 y.2  ⊢ 0 ≤ if Inn y.1 ∧ Inn y.2 then if cls (ce y.1) = p ∧ cls (ce y.2) = p then sl y.1 y.2 else 0 else 0 -/ positivity
lemma pairb (H : Facts) {a} (h : Sa a) {x y} (n : x ≠ y) : ∑ p ∈ .range 3, sg_ p (x,y) ≤ ww a x y-(uu x+uu y+KK x y) := by
  by_cases I : Inn x
  swap; /-> I : ¬Inn x -/ · simpa [sg_,l2,I] using pairout H h I n
  --> I : Inn x
  by_cases J : Inn y
  swap; /-> J : ¬Inn y -/ · rw [wws,KKs,add_comm (uu x)]; /-> ⊢ ∑ p ∈ Finset.range 3, sg_ p (x, y) ≤ ww a y x - (uu y + uu x + KK y x) -/ simpa [sg_,l2,J] using pairout H h J n.symm
  --> J : Inn y
  have := pairin H h I J n; have := sl0 H x y
  --> this✝ : uu x + uu y + KK x y + sl x y ≤ ww a x y;  this : 0 < sl x y
  simp only [sg_,l2,I,J,if_true,ite_and,Finset.sum_ite_eq]; /-> ⊢ (if cls (ce x) ∈ Finset.range 3 then if cls (ce y) = cls (ce x) then sl x y else 0 else 0) ≤ ww a x y - (uu x + uu y + KK x y) -/ split_ifs <;> linarith
lemma pairs (H : Facts) {a} (h : Sa a) {x : Conf} (n : ∀ i j, i ≠ j → x i ≠ x j) : ∑ i, UE (x i)+∑ p ∈ .range 3, ∑ i ∈ Up, ∑ j ∈ Upᶜ, sg_ p (x i,x j) ≤ 1/2*∑ i, ∑ j, ww a (x i) (x j) := by
  let D (i j) := ww a (x i) (x j)-(uu (x i)+uu (x j)+KK (x i) (x j))+if i = j then 20*uu (x i)-2*UE (x i)-2*LF (x i) else 0
  have d (i j) (e : i ≠ j) : ∑ p ∈ .range 3, sg_ p (x i,x j) ≤ D i j := by simpa [D,e] using pairb H h (n i j e)
  have d0 (i j) : 0 ≤ D i j := by
    by_cases e : i = j
    --> e : i = j
    · simp [D,e,ww,KK,UE,pow_two]; /-> ⊢ 0 ≤ -∑ x_1 ∈ Finset.range 4, ∑ r ∈ Finset.range (rk x_1), FT x_1 r (x j) * FT x_1 r (x j) + (-uu (x j) + -uu (x j)) + (20 * uu (x j) - 2 * (9 * uu (x j) - 2⁻¹ * ∑ x_1 ∈ Finset.range 4, ∑ x_2 ∈ Finset.range (rk x_1), FT x_1 x_2 (x j) * FT x_1 x_2 (x j) - LF (x j)) - 2 * LF (x j)) -/ linarith
    --> e : ¬i = j
    · exact (Finset.sum_nonneg fun p _ => sg0 H _ _).trans (d i j e)
  have a1 := Finset.sum_le_sum fun i hi => (Finset.sum_le_sum fun j hj => d i j (updn hi hj)).trans (Finset.sum_le_univ_sum_of_nonneg (d0 i))
  --> a1 : ∑ i ∈ Up, ∑ i_1 ∈ Upᶜ, ∑ p ∈ Finset.range 3, sg_ p (x i, x i_1) ≤ ∑ i ∈ Up, ∑ x, D i x
  have a2 := Finset.sum_le_sum fun j hj => (Finset.sum_le_sum fun i hi => (d i j (updn hi hj)).trans_eq (show _ = D j i by simp [D,updn hi hj,(updn hi hj).symm,wws a (x i),KKs (x i),add_comm])).trans (Finset.sum_le_univ_sum_of_nonneg (d0 j))
  --> a2 : ∑ i ∈ Upᶜ, ∑ i_1 ∈ Up, ∑ p ∈ Finset.range 3, sg_ p (x i_1, x i) ≤ ∑ i ∈ Upᶜ, ∑ x, D i x
  rw [Finset.sum_comm] at a2
  --> a2 : ∑ y ∈ Up, ∑ x_1 ∈ Upᶜ, ∑ p ∈ Finset.range 3, sg_ p (x y, x x_1) ≤ ∑ i ∈ Upᶜ, ∑ x, D i x
  have a3 := add_le_add a1 a2
  --> a3 : ∑ i ∈ Up, ∑ i_1 ∈ Upᶜ, ∑ p ∈ Finset.range 3, sg_ p (x i, x i_1) + ∑ y ∈ Up, ∑ x_1 ∈ Upᶜ, ∑ p ∈ Finset.range 3, sg_ p (x y, x x_1) ≤ ∑ i ∈ Up, ∑ x, D i x + ∑ i ∈ Upᶜ, ∑ x, D i x
  rw [Finset.sum_add_sum_compl] at a3
  --> a3 : … ≤ ∑ i, ∑ x, D i x
  have K : 0 ≤ ∑ i, ∑ j, KK (x i) (x j)+2*∑ i, LF (x i) := by
    simp only [KK,Finset.sum_mul,Finset.sum_comm (s := (Finset.univ : Finset (Fin 10))) (t := Finset.range _)]
    --> ⊢ 0 ≤ ∑ x_1 ∈ Finset.range 4, ∑ y ∈ Finset.range (rk x_1), ∑ x_2, ∑ x_3, FT x_1 y (x x_2) * FT x_1 y (x x_3) * cos (↑x_1 * (az (x x_2) - az (x x_3))) + 2 * ∑ i, LF (x i)
    rw [Finset.sum_range_succ',add_assoc]; apply add_nonneg; swap
    --> ⊢ 0 ≤ ∑ y ∈ Finset.range (rk 0), ∑ x_1, ∑ x_2, FT 0 y (x x_1) * FT 0 y (x x_2) * cos (↑0 * (az (x x_1) - az (x x_2))) + 2 * ∑ i, LF (x i)
    · refine (Finset.sum_nonneg (s := .range (rk 0)) fun r _ => sq_nonneg (∑ i, FT 0 r (x i)+10*fin0 r)).trans_eq ?_
      --> ⊢ ∑ i ∈ Finset.range (rk 0), (∑ i_1, FT 0 i (x i_1) + 10 * fin0 i) ^ 2 = …
      simp only [LF,← Finset.sum_add_distrib]
      --> ⊢ … = … + 2 * ∑ i, ∑ x_1 ∈ Finset.range (rk 0), (10 * fin0 x_1 * FT 0 x_1 (x i) + 5 * fin0 x_1 ^ 2)
      rw [Finset.sum_comm (s := (Finset.univ : Finset (Fin 10))) (t := Finset.range _),Finset.mul_sum,← Finset.sum_add_distrib]
      --> ⊢ … = ∑ x_1 ∈ Finset.range (rk 0), (∑ x_2, ∑ x_3, FT 0 x_1 (x x_2) * FT 0 x_1 (x x_3) * cos (↑0 * (az (x x_2) - az (x x_3))) + 2 * ∑ x_2, (10 * fin0 x_1 * FT 0 x_1 (x x_2) + 5 * fin0 x_1 ^ 2))
      refine Finset.sum_congr rfl fun r _ => ?_
      --> r : ℕ;  x✝ : r ∈ Finset.range (rk 0)
      --> ⊢ (∑ i, FT 0 r (x i) + 10 * fin0 r) ^ 2 = ∑ x_1, ∑ x_2, FT 0 r (x x_1) * FT 0 r (x x_2) * cos (↑0 * (az (x x_1) - az (x x_2))) + 2 * ∑ x_1, (10 * fin0 r * FT 0 r (x x_1) + 5 * fin0 r ^ 2)
      simp [Finset.sum_add_distrib,← Finset.mul_sum,← Finset.sum_mul]; /-> ⊢ … = (∑ i, FT 0 r (x i)) * ∑ i, FT 0 r (x i) + 2 * (10 * fin0 r * ∑ i, FT 0 r (x i) + 10 * (5 * fin0 r ^ 2)) -/ ring
    --> ⊢ 0 ≤ ∑ k ∈ Finset.range 3, ∑ y ∈ Finset.range (rk (k + 1)), ∑ x_1, ∑ x_2, FT (k + 1) y (x x_1) * FT (k + 1) y (x x_2) * cos (↑(k + 1) * (az (x x_1) - az (x x_2)))
    refine Finset.sum_nonneg fun m _ => Finset.sum_nonneg fun r _ => (add_nonneg (mul_self_nonneg (∑ i, FT (m+1) r (x i)*cos ((m+1:ℕ)*az (x i)))) (mul_self_nonneg (∑ i, FT (m+1) r (x i)*sin ((m+1:ℕ)*az (x i))))).trans_eq ?_
    --> m : ℕ;  x✝¹ : m ∈ Finset.range 3;  r : ℕ;  x✝ : r ∈ Finset.range (rk (m + 1))
    --> ⊢ (∑ i, FT (m + 1) r (x i) * cos (↑(m + 1) * az (x i))) * ∑ i, FT (m + 1) r (x i) * cos (↑(m + 1) * az (x i)) + (∑ i, FT (m + 1) r (x i) * sin (↑(m + 1) * az (x i))) * ∑ i, FT (m + 1) r (x i) * sin (↑(m + 1) * az (x i)) = ∑ x_1, ∑ x_2, FT (m + 1) r (x x_1) * FT (m + 1) r (x x_2) * cos (↑(m + 1) * (az (x x_1) - az (x x_2)))
    simp only [Finset.sum_mul_sum,← Finset.sum_add_distrib,mul_sub,cos_sub]; /-> ⊢ ∑ x_1, ∑ x_2, (FT (m + 1) r (x x_1) * cos (↑(m + 1) * az (x x_1)) * (FT (m + 1) r (x x_2) * cos (↑(m + 1) * az (x x_2))) + FT (m + 1) r (x x_1) * sin (↑(m + 1) * az (x x_1)) * (FT (m + 1) r (x x_2) * sin (↑(m + 1) * az (x x_2)))) = ∑ x_1, ∑ x_2, … * (cos (↑(m + 1) * az (x x_1)) * cos (↑(m + 1) * az (x x_2)) + sin (↑(m + 1) * az (x x_1)) * sin (↑(m + 1) * az (x x_2))) -/ exact Finset.sum_congr rfl fun _ _ => Finset.sum_congr rfl fun _ _ => by ring
  simp only [D,Finset.sum_add_distrib,Finset.sum_sub_distrib,Finset.sum_ite_eq,Finset.mem_univ,if_true,Finset.sum_const,Finset.card_univ,Fintype.card_fin,nsmul_eq_mul,← Finset.mul_sum,Nat.cast_ofNat] at a3
  --> a3 : … + ∑ i ∈ Up, ∑ i_1 ∈ Upᶜ, ∑ p ∈ Finset.range 3, sg_ p (x i, x i_1) ≤ ∑ x_1, ∑ x_2, ww a (x x_1) (x x_2) - (10 * ∑ x_1, uu (x x_1) + 10 * ∑ x_1, uu (x x_1) + ∑ x_1, ∑ x_2, KK (x x_1) (x x_2)) + (20 * ∑ x_1, uu (x x_1) - 2 * ∑ i, UE (x i) - 2 * ∑ i, LF (x i))
  rw [Finset.sum_comm]; simp only [Finset.sum_comm (s := Finset.range 3) (t := Upᶜ)]; /-> ⊢ ∑ i, UE (x i) + ∑ x_1 ∈ Up, ∑ y ∈ Upᶜ, ∑ x_2 ∈ Finset.range 3, sg_ x_2 (x x_1, x y) ≤ 1 / 2 * ∑ i, ∑ j, ww a (x i) (x j) -/ linarith
section
variable (H : Facts) {B : Set Space} (cB : IsCompact B) (hB : ∀ x, Inn x → x ∈ B)
include H cB hB
lemma cells3 {F : Space → ℝ} (b : BM F) (z : ∀ x, ¬ Inn x → F x = 0) (c : ℕ → ℝ) (e : ∀ a q, 0 < q.1 → (∀ t, Inn (cy t q) ∧ ce (cy t q) = a) → ∫ t, F (cy t q) ∂I1 = c a) : ∫ x in B, F x = ∑ a ∈ .range na, vol a*c a := by
  have := isFiniteMeasure_restrict.2 (cB.measure_lt_top (μ := volume)).ne
  --> this : IsFiniteMeasure (volume.restrict B)
  have y (x) (h : x ∉ B) := z x (mt (hB x) h)
  --> y : ∀ x ∉ B, F x = 0
  rw [setIntegral_eq_integral_of_forall_compl_eq_zero y,cells2 H (IntegrableOn.integrable_of_forall_notMem_eq_zero b.int y) z c (fun _ => 1) (by simpa only [mul_one] using e)]
  --> ⊢ ∑ j ∈ Finset.range ny, ∑ i ∈ Finset.range nx, WW i j * c (cel i j) * ∫ (p : ℝ × ℝ), Jp i j p * 1 ∂I2 = ∑ a ∈ Finset.range na, vol a * c a
  simp only [mul_one,(hJ _ _).2,vol,Finset.sum_mul]
  --> ⊢ ∑ x ∈ Finset.range ny, ∑ x_1 ∈ Finset.range nx, WW x_1 x * c (cel x_1 x) * Jb x_1 x = ∑ a ∈ Finset.range na, ∑ x ∈ Finset.range nx, ∑ i ∈ Finset.range ny, (if cel x i = a then WW x i * Jb x i else 0) * c a
  rw [Finset.sum_comm,Finset.sum_comm (s := .range na)]; refine Finset.sum_congr rfl fun i hi => ?_
  --> i : ℕ;  hi : i ∈ Finset.range nx
  --> ⊢ ∑ x ∈ Finset.range ny, WW i x * c (cel i x) * Jb i x = ∑ x ∈ Finset.range na, ∑ i_1 ∈ Finset.range ny, (if cel i i_1 = x then WW i i_1 * Jb i i_1 else 0) * c x
  rw [Finset.sum_comm]; refine Finset.sum_congr rfl fun j hj => ?_
  --> j : ℕ;  hj : j ∈ Finset.range ny
  --> ⊢ WW i j * c (cel i j) * Jb i j = ∑ x ∈ Finset.range na, (if cel i j = x then WW i j * Jb i j else 0) * c x
  simp [(fact% H 2).2.2.2.2.2.2.2 i (Finset.mem_range.1 hi) j (Finset.mem_range.1 hj)]; /-> ⊢ WW i j * c (cel i j) * Jb i j = WW i j * Jb i j * c (cel i j) -/ ring
lemma lfi (h) : ∫ x in B, lf h x = ∑ a ∈ .range na, vol a*h a := cells3 H cB hB (lfb H h) (fun x n => if_neg n) h fun a q _ k => by simp [lf,k]
lemma lfi2 (h) : ∫ x in B, lf h x^2 = ∑ a ∈ .range na, vol a*h a^2 := by rw [← lfi H cB hB]; /-> ⊢ ∫ (x : Space) in B, lf h x ^ 2 = ∫ (x : Space) in B, lf (fun a => h a ^ 2) x -/ simp [lf]
lemma l2i (p) (A : ℕ → ℝ) (c0 c1 c2 c3) {F : Space × Space → ℝ} (e : ∀ y, F y = l2 (fun a b s => A a*(gph p b^2*(c0+if cls a = p ∧ cls b = p then c1*hm 1 (gpar p 0) s+c2*hm 2 (gpar p 0) s+c3*hm 3 (gpar p 0) s else 0))) y) (x) :
    ∫ y in B, F (x,y) = lf (fun a => A a*gsum p a c0 c1 c2 c3) x := by
  by_cases I : Inn x
  swap; · simp [e,l2,lf,I]
  --> I : Inn x
  have G (F) : ∫ y in B, l2 F (x,y) = ∑ b ∈ .range na, vol b*∑ k ∈ .range (nk (lv (ce x) b)), (tk (lv (ce x) b) (k+1)-tk (lv (ce x) b) k)*F (ce x) b (sk (ce x) b k) := by
    refine cells3 H cB hB ((l2b H F).comp (by fun_prop)) (fun y n => by simp [l2,n]) _ fun b q q0 k => ?_
    --> b : ℕ;  q : ℝ × ℝ;  q0 : 0 < q.1;  k : ∀ (t : ℝ), Inn (cy t q) ∧ ce (cy t q) = b
    --> ⊢ ∫ (t : ℝ), l2 F (x, cy t q) ∂I1 = …
    rw [← angi H (lvl H _ _) _ (az x)]; /-> ⊢ ∫ (t : ℝ), l2 F (x, cy t q) ∂I1 = ∫ (t : ℝ), F (ce x) b (sk (ce x) b (ki (lv (ce x) b) (az x - ag t))) ∂I1 -/ exact setIntegral_congr_fun measurableSet_Ioo fun t m => by simp only [l2,I,k,and_self,if_true,sl,azcy q0 ⟨m.1,m.2.le⟩]
  simp only [e,G,lf,if_pos I]; rw [gsum,Finset.mul_sum]; refine Finset.sum_congr rfl fun b _ => ?_
  --> b : ℕ;  x✝ : b ∈ Finset.range na
  --> ⊢ vol b * ∑ k ∈ Finset.range (nk (lv (ce x) b)), (tk (lv (ce x) b) (k + 1) - tk (lv (ce x) b) k) * (A (ce x) * (gph p b ^ 2 * (c0 + if cls (ce x) = p ∧ cls b = p then c1 * hm 1 (gpar p 0) (sk (ce x) b k) + c2 * hm 2 (gpar p 0) (sk (ce x) b k) + c3 * hm 3 (gpar p 0) (sk (ce x) b k) else 0))) = A (ce x) * (vol b * (gph p b ^ 2 * (c0 + c1 * pm 0 p (ce x) b + c2 * pm 1 p (ce x) b + c3 * pm 2 p (ce x) b)))
  obtain ⟨t0,t1,_⟩ := (fact% H 4).2 _ (lvl H (ce x) b)
  --> t0 : tk (lv (ce x) b) 0 = 0;  t1 : tk (lv (ce x) b) (nk (lv (ce x) b)) = 1
  --> right✝ : ∀ k < nk (lv (ce x) b), tk (lv (ce x) b) k < tk (lv (ce x) b) (k + 1)
  simp only [mul_left_comm (tk _ _-tk _ _),mul_add,Finset.sum_add_distrib,← Finset.mul_sum,← Finset.sum_mul,Finset.sum_range_sub,t0,t1,pm]
  split_ifs with m
  --> m : cls (ce x) = p ∧ cls b = p  ⊢ (long)
  · have u : cls (max (ce x) b) = p := by rw [max_def]; /-> ⊢ cls (if ce x ≤ b then b else ce x) = p -/ split_ifs <;> simp [m]
    have v : cls (min (ce x) b) = p := by rw [min_def]; /-> ⊢ cls (if ce x ≤ b then ce x else b) = p -/ split_ifs <;> simp [m]
    simp only [PT,u,v,min_le_max,and_self,if_true,psum_eq,mul_left_comm (tk _ _-tk _ _),mul_add,Finset.sum_add_distrib,← Finset.mul_sum,sk,lv,Nat.reduceAdd]; ring
  --> m : ¬(cls (ce x) = p ∧ cls b = p)
  --> ⊢ vol b * (A (ce x) * (gph p b ^ 2 * ((1 - 0) * c0))) + vol b * (A (ce x) * (gph p b ^ 2 * ∑ x_1 ∈ Finset.range (nk (lv (ce x) b)), (tk (lv (ce x) b) (x_1 + 1) - tk (lv (ce x) b) x_1) * 0)) = A (ce x) * (vol b * (gph p b ^ 2 * c0)) + A (ce x) * (vol b * (gph p b ^ 2 * (c1 * 0))) + A (ce x) * (vol b * (gph p b ^ 2 * (c2 * 0))) + A (ce x) * (vol b * (gph p b ^ 2 * (c3 * 0)))
  · simp; /-> ⊢ vol b * (A (ce x) * (gph p b ^ 2 * c0)) = A (ce x) * (vol b * (gph p b ^ 2 * c0)) -/ ring
lemma gemp {ψ : Conf → ℝ} (k : BM ψ) (P : Pauli 5 ψ) (n : ∫ x, ψ x^2 ∂PI (volume.restrict B) = 1) (V : 0 < (volume.restrict B).real .univ) {p} (hp : p < 3) :
    Nf (volume.restrict B) ψ (lf (lr p))-gpar p 3/2*Nf (volume.restrict B) ψ (lf (gph p)) ≤ (volume.restrict B).real .univ*(gW p+∑ i ∈ Up, ∑ j ∈ Upᶜ, ∫ x, sg_ p (x i,x j)*ψ x^2 ∂PI (volume.restrict B)) := by
  have := isFiniteMeasure_restrict.2 (cB.measure_lt_top (μ := volume)).ne
  --> this : IsFiniteMeasure (volume.restrict B)
  obtain ⟨_,c0,nf,S0,d1,d2⟩ := (fact% H 8) p hp
  --> left✝ : 0 ≤ gpar p 0;  c0 : 0 ≤ gpar p 3;  nf : ∑ a ∈ Finset.range na, vol a * gph p a ^ 2 ≤ 1
  --> S0 : 0 < gS p;  d1 : 0 < 1 / gS p - gpar p 1 ^ 2
  --> d2 : (gpar p 1 * gpar p 2) ^ 2 ≤ (1 / gS p - gpar p 1 ^ 2) * (gpar p 3 - gpar p 2 ^ 2)
  let t := l2 fun a b s => gph p a*gph p b/(1+gpar p 0*s)
  have tb : BM t := l2b H _; have sb : BM (sg_ p) := l2b H _; have fb := lfb H (gph p)
  --> fb : BM (lf (gph p))
  let w (y : Space × Space) := gpar p 1*(sg_ p y*t y)+gpar p 2*(lf (gph p) y.1*lf (gph p) y.2)
  have wb : BM w := by unfold w; /-> ⊢ BM fun y => gpar p 1 * (sg_ p y * t y) + gpar p 2 * (lf (gph p) y.1 * lf (gph p) y.2) -/ bmc fb
  have W : ∫ y, w y^2 ∂(volume.restrict B).prod (volume.restrict B) = gW p := by
    rw [integral_prod _ wb.sq.int,gW,← lfi H cB hB]; refine integral_congr_ae (.of_forall (l2i H cB hB p (gph p ·^2) _ _ _ _ (F := fun y => w y^2) fun y => ?_))
    --> y : Space × Space
    --> ⊢ w y ^ 2 = l2 (fun a b s => gph p a ^ 2 * (gph p b ^ 2 * (gpar p 2 ^ 2 + if cls a = p ∧ cls b = p then 2 * gpar p 1 * gpar p 2 * hm 1 (gpar p 0) s + 0 * hm 2 (gpar p 0) s + gpar p 1 ^ 2 * hm 3 (gpar p 0) s else 0))) y
    by_cases I : Inn y.1 <;> by_cases J : Inn y.2 <;> simp only [w,t,sg_,l2,lf,I,J,and_true,and_false,if_true,if_false,hm,Nat.reduceEqDiff] <;> generalize 1+gpar p 0*sl y.1 y.2 = z <;> (try split_ifs) <;> ring
  rw [← W]
  --> ⊢ … ≤ (volume.restrict B).real Set.univ * (∫ (y : Space × Space), w y ^ 2 ∂(volume.restrict B).prod (volume.restrict B) + …)
  refine gem (a := gpar p 1) (b := gpar p 2) (S := gS p) sb tb fb k P n V (sg0 H p) (fun _ => rfl) (fun x y => by simp only [w,t,sg_,l2,sls x y,and_comm,mul_comm]) (by rwa [lfi2 H cB hB]) ?_ (fun x => ?_) c0 fun x y => ⟨x/gS p,?_⟩
  --> ⊢ ∫ (y : Space × Space), sg_ p y * t y ^ 2 ∂(volume.restrict B).prod (volume.restrict B) = gS p
  · rw [integral_prod _ (sb.mul tb.sq).int,gS,← lfi H cB hB]; refine integral_congr_ae (.of_forall (l2i H cB hB p (gph p ·^2) _ _ _ _ (F := fun y => sg_ p y*t y^2) fun y => ?_))
    --> y : Space × Space
    --> ⊢ sg_ p y * t y ^ 2 = l2 (fun a b s => gph p a ^ 2 * (gph p b ^ 2 * (0 + if cls a = p ∧ cls b = p then 0 * hm 1 (gpar p 0) s + 1 * hm 2 (gpar p 0) s + 0 * hm 3 (gpar p 0) s else 0))) y
    by_cases I : Inn y.1 <;> by_cases J : Inn y.2 <;> simp only [w,t,sg_,l2,lf,I,J,and_true,and_false,if_true,if_false,hm,Nat.reduceEqDiff] <;> generalize 1+gpar p 0*sl y.1 y.2 = z <;> (try split_ifs) <;> ring
  --> x : Space  ⊢ lf (lr p) x = ∫ (z : Space) in B, lf (gph p) z * w (x, z) ∂volume
  · refine Eq.trans (by simp only [lf,lr,if_pos hp]) (l2i H cB hB p (gph p) (gpar p 2) (gpar p 1) 0 0 (F := fun y => lf (gph p) y.2*w y) (fun y => ?_) x).symm
    --> y : Space × Space
    --> ⊢ lf (gph p) y.2 * w y = l2 (fun a b s => gph p a * (gph p b ^ 2 * (gpar p 2 + if cls a = p ∧ cls b = p then gpar p 1 * hm 1 (gpar p 0) s + 0 * hm 2 (gpar p 0) s + 0 * hm 3 (gpar p 0) s else 0))) y
    by_cases I : Inn y.1 <;> by_cases J : Inn y.2 <;> simp only [w,t,sg_,l2,lf,I,J,and_true,and_false,if_true,if_false,hm,Nat.reduceEqDiff] <;> generalize 1+gpar p 0*sl y.1 y.2 = z <;> (try split_ifs) <;> ring
  --> x y : ℝ
  --> ⊢ (gpar p 1 * x + gpar p 2 * y) ^ 2 ≤ 2 * (x / gS p) * x - (x / gS p) ^ 2 * gS p + gpar p 3 * y ^ 2
  · rw [show (x/gS p)^2*gS p = x^2/gS p by field_simp]; /-> ⊢ (gpar p 1 * x + gpar p 2 * y) ^ 2 ≤ 2 * (x / gS p) * x - x ^ 2 / gS p + gpar p 3 * y ^ 2 -/ linear_combination pd0 d1 ((pow_two _).symm.trans_le d2) x (-y)
end
def hdi (a : ℝ) (ψ : Conf → ℝ) (i : Fin 10) (x : Conf) : ℝ := hd a (x i) (ψ x) fun k => DD (ee i k) ψ x
lemma mmn (H : Facts) {a} (h : Sa a) : Ni fun x => ∑ k, dX XX k k x+gg a x := (Ni.sum _ fun k => ((XV H).n k).d k).add (ggn H h.1)
lemma hdii (H : Facts) {a} (h : Sa a) {ψ} (T : TF ψ) (i) : Integrable (hdi a ψ i) := by
  have cX := (XV H).s.continuous
  --> cX : Continuous XX
  have n {R} (z : XX R = 0) : BM fun x : Conf => lam+gg a (x i)+nuF R (x i) := ((BM.const _).add ((ggn H h.1).i i)).add ⟨by unfold nuF; exact (Continuous.measurable (by fun_prop)).div (by fun_prop),_,fun x => nuFb H z _⟩
  have c1 := (ggn H h.1).s.continuous
  --> c1 : Continuous (gg a)
  have c2 (k l) : Continuous (dX XX k l) := (((XV H).n l).d k).s.continuous
  obtain ⟨U,c3,e⟩ : ∃ U : Space → ℝ, Continuous U ∧ ∀ x, uR (sA a (rho x) (x 2)) (rho x) (x 2) = U x := by
    have := (qfs 0 h.1).continuous
    --> this : Continuous (qf 0 a)
    exact ⟨fun x => (∑ k, DD (e3 k) (DD (e3 k) _) x+(6*a^2*qf 0 a x^5+40*a^2*qf 0 a x^3))/(-4),((continuous_finset_sum _ fun k _ => (((mmn H h).d k).d k).s.continuous).add (by fun_prop)).div_const _,fun x => by simp only [(mlap H h.1).2]; /-> x : Space  ⊢ … = (-4 * uR (sA a (rho x) (x.ofLp 2)) (rho x) (x.ofLp 2) - 6 * a ^ 2 * qf 0 a x ^ 5 - 40 * a ^ 2 * qf 0 a x ^ 3 + (6 * a ^ 2 * qf 0 a x ^ 5 + 40 * a ^ 2 * qf 0 a x ^ 3)) / -4 -/ ring⟩
  have I : Integrable fun x : Conf => (lam+gg a (x i))/2*kin ψ i x+DQ (x i) (fun k => DD (ee i k) ψ x)+(U (x i)-mu)*ψ x^2 := by unfold kin DQ; /-> ⊢ Integrable (fun x => (lam + gg a (x i)) / 2 * ∑ k, DD (ee i k) ψ x ^ 2 + ∑ k, (fun k => DD (ee i k) ψ x) k * ∑ l, dX XX k l (x i) * (fun k => DD (ee i k) ψ x) l + (U (x i) - mu) * ψ x ^ 2) volume -/ tfint T
  refine (((I.hi.add (((UEb H).comp (measurable_pi_apply i)).imul T.i2).hi).add ((((n (XV H).a).imul (T.ic (i,.inr true))).hi.add ((n (XV H).b).imul (T.ic (i,.inr false))).hi).mul (-6))).cg (fun x => ?_) rfl).1
  --> x : Fin 10 → Space
  --> ⊢ ((lam + gg a (x i)) / 2 * kin ψ i x + DQ (x i) fun k => DD (ee i k) ψ x) + (U (x i) - mu) * ψ x ^ 2 + UE (x i) * ψ x ^ 2 + -6 * ((lam + gg a (x i) + nuF RA (x i)) * (ψ x ^ 2 / ‖ell (i, Sum.inr true) x‖) + (lam + gg a (x i) + nuF RB (x i)) * (ψ x ^ 2 / ‖ell (i, Sum.inr false) x‖)) = hdi a ψ i x
  simp only [hdi,hd,UU,e,kin,ell,oth,if_true,Bool.false_eq_true,if_false]; ring
set_option maxHeartbeats 2000000 in
lemma many (H : Facts) {a} (h : Sa a) {ψ} (s : Mol.IsState ψ) : 0 ≤ (∑ i, ∫ x, hdi a ψ i x)+(∑ p ∈ .range 3, ∑ i ∈ Up, ∑ j ∈ Upᶜ, ∫ x : Conf, sg_ p (x i,x j)*ψ x^2)+∑ p ∈ .range 3, gW p+2*∑ r ∈ .range 4, ∑ a ∈ .range na, vol a*pau r a^2 := by
  have T := stf s
  --> T : TF ψ
  obtain ⟨B,cB,hB,sB,V⟩ : ∃ B : Set Space, IsCompact B ∧ (∀ x, Inn x → x ∈ B) ∧ (∀ x ∈ tsupport ψ, ∀ i, x i ∈ B) ∧ 0 < (volume.restrict B).real .univ := by
    obtain ⟨R,p,r⟩ := T.rad
    --> R : ℝ;  p : R > 0;  r : ∀ x ∈ tsupport ψ, ∀ (i : Fin 10), ‖x i‖ ≤ R
    refine ⟨Metric.closedBall 0 (max R (1.274*gr 0 nx+2)),isCompact_closedBall _ _,fun x (I : _ ≤ _) => mem_closedBall_zero_iff.2 (le_max_of_le_right ?_),fun x m i => mem_closedBall_zero_iff.2 (le_max_of_le_left (r x m i)),?_⟩
    --> x : Space;  I : xiF x ≤ gr 0 nx  ⊢ ‖x‖ ≤ 1.274 * gr 0 nx + 2
    · linarith [(nAB x).1,(nAB x).2,norm_sub_norm_le x RA,norm_sub_norm_le x RB,nR.1,nR.2]
    --> ⊢ 0 < (volume.restrict (Metric.closedBall 0 (max R (1.274 * gr 0 nx + 2)))).real Set.univ
    · rw [measureReal_restrict_apply_univ]; /-> ⊢ 0 < volume.real (Metric.closedBall 0 (max R (1.274 * gr 0 nx + 2))) -/ exact ENNReal.toReal_pos (Metric.measure_closedBall_pos _ _ (lt_max_of_lt_left p)).ne' measure_closedBall_lt_top.ne
  have := isFiniteMeasure_restrict.2 (cB.measure_lt_top (μ := volume)).ne
  --> this : IsFiniteMeasure (volume.restrict B)
  have rs {F : Conf → ℝ} {c} (k : HI volume F c) (z : ∀ x, x ∉ tsupport ψ → F x = 0) : HI (PI (volume.restrict B)) F c := by
    rw [PI,← Measure.restrict_pi_pi]; /-> ⊢ HI ((Measure.pi fun x => volume).restrict (Set.univ.pi fun i => B)) F c -/ exact ⟨k.1.restrict,(setIntegral_eq_integral_of_forall_compl_eq_zero fun x n => z x fun m => n fun i _ => sB x m i).trans k.2⟩
  have n := (rs (st1 s) fun x m => by simp [image_eq_zero_of_notMem_tsupport m]).2
  --> n : ∫ (x : Fin 10 → Space), (fun x => ψ x ^ 2) x ∂PI (volume.restrict B) = 1
  have O (i) : 0 ≤ (volume.restrict B).real .univ*(∫ x, hdi a ψ i x)+∑ r ∈ .range 10, lco r*∫ x, an (volume.restrict B) (lf (lr r)) i ψ x^2 ∂PI (volume.restrict B) := by
    have z (x) (m : x ∉ tsupport ψ) : hdi a ψ i x = 0 := by simp [hdi,hd,DQ,image_eq_zero_of_notMem_tsupport m,DD_out m]
    have K := slc (rs (hdii H h T i).hi z) i
    --> K : HI ((PI (volume.restrict B)).prod (volume.restrict B)) (fun p => hdi a ψ i (update p.1 i p.2)) ((volume.restrict B).real Set.univ * ∫ (x : Fin 10 → Space), hdi a ψ i x)
    refine (integral_nonneg_of_ae ?_).trans_eq (K.it.add (HI.sum _ fun r _ => (anb (lfb H (lr r)) T.bm i).sq.int.hi.mul (lco r))).2
    --> ⊢ 0 ≤ᵐ[PI (volume.restrict B)] fun x => ∫ (y : Space) in B, hdi a ψ i (update (x, y).1 i (x, y).2) ∂volume + ∑ i_1 ∈ Finset.range 10, lco i_1 * an (volume.restrict B) (lf (lr i_1)) i ψ x ^ 2
    filter_upwards [K.1.prod_right_ae] with x I
    --> x : Fin 10 → Space;  I : Integrable (fun y => hdi a ψ i (update x i y)) (volume.restrict B)
    --> ⊢ 0 x ≤ ∫ (y : Space) in B, hdi a ψ i (update x i y) ∂volume + …
    have o (y) (n : y ∉ B) : update x i y ∉ tsupport ψ := fun m => n (by simpa using sB _ m i)
    have t : TF fun y => ψ (update x i y) := ⟨T.s.comp (contDiff_update _ x i),HasCompactSupport.intro cB fun y n => image_eq_zero_of_notMem_tsupport (o y n)⟩
    have e (y) : hd a y (ψ (update x i y)) (fun k => DD (e3 k) (fun y => ψ (update x i y)) y) = hdi a ψ i (update x i y) := by
      rw [hdi,update_self]; congr 1; ext k
      --> k : Fin 3  ⊢ DD (e3 k) (fun y => ψ (update x i y)) y = DD (ee i k) ψ (update x i y)
      exact dofl t.s ((dline T.s _ _).congr_of_eventuallyEq (.of_forall fun t => congrArg ψ (funext fun l => by by_cases f : l = i <;> simp [f,ee])))
    have P := oneb H h t; simp only [e] at P
    --> P : Integrable (fun x_1 => hdi a ψ i (update x i x_1)) volume → 0 ≤ (∫ (x_1 : Space), hdi a ψ i (update x i x_1)) + ∑ r ∈ Finset.range 10, lco r * (∫ (x_1 : Space), lf (lr r) x_1 * ψ (update x i x_1)) ^ 2
    have an' (f) : an (volume.restrict B) f i ψ x = ∫ y, f y*ψ (update x i y) := setIntegral_eq_integral_of_forall_compl_eq_zero fun y n => by simp [image_eq_zero_of_notMem_tsupport (o y n)]
    simp only [an',setIntegral_eq_integral_of_forall_compl_eq_zero fun y n => z _ (o y n)]
    --> ⊢ 0 x ≤ ∫ (y : Space), hdi a ψ i (update x i y) ∂volume + ∑ x_1 ∈ Finset.range 10, lco x_1 * (∫ (y : Space), lf (lr x_1) y * ψ (update x i y)) ^ 2
    exact P (IntegrableOn.integrable_of_forall_notMem_eq_zero I fun y n => z _ (o y n))
  have O := Finset.sum_nonneg (s := .univ) fun i _ => O i
  --> O : 0 ≤ ∑ i, (… + …)
  rw [Finset.sum_add_distrib,Finset.sum_comm] at O
  --> O : 0 ≤ (∑ x, (volume.restrict B).real Set.univ * ∫ (x_1 : Fin 10 → Space), hdi a ψ x x_1) + ∑ y ∈ Finset.range 10, ∑ x, lco y * ∫ (x_1 : Fin 10 → Space), an (volume.restrict B) (lf (lr y)) x ψ x_1 ^ 2 ∂PI (volume.restrict B)
  simp only [← Finset.mul_sum] at O
  --> O : 0 ≤ ((volume.restrict B).real Set.univ * ∑ i, ∫ (x : Fin 10 → Space), hdi a ψ i x) + ∑ x ∈ Finset.range 10, lco x * ∑ i, ∫ (x_1 : Fin 10 → Space), an (volume.restrict B) (lf (lr x)) i ψ x_1 ^ 2 ∂PI (volume.restrict B)
  have G (p) (hp : p < 3) := gemp H cB hB T.bm s.2.2.1 n V hp
  --> G : ∀ p < 3, Nf (volume.restrict B) ψ (lf (lr p)) - gpar p 3 / 2 * Nf (volume.restrict B) ψ (lf (gph p)) ≤ (volume.restrict B).real Set.univ * (gW p + ∑ i ∈ Up, ∑ j ∈ Upᶜ, ∫ (x : Fin 10 → Space), sg_ p (x i, x j) * ψ x ^ 2 ∂PI (volume.restrict B))
  have e (p i j) := (rs (F := fun x => sg_ p (x i,x j)*ψ x^2) (BM.imul (f := fun x : Conf => sg_ p (x i,x j)) ((l2b H _).comp (by fun_prop)) T.i2).hi fun x m => by simp [image_eq_zero_of_notMem_tsupport m]).2
  --> e : ∀ (p : ℕ) (i j : Fin 10), ∫ (x : Fin 10 → Space), (fun x => sg_ p (x i, x j) * ψ x ^ 2) x ∂PI (volume.restrict B) = ∫ (x : Fin 10 → Space), sg_ p (x i, x j) * ψ x ^ 2 ∂volume
  have P (r) := Nf_le (lfb H (pau r)) T.bm s.2.2.1 n
  --> P : ∀ (r : ℕ), Nf (volume.restrict B) ψ (lf (pau r)) ≤ (volume.restrict B).real Set.univ * (2 * ∫ (y : Space) in B, lf (pau r) y ^ 2 ∂volume)
  simp only [e,Nf] at G; simp only [lfi2 H cB hB,Nf] at P
  --> G : ∀ p < 3, ∑ i, ∫ (x : Fin 10 → Space), an (volume.restrict B) (lf (lr p)) i ψ x ^ 2 ∂PI (volume.restrict B) - gpar p 3 / 2 * ∑ i, ∫ (x : Fin 10 → Space), an (volume.restrict B) (lf (gph p)) i ψ x ^ 2 ∂PI (volume.restrict B) ≤ (volume.restrict B).real Set.univ * (gW p + ∑ x ∈ Up, ∑ x_1 ∈ Upᶜ, ∫ (x_2 : Fin 10 → Space), sg_ p (x_2 x, x_2 x_1) * ψ x_2 ^ 2 ∂volume)
  --> P : ∀ (r : ℕ), ∑ i, ∫ (x : Fin 10 → Space), an (volume.restrict B) (lf (pau r)) i ψ x ^ 2 ∂PI (volume.restrict B) ≤ (volume.restrict B).real Set.univ * (2 * ∑ a ∈ Finset.range na, vol a * pau r a ^ 2)
  have l : lr 3 = gph 0 ∧ lr 4 = gph 1 ∧ lr 5 = gph 2 ∧ lr 6 = pau 0 ∧ lr 7 = pau 1 ∧ lr 8 = pau 2 ∧ lr 9 = pau 3 := by simp [funext_iff,lr]
  refine nonneg_of_mul_nonneg_right ?_ V
  --> ⊢ 0 ≤ (volume.restrict B).real Set.univ * (… + …)
  simp +decide only [Finset.sum_range_succ,Finset.sum_range_zero,l,lco,if_true,if_false,Nat.reduceSub] at O ⊢
  linarith [G 0 (by omega),G 1 (by omega),G 2 (by omega),P 0,P 1,P 2,P 3]
lemma vire (H : Facts) (ψ x) : vir XX ψ x = ∑ i, (DQ (x i) (fun k => DD (ee i k) ψ x)+(-6*(nuF RA (x i)/‖x i-RA‖+nuF RB (x i)/‖x i-RB‖))*ψ x^2)+(∑ i, ∑ j, inner ℝ (x i-x j) (XX (x i)-XX (x j))/‖x i-x j‖^3)*(ψ x^2/2) := by
  rw [tri _ (by simp),vir,Fintype.sum_prod_type,Finset.sum_mul,← Finset.sum_add_distrib,← Finset.sum_add_distrib]; refine Finset.sum_congr rfl fun i _ => ?_
  --> i : Fin 10;  x✝ : i ∈ Finset.univ
  --> ⊢ ∑ k, DD (ee i k) ψ x * ∑ l, dX XX k l (x i) * DD (ee i l) ψ x + ∑ y, chg (i, y) * (inner ℝ (ell (i, y) x) (XX (x (i, y).1) - XX (oth (i, y) x)) / ‖ell (i, y) x‖ * (ψ x ^ 2 / ‖ell (i, y) x‖ ^ 2)) = (DQ (x i) fun k => DD (ee i k) ψ x) + … + (∑ j < i, (… + inner ℝ (x j - x i) (XX (x j) - XX (x i)) / ‖x j - x i‖ ^ 3)) * (ψ x ^ 2 / 2)
  rw [add_assoc]; refine congrArg₂ _ rfl ?_
  --> ⊢ ∑ y, chg (i, y) * (inner ℝ (ell (i, y) x) (XX (x (i, y).1) - XX (oth (i, y) x)) / ‖ell (i, y) x‖ * (ψ x ^ 2 / ‖ell (i, y) x‖ ^ 2)) = -6 * (nuF RA (x i) / ‖x i - RA‖ + nuF RB (x i) / ‖x i - RB‖) * ψ x ^ 2 + (∑ j < i, (inner ℝ (x i - x j) (XX (x i) - XX (x j)) / ‖x i - x j‖ ^ 3 + inner ℝ (x j - x i) (XX (x j) - XX (x i)) / ‖x j - x i‖ ^ 3)) * (ψ x ^ 2 / 2)
  rw [Fintype.sum_sum_type,add_comm]; congr 1
  --> ⊢ ∑ a₂, chg (i, Sum.inr a₂) * (inner ℝ (ell (i, Sum.inr a₂) x) (XX (x (i, Sum.inr a₂).1) - XX (oth (i, Sum.inr a₂) x)) / ‖ell (i, Sum.inr a₂) x‖ * (ψ x ^ 2 / ‖ell (i, Sum.inr a₂) x‖ ^ 2)) = …
  · simp [chg,ell,oth,(XV H).a,(XV H).b,nuF]; /-> ⊢ -(6 * (inner ℝ (x i - RB) (XX (x i)) / ‖x i - RB‖ * (ψ x ^ 2 / ‖x i - RB‖ ^ 2))) + -(6 * (inner ℝ (x i - RA) (XX (x i)) / ‖x i - RA‖ * (ψ x ^ 2 / ‖x i - RA‖ ^ 2))) = -(6 * (inner ℝ (x i - RA) (XX (x i)) / ‖x i - RA‖ ^ 2 / ‖x i - RA‖ + inner ℝ (x i - RB) (XX (x i)) / ‖x i - RB‖ ^ 2 / ‖x i - RB‖) * ψ x ^ 2) -/ ring
  --> ⊢ ∑ a₁, chg (i, Sum.inl a₁) * (inner ℝ (ell (i, Sum.inl a₁) x) (XX (x (i, Sum.inl a₁).1) - XX (oth (i, Sum.inl a₁) x)) / ‖ell (i, Sum.inl a₁) x‖ * (ψ x ^ 2 / ‖ell (i, Sum.inl a₁) x‖ ^ 2)) = …
  rw [Finset.sum_mul,← Finset.filter_gt_eq_Iio,Finset.sum_filter]; refine Finset.sum_congr rfl fun j _ => ?_
  --> j : Fin 10;  x✝ : j ∈ Finset.univ
  --> ⊢ chg (i, Sum.inl j) * (inner ℝ (ell (i, Sum.inl j) x) (XX (x (i, Sum.inl j).1) - XX (oth (i, Sum.inl j) x)) / ‖ell (i, Sum.inl j) x‖ * (ψ x ^ 2 / ‖ell (i, Sum.inl j) x‖ ^ 2)) = if j < i then … * (ψ x ^ 2 / 2) else 0
  rw [inns (x j),norm_sub_rev (x j)]
  --> ⊢ … = if j < i then (… + inner ℝ (x i - x j) (XX (x i) - XX (x j)) / ‖x i - x j‖ ^ 3) * (ψ x ^ 2 / 2) else 0
  by_cases h : j < i <;> simp [chg,ell,oth,h]; /-> h : j < i  ⊢ … / ‖x i - x j‖ * (ψ x ^ 2 / ‖x i - x j‖ ^ 2) = (… + inner ℝ (x i - x j) (XX (x i) - XX (x j)) / ‖x i - x j‖ ^ 3) * (ψ x ^ 2 / 2) -/ ring
def UB : ℝ := (lam*EU-10*mu+∑ p ∈ .range 3, gW p+2*∑ r ∈ .range 4, ∑ a ∈ .range na, vol a*pau r a^2)/(2*π)
set_option maxHeartbeats 2000000 in
lemma upper (H : Facts) {a} (h : Sa a) {b} (u : UB < b) : ∀ᶠ ψ in NM, mean (fun x => ∑ i, spike a ‖x i-!₂[0,0,0]‖) ψ ≤ b := by
  rw [UB,div_lt_iff₀ two_pi_pos] at u
  --> u : lam * EU - 10 * mu + ∑ p ∈ Finset.range 3, gW p + 2 * ∑ r ∈ Finset.range 4, ∑ a ∈ Finset.range na, vol a * pau r a ^ 2 < b * (2 * π)
  obtain ⟨η,p,u⟩ := exists_pos_add_of_lt' u
  --> η : ℝ;  p : 0 < η;  u : … + η = b * (2 * π)
  have l0 : 0 < lam := by linarith [(fact% H 1).2.2.1]
  filter_upwards [NMs,NMe (ε := η/3/lam) (by positivity),multi (mmn H h) (η := η/3) (by positivity),deform (XV H) (η := η/3) (by positivity)] with ψ s e ⟨c1,b1,h1⟩ ⟨c2,b2,h2⟩
  --> ψ : (Fin 10 → Space) → ℝ;  s : Mol.IsState ψ;  e : ∫ (x : Fin 10 → Space), en E0 ψ x ≤ η / 3 / lam
  --> c1 : ℝ;  b1 : c1 ≤ η / 3
  --> h1 : HI volume (fun x => (∑ i, (∑ k, dX XX k k (x i) + gg a (x i))) * en E0 ψ x - 1 / 4 * ∑ i, ∑ k, DD (e3 k) (DD (e3 k) fun x => ∑ k, dX XX k k x + gg a x) (x i) * ψ x ^ 2) c1
  --> c2 : ℝ;  b2 : c2 ≤ η / 3;  h2 : HI volume (fun x => vir XX ψ x - dv XX x * en E0 ψ x) c2
  obtain ⟨c3,b3,h3⟩ := ioniz s (ggn H h.1) (gg0 H h)
  --> c3 : ℝ;  b3 : 0 ≤ c3;  h3 : HI volume (fun x => ∑ i, gg a (x i) * er ψ i x) c3
  have T := stf s
  --> T : TF ψ
  have sp (y : Space) : spike a ‖y-!₂[0,0,0]‖ = (2*π)⁻¹*(3/2*a^2)*qf 0 a y^5 := by simp [spike,qf,sf,nsq]; /-> ⊢ 3 * a ^ 2 / (4 * π * √(y.ofLp 0 ^ 2 + y.ofLp 1 ^ 2 + y.ofLp 2 ^ 2 + a ^ 2) ^ 5) = π⁻¹ * 2⁻¹ * (3 / 2 * a ^ 2) * (√(y.ofLp 0 ^ 2 + y.ofLp 1 ^ 2 + y.ofLp 2 ^ 2 + a ^ 2) ^ 5)⁻¹ -/ ring
  have cq := (qfs 0 h.1).continuous
  --> cq : Continuous (qf 0 a)
  have I : Integrable fun x : Conf => (∑ i, qf 0 a (x i)^5)*ψ x^2 := by tfint T
  have ne : ∀ᵐ x : Conf, ∀ i j, i ≠ j → x i ≠ x j := by
    simp only [eventually_all]; intro i j e
    --> i j : Fin 10;  e : i ≠ j  ⊢ ∀ᵐ (x : Fin 10 → Space), x i ≠ x j
    have := Measure.addHaar_submodule (volume : Measure Conf) (LinearMap.eqLocus (LinearMap.proj (R := ℝ) (φ := fun _ : Fin 10 => Space) i) (LinearMap.proj j)) fun t => by
      --> t : (LinearMap.proj i).eqLocus (LinearMap.proj j) = ⊤  ⊢ False
      have := Submodule.eq_top_iff'.1 t (ee j 0); /-> this : ee j 0 ∈ (LinearMap.proj i).eqLocus (LinearMap.proj j) -/ simp [ee,e,e3,eq_comm] at this
    --> this : volume ↑((LinearMap.proj i).eqLocus (LinearMap.proj j)) = 0
    exact measure_eq_zero_iff_ae_notMem.1 this
  have F := ((((HI.usum fun i => (hdii H h T i).hi).add (HI.sum (.range 3) fun p _ => HI.sum Up fun i _ => HI.sum Upᶜ fun j _ => (BM.imul (f := fun x : Conf => sg_ p (x i,x j)) ((l2b H _).comp (by fun_prop)) T.i2).hi)).add (I.hi.mul (3/2*a^2))).add ((st1 s).mul (10*mu-lam*E0))).lea (((h1.add h2).sub h3).add ((T.he E0).1.hi.mul lam)) (by
    filter_upwards [ne] with x n
    --> x : Fin 10 → Space;  n : ∀ (i j : Fin 10), i ≠ j → x i ≠ x j
    --> ⊢ ∑ i, hdi a ψ i x + ∑ i ∈ Finset.range 3, ∑ i_1 ∈ Up, ∑ i_2 ∈ Upᶜ, sg_ i (x i_1, x i_2) * ψ x ^ 2 + 3 / 2 * a ^ 2 * ((∑ i, qf 0 a (x i) ^ 5) * ψ x ^ 2) + (10 * mu - lam * E0) * ψ x ^ 2 ≤ (∑ i, (∑ k, dX XX k k (x i) + gg a (x i))) * en E0 ψ x - 1 / 4 * ∑ i, ∑ k, DD (e3 k) (DD (e3 k) fun x => ∑ k, dX XX k k x + gg a x) (x i) * ψ x ^ 2 + (vir XX ψ x - dv XX x * en E0 ψ x) - ∑ i, gg a (x i) * er ψ i x + lam * en E0 ψ x
    have P := mul_le_mul_of_nonneg_right (pairs H h n) (sq_nonneg (ψ x))
    --> P : (∑ i, UE (x i) + ∑ p ∈ Finset.range 3, ∑ i ∈ Up, ∑ j ∈ Upᶜ, sg_ p (x i, x j)) * ψ x ^ 2 ≤ (1 / 2 * ∑ i, ∑ j, ww a (x i) (x j)) * ψ x ^ 2
    have W : ∑ i, ∑ j, ww a (x i) (x j) = ∑ i, (lam+2*gg a (x i))*(∑ j, 1/‖x i-x j‖)+∑ i, ∑ j, inner ℝ (x i-x j) (XX (x i)-XX (x j))/‖x i-x j‖^3 := by
      have : ∑ i, ∑ j, gg a (x j)/‖x i-x j‖ = ∑ i, ∑ j, gg a (x i)/‖x i-x j‖ := by rw [Finset.sum_comm]; /-> ⊢ ∑ y, ∑ x_1, gg a (x y) / ‖x x_1 - x y‖ = ∑ i, ∑ j, gg a (x i) / ‖x i - x j‖ -/ simp only [norm_sub_rev]
      simp only [ww,Finset.mul_sum,mul_one_div,two_mul,add_div,Finset.sum_add_distrib,this]; /-> ⊢ ∑ x_1, ∑ x_2, lam / ‖x x_1 - x x_2‖ + ∑ x_1, ∑ x_2, gg a (x x_1) / ‖x x_1 - x x_2‖ + ∑ i, ∑ j, gg a (x i) / ‖x i - x j‖ + ∑ x_1, ∑ x_2, inner ℝ (x x_1 - x x_2) (XX (x x_1) - XX (x x_2)) / ‖x x_1 - x x_2‖ ^ 3 = ∑ x_1, ∑ x_2, lam / ‖x x_1 - x x_2‖ + (∑ x_1, ∑ x_2, gg a (x x_1) / ‖x x_1 - x x_2‖ + ∑ x_1, ∑ x_2, gg a (x x_1) / ‖x x_1 - x x_2‖) + … -/ ring
    have Q : 0 ≤ a^2*(∑ i, qf 0 a (x i)^3)*ψ x^2 := by unfold qf sf; /-> ⊢ 0 ≤ (a ^ 2 * ∑ i, (√((x i).ofLp 0 ^ 2 + (x i).ofLp 1 ^ 2 + ((x i).ofLp 2 - 0) ^ 2 + a ^ 2))⁻¹ ^ 3) * ψ x ^ 2 -/ positivity
    have he (i) : hdi a ψ i x = (lam+gg a (x i))/2*kin ψ i x+DQ (x i) (fun k => DD (ee i k) ψ x)+((lam+gg a (x i))*Vn (x i)-6*(nuF RA (x i)/‖x i-RA‖+nuF RB (x i)/‖x i-RB‖)+uR (sA a (rho (x i)) (x i 2)) (rho (x i)) (x i 2)+UE (x i)-mu)*ψ x^2 := by simp only [hdi,hd,UU,Vn,kin]; ring
    obtain ⟨w,hw⟩ : ∃ w : Fin 10 → ℝ, ∀ i, ∑ j, 1/‖x i-x j‖ = w i := ⟨_,fun _ => rfl⟩
    have E := en_eq E0 ψ x
    --> E : en E0 ψ x = 1 / 2 * ∑ i, kin ψ i x + (coulomb nuclei x - E0) * ψ x ^ 2
    rw [W] at P
    --> P : … ≤ 1 / 2 * (∑ i, (lam + 2 * gg a (x i)) * ∑ j, 1 / ‖x i - x j‖ + ∑ i, ∑ j, inner ℝ (x i - x j) (XX (x i) - XX (x j)) / ‖x i - x j‖ ^ 3) * ψ x ^ 2
    simp only [coul2,hw] at E P
    --> E : en E0 ψ x = 1 / 2 * ∑ i, kin ψ i x + (∑ x_1, (Vn (x x_1) + 1 / 2 * w x_1) - E0) * ψ x ^ 2
    --> P : … ≤ 1 / 2 * (∑ x_1, (lam + 2 * gg a (x x_1)) * w x_1 + …) * ψ x ^ 2
    simp only [← Finset.sum_mul,(mlap H h.1).2,vire H,er,Wi,hw,he,dv]
    generalize ∑ i, ∑ j, inner ℝ (x i-x j) (XX (x i)-XX (x j))/‖x i-x j‖^3 = z at P ⊢
    --> z : ℝ;  P : … ≤ 1 / 2 * (… + z) * ψ x ^ 2  ⊢ (long)
    have ten (f : Fin 10 → ℝ) : ∑ i, f i = f 0+(f 1+(f 2+(f 3+(f 4+(f 5+(f 6+(f 7+(f 8+(f 9+0))))))))) := rfl
    simp only [ten] at P Q E ⊢
    --> Q : 0 ≤ a ^ 2 * (qf 0 a (x 0) ^ 3 + (qf 0 a (x 1) ^ 3 + (qf 0 a (x 2) ^ 3 + (qf 0 a (x 3) ^ 3 + (qf 0 a (x 4) ^ 3 + (qf 0 a (x 5) ^ 3 + (qf 0 a (x 6) ^ 3 + (qf 0 a (x 7) ^ 3 + (qf 0 a (x 8) ^ 3 + (qf 0 a (x 9) ^ 3 + 0)))))))))) * ψ x ^ 2
    --> ⊢ (long)
    linear_combination P+10*Q-lam*E)
  --> F : ((∑ i, ∫ (x : Fin 10 → Space), hdi a ψ i x) + ∑ i ∈ Finset.range 3, ∑ i_1 ∈ Up, ∑ i_2 ∈ Upᶜ, ∫ (x : Fin 10 → Space), sg_ i (x i_1, x i_2) * ψ x ^ 2 ∂volume + 3 / 2 * a ^ 2 * ∫ (x : Fin 10 → Space), (∑ i, qf 0 a (x i) ^ 5) * ψ x ^ 2) + (10 * mu - lam * E0) * 1 ≤ c1 + c2 - c3 + lam * ∫ (x : Fin 10 → Space), en E0 ψ x
  simp only [mean,sp,← Finset.mul_sum]; simp only [mul_assoc,integral_const_mul]
  --> ⊢ (2 * π)⁻¹ * (3 / 2 * (a ^ 2 * ∫ (a_1 : Fin 10 → Space), (∑ i, qf 0 a (a_1 i) ^ 5) * ψ a_1 ^ 2)) ≤ b
  rw [inv_mul_le_iff₀ two_pi_pos]; rw [le_div_iff₀ l0] at e
  --> e : (∫ (x : Fin 10 → Space), en E0 ψ x) * lam ≤ η / 3
  --> ⊢ 3 / 2 * (a ^ 2 * ∫ (a_1 : Fin 10 → Space), (∑ i, qf 0 a (a_1 i) ^ 5) * ψ a_1 ^ 2) ≤ 2 * π * b
  linarith [many H h s,mul_le_mul_of_nonneg_left (trial H).2 l0.le]
lemma final (H : Facts) {b} (u : UB < b) : Claim 0 ∧ ¬ Claim b := by
  obtain ⟨c,u,v⟩ := exists_between u
  --> c : ℝ;  u : UB < c;  v : c < b
  obtain ⟨φ,s⟩ := (trial H).1
  --> φ : (Fin 10 → Space) → ℝ;  s : Mol.IsState φ
  have cl : Mol.groundEnergy ∈ closure (Mol.energy '' {ψ | Mol.IsState ψ}) := csInf_mem_closure ⟨_,φ,s,rfl⟩ ⟨Mol.groundEnergy,by rintro _ ⟨ψ,s,rfl⟩; /-> ψ : (Fin 10 → Space) → ℝ;  s : ψ ∈ {ψ | Mol.IsState ψ}  ⊢ Mol.groundEnergy ≤ Mol.energy ψ -/ exact ge_le s⟩
  have : NM.NeBot := by
    rw [← map_neBot_iff Mol.energy,NM,Filter.push_pull',map_principal]; /-> ⊢ (𝓝 Mol.groundEnergy ⊓ 𝓟 (Mol.energy '' {ψ | Mol.IsState ψ})).NeBot -/ exact mem_closure_iff_clusterPt.1 cl
  have E : ∀ᶠ a in 𝓝[>] (0:ℝ), Mol.groundValue (mean fun x => ∑ i, spike a ‖x i-!₂[0,0,0]‖) ∈ Set.Icc 0 c := by
    have sm : ∀ᶠ a in 𝓝 (0:ℝ), a^2 < 0.000000000001 := ContinuousAt.eventually_lt (by fun_prop) (by fun_prop) (by norm_num)
    filter_upwards [self_mem_nhdsWithin,nhdsWithin_le_nhds sm] with a p (q : _ < _)
    --> a : ℝ;  p : a ∈ Set.Ioi 0;  q : a ^ 2 < 1e-12
    have K {S : Set ℝ} (z : 0 ∈ S) (b : ∀ x ∈ S, x ≤ c) : sSup S ∈ Set.Icc 0 c := ⟨le_csSup ⟨c,b⟩ z,csSup_le ⟨0,z⟩ b⟩
    refine K ⟨1,one_pos,fun ψ _ _ => by unfold mean spike; positivity⟩ fun x ⟨ε,e,h⟩ => ?_
    --> x : ℝ
    --> x✝ : x ∈ {a_1 | ∃ ε > 0, ∀ (ψ : (Fin 10 → Space) → ℝ), Mol.IsState ψ → Mol.energy ψ ≤ Mol.groundEnergy + ε → a_1 ≤ mean (fun x => ∑ i, spike a ‖x i - !₂[0, 0, 0]‖) ψ}
    --> ε : ℝ;  e : ε > 0
    --> h : ∀ (ψ : (Fin 10 → Space) → ℝ), Mol.IsState ψ → Mol.energy ψ ≤ Mol.groundEnergy + ε → x ≤ mean (fun x => ∑ i, spike a ‖x i - !₂[0, 0, 0]‖) ψ
    --> ⊢ x ≤ c
    have : ∀ᶠ ψ in NM, Mol.energy ψ < Mol.groundEnergy + ε := (tendsto_inf_left tendsto_comap).eventually (gt_mem_nhds (by linarith))
    obtain ⟨ψ,s,t,w⟩ := (NMs.and (this.and (upper H ⟨p,q.le⟩ u))).exists
    --> ψ : (Fin 10 → Space) → ℝ;  s : Mol.IsState ψ;  t : Mol.energy ψ < Mol.groundEnergy + ε
    --> w : mean (fun x => ∑ i, spike a ‖x i - !₂[0, 0, 0]‖) ψ ≤ c
    exact (h ψ s t.le).trans w
  have lo := E.mono fun _ h => h.1; have hi := E.mono fun _ h => h.2
  --> lo : ∀ᶠ (x : ℝ) in 𝓝[>] 0, 0 ≤ Mol.groundValue (mean fun x_1 => ∑ i, spike x ‖x_1 i - !₂[0, 0, 0]‖)
  --> hi : ∀ᶠ (x : ℝ) in 𝓝[>] 0, Mol.groundValue (mean fun x_1 => ∑ i, spike x ‖x_1 i - !₂[0, 0, 0]‖) ≤ c
  exact ⟨le_liminf_of_le (isCoboundedUnder_ge_of_eventually_le _ hi) lo,not_le.2 (lt_of_le_of_lt (liminf_le_of_frequently_le hi.frequently (isBoundedUnder_of_eventually_ge lo)) v)⟩
end
theorem main : Facts → Claim (0) ∧ ¬Claim (1.854) :=
  fun H => final H (fact% H 11)
end F_S
```
